# Confined C₃H₄O₃: bounds proved in Lean

## Problem

I want rigorous lower and upper bounds on the ground-state energy of pyruvic acid (C₃H₄O₃) under confinement, in hartree. A hard wall, on which the wave function vanishes, keeps the electrons between the planes x = ±3 bohr. Otherwise the Hamiltonian is the nonrelativistic Coulomb one, with fixed point nuclei, and the energy includes their repulsion. The Lean file below gives their positions in bohr.

## Result

The exact value is between -351.6494 and -339.89005. The bounds differ by 3.3% of the size of the lower one.

## The claim in Lean 4

```lean
import Mathlib

open MeasureTheory

abbrev Space := EuclideanSpace ℝ (Fin 3)

/-- `N` quantum particles: their masses, their potential energy, and a condition on their wave function. -/
structure Particles (N : ℕ) where
  mass : Fin N → ℝ
  potential : (Fin N → Space) → ℝ
  Allowed : ((Fin N → Space) → ℝ) → Prop

def Particles.IsState {N : ℕ} (S : Particles N) (ψ : (Fin N → Space) → ℝ) : Prop :=
  ContDiff ℝ (⊤ : ℕ∞) ψ ∧ HasCompactSupport ψ ∧ S.Allowed ψ ∧ ∫ x, ψ x ^ 2 = 1

noncomputable def kinetic {N : ℕ} (mass : Fin N → ℝ) (ψ : (Fin N → Space) → ℝ)
    (x : Fin N → Space) : ℝ :=
  ∑ i, ∑ k, fderiv ℝ ψ x (Pi.single i (EuclideanSpace.single k 1)) ^ 2 / (2 * mass i)

noncomputable def Particles.energy {N : ℕ} (S : Particles N) (ψ : (Fin N → Space) → ℝ) : ℝ :=
  ∫ x, (kinetic S.mass ψ x + S.potential x * ψ x ^ 2)

noncomputable def Particles.groundEnergy {N : ℕ} (S : Particles N) : ℝ :=
  sInf (S.energy '' {ψ | S.IsState ψ})

/-- The Pauli principle for electrons, of which the first `up` have spin up and the rest spin down. -/
def Pauli {N : ℕ} (up : ℕ) (ψ : (Fin N → Space) → ℝ) : Prop :=
  ∀ i j : Fin N, i ≠ j → (i.val < up ↔ j.val < up) → ∀ x, ψ (x ∘ Equiv.swap i j) = -ψ x

/-- The Coulomb energy of electrons at `x`, among nuclei given as (charge, position). -/
noncomputable def coulomb {N : ℕ} (nuclei : List (ℝ × Space)) (x : Fin N → Space) : ℝ :=
  ∑ i, ((∑ j ∈ Finset.Iio i, 1 / ‖x i - x j‖) - (nuclei.map fun n => n.1 / ‖x i - n.2‖).sum)

/-- The Coulomb repulsion of the nuclei, with each pair counted once. -/
noncomputable def nuclearRepulsion : List (ℝ × Space) → ℝ
  | [] => 0
  | n :: rest => (rest.map fun m => n.1 * m.1 / ‖n.2 - m.2‖).sum + nuclearRepulsion rest

/-- `N` electrons, `up` of them with spin up, among fixed nuclei. -/
noncomputable def molecule (N up : ℕ) (nuclei : List (ℝ × Space)) : Particles N where
  mass _ := 1
  potential x := coulomb nuclei x + nuclearRepulsion nuclei
  Allowed := Pauli up

/-- The same particles, with a further condition on their wave function. -/
def Particles.restrict {N : ℕ} (S : Particles N) (P : ((Fin N → Space) → ℝ) → Prop) : Particles N :=
  { S with Allowed := fun ψ => S.Allowed ψ ∧ P ψ }

/-- The same particles, with `V` added to their potential energy. -/
def Particles.perturb {N : ℕ} (S : Particles N) (V : (Fin N → Space) → ℝ) : Particles N :=
  { S with potential := fun x => S.potential x + V x }

/-- The energy levels, by the min-max principle. They are counted from 0, with multiplicity. -/
noncomputable def Particles.level {N : ℕ} (S : Particles N) (k : ℕ) : ℝ :=
  sInf {E | ∃ ψ : Fin (k + 1) → (Fin N → Space) → ℝ, ∀ c : Fin (k + 1) → ℝ, ∑ a, c a ^ 2 = 1 →
    S.IsState (∑ a, c a • ψ a) ∧ S.energy (∑ a, c a • ψ a) ≤ E}

noncomputable def mean {N : ℕ} (f ψ : (Fin N → Space) → ℝ) : ℝ :=
  ∫ x, f x * ψ x ^ 2

/-- The value of `A` in the ground state, or its least value if there are several: the lower limit of
`A ψ` as the energy of `ψ` tends to the lowest. -/
noncomputable def Particles.groundValue {N : ℕ} (S : Particles N) (A : ((Fin N → Space) → ℝ) → ℝ) : ℝ :=
  sSup {a | ∃ ε > 0, ∀ ψ, S.IsState ψ → S.energy ψ ≤ S.groundEnergy + ε → a ≤ A ψ}

/-- The same particles, kept inside `region` by a hard wall. -/
def Particles.confine {N : ℕ} (S : Particles N) (region : Set Space) : Particles N :=
  S.restrict fun ψ => ∀ x, ψ x ≠ 0 → ∀ i, x i ∈ region

noncomputable def nuclei : List (ℝ × Space) :=
  [(6, !₂[0.006, -1.511, 3.256]), (6, !₂[-0.001, 0.576, 1.353]), (8, !₂[-0.008, 2.796, 1.817]),
   (6, !₂[0, -0.399, -1.398]), (8, !₂[-0.009, -2.604, -1.953]), (8, !₂[0.009, 1.471, -3.059]),
   (1, !₂[-1.621, -2.727, 2.934]), (1, !₂[-0.033, -0.749, 5.161]), (1, !₂[1.685, -2.668, 2.983]),
   (1, !₂[0.004, 0.84, -4.784])]

def region : Set Space :=
  {r | |r 0| < 3}

noncomputable def quantity : ℝ :=
  ((molecule 46 23 nuclei).confine region).groundEnergy

def Claim (bound : ℝ) : Prop :=
  bound ≤ quantity
```

## Numerical facts

These assertions were checked in ball arithmetic. The proof assumes them, as the proposition `Facts` about exact real numbers, with their definitions in the namespace `Numerics`. A body of `...` stands for an array in the certificate.

```python
# Left out here: 101 repetitive lines, which define qm_gauss_derivative, qm_gauss_coefficient, qm_boys_down, qm_hermite_coulomb, qm_expansion, qm_product, qm_overlap, qm_slopes, qm_triple, qm_oscillator, qm_cell, qm_below_gaussian and more.

# The Coulomb energy of unit Gaussian clouds with total squared width w and squared distance d.
def sft(w: Real, d: Real) -> Real:
    s = d / w
    return erf(sqrt(s)) / sqrt(d) if 0.000000001234 < s else 2 / (sqrt(w) * sqrt(pi)) * boys(0, s)

def dl(i: Nat, j: Nat) -> Real:
    return real(1) if i == j else real(0)

def NZ(a: Nat) -> Real:
    return real(6) if a == 0 else real(6) if a == 1 else real(8) if a == 2 else real(6) if a == 3 else real(8) if a == 4 else real(8) if a == 5 else real(1)

def pick3(k: Nat, x: Real, y: Real, z: Real) -> Real:
    return x if k == 0 else y if k == 1 else z

@table(10, 3)
def NX(a: Nat, k: Nat) -> Real:
    return (pick3(k, 0.006, -1.511, 3.256) if a == 0 else pick3(k, -0.001, 0.576, 1.353) if a == 1
        else pick3(k, -0.008, 2.796, 1.817) if a == 2 else pick3(k, 0, -0.399, -1.398) if a == 3
        else pick3(k, -0.009, -2.604, -1.953) if a == 4 else pick3(k, 0.009, 1.471, -3.059) if a == 5
        else pick3(k, -1.621, -2.727, 2.934) if a == 6 else pick3(k, -0.033, -0.749, 5.161) if a == 7
        else pick3(k, 1.685, -2.668, 2.983) if a == 8 else pick3(k, 0.004, 0.84, -4.784))

Enn = sum(NZ(a) * NZ(b) / sqrt(sum((NX(a, k) - NX(b, k)) ** 2 for k in range(3))) for a in range(10) for b in range(a))

def sizes(i: Nat) -> Nat: ...
def consts(i: Nat) -> Real: ...

# The one-particle basis.
def BP(p: Nat, d: Nat) -> Real: ...
nB = sizes(0)
assert all(0 < BP(p, 0) for p in range(nB))

@table(nB, nB)
def Sm(p: Nat, q: Nat) -> Real:
    return gi(BP(p, 0) + BP(q, 0), BP(p, 1) + BP(q, 1), BP(p, 2) + BP(q, 2), BP(p, 3) + BP(q, 3), BP(p, 4) + BP(q, 4))

# The Gaussians of which potentials are made. Some lie exactly on a nucleus.
def TD(k: Nat, d: Nat) -> Real: ...
def tAtom(k: Nat) -> Nat: ...
nT = sizes(1)

def radP(a: Real, n: Nat, d: Nat) -> Real:
    return (a if d == 0 else a * NX(n, 0) if d == 1 else a * NX(n, 1) if d == 2 else a * NX(n, 2) if d == 3
        else -a * (NX(n, 0) ** 2 + NX(n, 1) ** 2 + NX(n, 2) ** 2))

@table(nT, 5)
def TP(k: Nat, d: Nat) -> Real:
    return radP(TD(k, 0), tAtom(k), d) if tAtom(k) < 10 else TD(k, d)

assert all(0 < TP(k, 0) for k in range(nT))

# The bands of the Coulomb kernel: bandC exp(-bandA r^2). The first four are long.
def bandA(t: Nat) -> Real: ...
def bandC(t: Nat) -> Real: ...
nShort = sizes(2)

# A frame is a Gaussian weight, with some basis functions that are used for fitting under its inverse.
def fTerm(f: Nat) -> Nat: ...
def fN(f: Nat) -> Nat: ...
def fI(f: Nat, a: Nat) -> Nat: ...
def fX(f: Nat, a: Nat, b: Nat) -> Real: ...
nFr = sizes(3)

@table(nFr, 5)
def fH(f: Nat, d: Nat) -> Real:
    return TP(fTerm(f), d) / 2

@table(nFr, nB, 5)
def fP(f: Nat, a: Nat, d: Nat) -> Real:
    return BP(fI(f, a), d) - fH(f, d)

@table(nFr, nB, nB)
def fS(f: Nat, a: Nat, b: Nat) -> Real:
    return gi(fP(f, a, 0) + fP(f, b, 0), fP(f, a, 1) + fP(f, b, 1), fP(f, a, 2) + fP(f, b, 2), fP(f, a, 3) + fP(f, b, 3),
        fP(f, a, 4) + fP(f, b, 4)) if a < fN(f) and b < fN(f) else 0

@table(nFr, nB, nB)
def fSX(f: Nat, j: Nat, a: Nat) -> Real:
    return sum(fX(f, j, b) * fS(f, a, b) for b in range(j + 1)) if j < fN(f) and a < fN(f) else 0

assert all(fTerm(f) < nT and all(fI(f, a) < nB and 0 < fP(f, a, 0) for a in range(fN(f))) for f in range(nFr))
assert all(psd(fN(f), lambda i, j: dl(i, j) * 1 - sum(fX(f, i, a) * fSX(f, j, a) for a in range(i + 1))) for f in range(nFr))

# Gaussian bounds on 1 / r, from below for the electrons and from above for each nucleus.
def rg(i: Nat) -> Real: ...
def nN(a: Nat) -> Nat: ...
def nI(a: Nat, j: Nat) -> Nat: ...
def nC(a: Nat, j: Nat) -> Real: ...
def nY(a: Nat) -> Real: ...
def nD(a: Nat) -> Real: ...
def qA(j: Nat) -> Real: ...
def qC(j: Nat) -> Real: ...
rN = sizes(4)
nQ = sizes(5)
mu0 = 1 / sqrt(consts(0))
assert 0 < rN and rg(0) == 0 and rg(rN) == 0 and 0 < consts(0)

def rP1(r: Real, R: Real, k: Nat) -> Real:
    return qm_below_poles(0, 1, 6, r, R, k) + qm_below_soft(-1, mu0, 6, r, R, k) + sum(
        qm_below_gaussian(-bandC(j), bandA(j), 6, r, R, k) for j in range(4 + nShort))

def rP2(a: Nat, r: Real, R: Real, k: Nat) -> Real:
    return qm_below_poles(nY(a), -1, 6, r, R, k) + qm_below_soft(1, mu0, 6, r, R, k) + sum(
        qm_below_gaussian(nC(a, j), TP(nI(a, j), 0), 6, r, R, k) for j in range(nN(a)))

# The sum of qC exp(-(qA - bandA(4)) r^2) lies above the inverse of the short bands.
def rP3(r: Real, R: Real, k: Nat) -> Real:
    return sum(qm_below_gaussian(0 if i == 0 and j == 0 else qC(i) * bandC(4 + j), qA(i) + (bandA(4 + j) - bandA(4)), 6, r, R, k) for i in range(nQ) for j in range(nShort))

assert all(0 < bandA(j) and 0 < bandC(j) for j in range(4 + nShort)) and all(bandA(4) <= bandA(4 + j) for j in range(nShort)) and all(0 <= qA(j) for j in range(nQ))
assert all(0 < nY(a) and all(nI(a, j) < nT and tAtom(nI(a, j)) == a for j in range(nN(a))) for a in range(10))
assert all(consts(1) <= rP1(rg(i), rg(i + 1), 0) + sum(min(0, rP1(rg(i), rg(i + 1), k + 1)) for k in range(6)) for i in range(rN))
assert all(-nD(a) <= rP2(a, rg(i), rg(i + 1), 0) + sum(min(0, rP2(a, rg(i), rg(i + 1), k + 1)) for k in range(6)) for a in range(10) for i in range(rN))
assert all(1 - sum(qC(a) * bandC(4 + j) if a == 0 and j == 0 else 0 for a in range(nQ) for j in range(nShort)) <= rP3(rg(i), rg(i + 1), 0) + sum(min(0, rP3(rg(i), rg(i + 1), k + 1)) for k in range(6)) for i in range(rN))
assert qA(0) == 0

@table(nT)
def nucV(k: Nat) -> Real:
    return sum(NZ(a) * sum(nC(a, j) if nI(a, j) == k else 0 for j in range(nN(a))) for a in range(10))

lamT = 1 - 8 * sum(NZ(a) * nY(a) for a in range(10))
radE = Enn + 1035 * consts(1) - 46 * (sum(NZ(a) * nD(a) for a in range(10)) + 2 * mu0 / sqrt(pi) / 2) - sum(
    NZ(a) * sft(consts(0), (NX(a, 0) - NX(b, 0)) ** 2 + (NX(a, 1) - NX(b, 1)) ** 2 + (NX(a, 2) - NX(b, 2)) ** 2) * NZ(b)
    for a in range(10) for b in range(10)) / 2

# Six sites share the short bands. Each has sL Gaussians and sn orthonormal active orbitals.
sL = sizes(6)
sn = sizes(7)
sNp = sizes(8)
sNe = sizes(9)
def sP(s: Nat, k: Nat, d: Nat) -> Real: ...
def sO(s: Nat, i: Nat, p: Nat) -> Real: ...
def sOm(s: Nat, d: Nat) -> Real: ...
# The pair functions are sparse. Column b has entries sEs, ..., sEs + sEc - 1 of a list, in the rows sEa.
def sId(s: Nat, a: Nat, b: Nat) -> Nat: ...
def sC(s: Nat, i: Nat, p: Nat, q: Nat) -> Real: ...
def sPa(s: Nat, x: Nat, i: Nat) -> Nat: ...
def sEa(s: Nat, i: Nat) -> Nat: ...
def sEb(s: Nat, i: Nat) -> Nat: ...
def sEs(s: Nat, b: Nat) -> Nat: ...
def sEc(s: Nat, b: Nat) -> Nat: ...
assert all(sOm(s, 0) == 0 and all(0 < sP(s, k, 0) and bandA(4) < sP(s, k, 0) for k in range(sL)) for s in range(6))
assert all(all(sEa(s, sEs(s, b) + j) < sL and sEb(s, sEs(s, b) + j) == b for j in range(sEc(s, b))) and all(
    sum(1 if sEa(s, sEs(s, b) + j) == a else 0 for j in range(sEc(s, b))) == 1 or sId(s, a, b) == 0 and sId(s, b, a) == 0 for a in range(sL))
    for s in range(6) for b in range(sL))

def sC1(s: Nat, i: Nat, p: Nat, q: Nat) -> Real:
    return 0 if i == 0 else sC(s, i - 1, p, q)

def stt(s: Nat, a: Nat, b: Nat, p: Nat, q: Nat) -> Real:
    return sC1(s, sId(s, a, b), p, q) + sC1(s, sId(s, b, a), q, p)

@table(6, sn, sn, sNe)
def stf(s: Nat, p: Nat, q: Nat, i: Nat) -> Real:
    return stt(s, sEa(s, i), sEb(s, i), p, q)

def sPP(s: Nat, t: Nat, a: Nat, c: Nat, d: Nat) -> Real:
    return sP(s, a, d) + sP(s, c, d) + (sOm(t, d) - sOm(s, d))

# The squared width, centre and charge of a product.
@table(6, sL, sL, 6, 5)
def sPX(s: Nat, a: Nat, c: Nat, t: Nat, d: Nat) -> Real:
    return gi(sPP(s, t, a, c, 0), sPP(s, t, a, c, 1), sPP(s, t, a, c, 2), sPP(s, t, a, c, 3), sPP(s, t, a, c, 4)) if d == 4 else (
        real(1) if d == 0 else sPP(s, t, a, c, d)) / sPP(s, t, a, c, 0)

def ecg(t: Real, w: Real, r: Real) -> Real:
    u = 1 + t * w
    return exp(-t * r / u) / (u * sqrt(u))

def ecgs(w: Real, r: Real) -> Real:
    return sum(qC(j) * ecg(qA(j) - bandA(4), w, r) for j in range(nQ))

# The matrix of the inverse of a site's interaction.
def sGq(s: Nat, a: Nat, b: Nat, c: Nat, d: Nat) -> Real:
    return sum(sPX(s, a, c, t, 4) * sPX(s, b, d, t, 4) * ecgs(sPX(s, a, c, t, 0) + sPX(s, b, d, t, 0), (sPX(s, a, c, t, 1) - sPX(s, b, d, t, 1)) ** 2
        + (sPX(s, a, c, t, 2) - sPX(s, b, d, t, 2)) ** 2 + (sPX(s, a, c, t, 3) - sPX(s, b, d, t, 3)) ** 2) for t in range(6))

# The next functions use its symmetries to save work.
@table(6, 2, sNp, sNp)
def sGT(s: Nat, x: Nat, i: Nat, j: Nat) -> Real:
    return sGq(s, sPa(s, 0, i), sPa(s, 1, i), sPa(s, x, j), sPa(s, 1 - x, j)) if j <= i else 0

def sUn(s: Nat, a: Nat, b: Nat) -> Nat:
    return max(sId(s, a, b), sId(s, b, a)) - 1

def sM0(s: Nat, a: Nat, b: Nat, c: Nat, d: Nat, i: Nat, j: Nat, x: Nat) -> Real:
    return sGT(s, x, i, j) if j <= i and sPa(s, 0, i) == a and sPa(s, 1, i) == b and sPa(s, x, j) == c and sPa(s, 1 - x, j) == d else sGq(s, a, b, c, d)

def sM1(s: Nat, a: Nat, b: Nat, c: Nat, d: Nat) -> Real:
    return sM0(s, a, b, c, d, sUn(s, a, b), sUn(s, c, d), 0 if sPa(s, 0, sUn(s, c, d)) == c else 1)

def sM2(s: Nat, a: Nat, b: Nat, c: Nat, d: Nat) -> Real:
    return sM1(s, a, b, c, d) if sPa(s, 0, sUn(s, a, b)) == a else sM1(s, b, a, d, c)

def sM3(s: Nat, a: Nat, b: Nat, c: Nat, d: Nat) -> Real:
    return sM2(s, a, b, c, d) if sUn(s, c, d) <= sUn(s, a, b) else sM2(s, c, d, a, b)

@table(6, sNe, sNe)
def sGF(s: Nat, i: Nat, j: Nat) -> Real:
    return sM3(s, sEa(s, i), sEb(s, i), sEa(s, j), sEb(s, j))

def sGcol(s: Nat, i: Nat, p: Nat, q: Nat, k: Nat, n: Nat) -> Real:
    return sum(stf(s, p, q, k + j) * sGF(s, i, k + j) for j in range(n))

@table(6, sn, sn, sNe)
def sGC(s: Nat, p: Nat, q: Nat, i: Nat) -> Real:
    return sum(sGcol(s, i, p, q, sEs(s, d), sEc(s, d)) for d in range(sL)) if q <= p else 0

@table(6, sn, sn, sn, sn)
def sLam0(s: Nat, p: Nat, q: Nat, r: Nat, t: Nat) -> Real:
    return sum(stf(s, p, q, sEs(s, b) + j) * sGC(s, r, t, sEs(s, b) + j) for b in range(sL) for j in range(sEc(s, b))) if t <= r else 0

def sLam(s: Nat, p: Nat, q: Nat, r: Nat, t: Nat) -> Real:
    return sLam0(s, p, q, r, t) if t <= r else sLam0(s, q, p, t, r)

# The nodes of a mesh, for each problem p and axis d. There are mn + 1 of them.
def mn(p: Nat, d: Nat) -> Nat: ...
def mx(p: Nat, d: Nat, i: Nat) -> Real: ...

def g1(a: Real, b: Real, x: Real) -> Real:
    return exp(-a * x ** 2 + 2 * b * x)

# On the cell from l to r, g1 lies above this multiple of its chord.
def lof(a: Real, b: Real, l: Real, r: Real) -> Real:
    d = abs((b - a * (l + r) / 2) * (r - l))
    return max(0, 1 - d) * exp(d + min(a, 0) * (r - l) ** 2 / 4)

# The value at the end x of a line above g1 on that cell.
def hif(a: Real, b: Real, l: Real, r: Real, x: Real) -> Real:
    return g1(a, b, max(l, min(r, b / a))) if 2.001234 < a * (r - l) ** 2 else g1(a, b, x) * exp(a * (r - l) ** 2 / 4)

def lon(p: Nat, d: Nat, a: Real, b: Real, i: Nat) -> Real:
    x = mx(p, d, i)
    return g1(a, b, x) * min(
        (real(1) if a <= 0 and b <= a * x else real(0)) if i == 0 else lof(a, b, mx(p, d, i - 1), x),
        (real(1) if a <= 0 and a * x <= b else real(0)) if i == mn(p, d) else lof(a, b, x, mx(p, d, i + 1)))

def hin(p: Nat, d: Nat, a: Real, b: Real, i: Nat) -> Real:
    x = mx(p, d, i)
    return max(g1(a, b, min(x, b / a)) if i == 0 else hif(a, b, mx(p, d, i - 1), x, x),
        g1(a, b, max(x, b / a)) if i == mn(p, d) else hif(a, b, x, mx(p, d, i + 1), x))

# The factor that gives a lower bound on a term with the coefficient c.
def nod(p: Nat, d: Nat, c: Real, a: Real, b: Real, i: Nat) -> Real:
    return hin(p, d, a, b, i) if c < 0 else lon(p, d, a, b, i)

# Long band t is kept with the weight 1 / q(z) at the point z, where q is a sum of eN Gaussians, of which the first is 1.
def eN(t: Nat) -> Nat: ...
def eP(t: Nat, j: Nat, d: Nat) -> Real: ...
def eW(t: Nat) -> Real: ...
# That weight lies below m0 plus a sum of mN Gaussians.
def m0(t: Nat) -> Real: ...
def mN(t: Nat) -> Nat: ...
def mI(t: Nat, j: Nat) -> Nat: ...
def mC(t: Nat, j: Nat) -> Real: ...
eMax = sizes(11)
meshMax = sizes(12)

# The Gaussian whose convolution with exp(-t r^2) is the given one.
def dec(t: Real, a: Real, x: Real, y: Real, z: Real, c: Real, d: Nat) -> Real:
    f = t / (t - a)
    return (a * f if d == 0 else x * f if d == 1 else y * f if d == 2 else z * f if d == 3
        else c - (x * x + y * y + z * z) / (t - a) + log(t * f * sqrt(t * f) / pi32))

@table(4, eMax, 5)
def mP(t: Nat, j: Nat, d: Nat) -> Real:
    k = mI(t, j)
    return dec(4 * bandA(t), TP(k, 0), TP(k, 1), TP(k, 2), TP(k, 3), TP(k, 4), d) if j < mN(t) else 0

@table(4, 3, meshMax, eMax)
def mT(t: Nat, d: Nat, i: Nat, j: Nat) -> Real:
    return nod(t, d, mC(t, j), mP(t, j, 0), mP(t, j, d + 1), i) if i < mn(t, d) + 1 and j < mN(t) else 0

@table(4, 3, meshMax, eMax)
def eT(t: Nat, d: Nat, i: Nat, j: Nat) -> Real:
    return nod(t, d, 1, eP(t, j, 0), eP(t, j, d + 1), i) if i < mn(t, d) + 1 and j < eN(t) else 0

def eOK(m: Real, q: Real) -> Nat:
    return 0 if 0 < q and 1 <= m * q else 1

# The number of nodes on a line at which the inequality fails.
def eBad(t: Nat, y: Nat, z: Nat) -> Nat:
    @table(mN(t))
    def a(j: Nat) -> Real:
        return mC(t, j) * exp(mP(t, j, 4)) * mT(t, 1, y, j) * mT(t, 2, z, j)
    @table(eN(t))
    def b(j: Nat) -> Real:
        return 1 * exp(eP(t, j, 4)) * eT(t, 1, y, j) * eT(t, 2, z, j)
    return sum(eOK(m0(t) + sum(a(j) * mT(t, 0, x, j) for j in range(mN(t))), sum(b(j) * eT(t, 0, x, j) for j in range(eN(t)))) for x in range(mn(t, 0) + 1))

assert all(0 < eN(t) and all(eP(t, 0, d) == 0 for d in range(5)) and 0 < eW(t) and all(0 < eP(t, j, 0) + 2 * eW(t) for j in range(eN(t)))
    and all(mI(t, j) < nT and TP(mI(t, j), 0) < 4 * bandA(t) for j in range(mN(t))) for t in range(4))
assert all(eBad(t, y, z) == 0 for t in range(4) for y in range(mn(t, 1) + 1) for z in range(mn(t, 2) + 1))

@table(4)
def k0(t: Nat) -> Real:
    return bandC(t) / gi(4 * bandA(t), 0, 0, 0, 0)

# The kernel's diagonal lies below self0 plus the terms with the coefficients selfV.
self0 = sum(bandC(t) * m0(t) for t in range(4))

@table(nT)
def selfV(k: Nat) -> Real:
    return sum(k0(t) * sum(mC(t, j) if mI(t, j) == k else 0 for j in range(mN(t))) for t in range(4))

# The certificate of each site.
def sZ(s: Nat, j: Nat, k: Nat) -> Real: ...
def sJ0(s: Nat, k: Nat, l: Nat) -> Real: ...
def sGt0(s: Nat, k: Nat, l: Nat) -> Real: ...
def sEta(s: Nat, p: Nat) -> Real: ...
def sWt(s: Nat, p: Nat, q: Nat) -> Real: ...
def sG0(s: Nat, p: Nat, q: Nat) -> Real: ...
def sF(s: Nat, x: Nat, p: Nat, q: Nat, j: Nat) -> Real: ...
sRk = sizes(10)
assert all(0 < sEta(s, p) and all(0 < sWt(s, p, q) for q in range(sn)) and sum(sWt(s, p, q) for q in range(sn)) <= 1 for s in range(6) for p in range(sn))

@table(6, sn, nB)
def sSO(s: Nat, i: Nat, p: Nat) -> Real:
    return sum(Sm(p, q) * sO(s, i, q) for q in range(nB))

@table(6, sn, sn)
def sGS(s: Nat, i: Nat, j: Nat) -> Real:
    return sum(sO(s, j, p) * sSO(s, i, p) for p in range(nB)) - sum(sGS(s, k, j) * sGS(s, k, i) / sGS(s, k, k) for k in range(i))

assert all(0 < sGS(s, i, i) for s in range(6) for i in range(sn))

@table(6, sn, nB)
def sU(s: Nat, i: Nat, p: Nat) -> Real:
    return (sO(s, i, p) - sum(sGS(s, k, i) / sqrt(sGS(s, k, k)) * sU(s, k, p) for k in range(i))) / sqrt(sGS(s, i, i))

@table(6, sL, nB)
def sGB(s: Nat, k: Nat, p: Nat) -> Real:
    return gi(sP(s, k, 0) + BP(p, 0), sP(s, k, 1) + BP(p, 1), sP(s, k, 2) + BP(p, 2), sP(s, k, 3) + BP(p, 3), sP(s, k, 4) + BP(p, 4))

@table(6, sL, sn)
def sAl(s: Nat, k: Nat, r: Nat) -> Real:
    return sum(sU(s, r, p) * sGB(s, k, p) for p in range(nB))

# The overlaps of the Gaussians, after the active orbitals are projected out.
@table(6, sL, sL)
def sS(s: Nat, k: Nat, l: Nat) -> Real:
    return gi(sP(s, k, 0) + sP(s, l, 0), sP(s, k, 1) + sP(s, l, 1), sP(s, k, 2) + sP(s, l, 2), sP(s, k, 3) + sP(s, l, 3),
        sP(s, k, 4) + sP(s, l, 4)) - sum(sAl(s, k, r) * sAl(s, l, r) for r in range(sn))

@table(6, sL, sL)
def sGx(s: Nat, k: Nat, l: Nat) -> Real:
    return sum(sZ(s, j, k) * sZ(s, j, l) for j in range(sL))

@table(6, sL, sL, sn, sn)
def sU2(s: Nat, a: Nat, b: Nat, p: Nat, q: Nat) -> Real:
    return sum(stf(s, p, q, sEs(s, b) + j) * sGx(s, a, sEa(s, sEs(s, b) + j)) for j in range(sEc(s, b)))

@table(6, sn, sn, sn, sL)
def sW0(s: Nat, p: Nat, q: Nat, r: Nat, a: Nat) -> Real:
    return sum(stf(s, q, p, sEs(s, a) + j) * sAl(s, sEa(s, sEs(s, a) + j), r) for j in range(sEc(s, a)))

@table(6, sL, sn, sn, sn)
def sW(s: Nat, j: Nat, p: Nat, q: Nat, r: Nat) -> Real:
    return sum(sZ(s, j, a) * sW0(s, p, q, r, a) for a in range(sL))

@table(6, sL, sn, sn, sn)
def sWd(s: Nat, j: Nat, p: Nat, q: Nat, r: Nat) -> Real:
    return sW(s, j, p, q, r) - sW(s, j, q, p, r) / 2

@table(6, sn, sn, sNe)
def sU3(s: Nat, p: Nat, q: Nat, i: Nat) -> Real:
    a = sEa(s, i)
    b = sEb(s, i)
    return sum(sU2(s, a, d, p, q) * sS(s, b, d) for d in range(sL))

# The two-body operator that is left in the active space.
@table(6, sn, sn, sn, sn)
def sH(s: Nat, p: Nat, q: Nat, r: Nat, t: Nat) -> Real:
    return sum(sAl(s, a, p) * sW0(s, r, t, q, a) for a in range(sL)) - 1 / 2 * sLam(s, p, q, r, t) - (
        1 / 4 * sum(stf(s, p, q, sEs(s, b) + j) * sU3(s, r, t, sEs(s, b) + j) for b in range(sL) for j in range(sEc(s, b)))
        + sum(sW(s, j, p, q, k) * sW(s, j, r, t, k) for j in range(sL) for k in range(sn)))

@table(6, 3, sn, sn, sn, sn)
def sD(s: Nat, x: Nat, p: Nat, q: Nat, r: Nat, t: Nat) -> Real:
    return sum(sF(s, x, p, q, j) * sF(s, x, r, t, j) for j in range(sRk))

@table(6, sn, sn, sn, sn)
def sMs(s: Nat, p: Nat, q: Nat, r: Nat, t: Nat) -> Real:
    return sum((1 + sEta(s, k)) * (2 * sum(sWd(s, j, k, p, q) * sWd(s, j, k, r, t) for j in range(sL))) for k in range(sn)) + sD(s, 0, p, q, r, t)

@table(6, sn, sn, sn, sn)
def sMt(s: Nat, p: Nat, q: Nat, r: Nat, t: Nat) -> Real:
    return sum((1 + sEta(s, k)) * sum(sW(s, j, p, k, q) * sW(s, j, r, k, t) for j in range(sL)) for k in range(sn)) + sD(s, 1, p, q, r, t)

def sPm(s: Nat, a: Nat, b: Nat, c: Nat, d: Nat) -> Real:
    return sH(s, a, b, c, d) - sMs(s, c, a, b, d) + sMt(s, d, a, b, c) + sMt(s, c, a, b, d) / 2 - sD(s, 2, a, b, c, d)

assert all(psd(sn * sn, lambda i, j: sPm(s, i // sn, i % sn, j // sn, j % sn) + sPm(s, i % sn, i // sn, j % sn, j // sn)) for s in range(6))

def sConst(s: Nat) -> Real:
    return sum(sMs(s, p, q, r, t) * (sG0(s, p, q) * sG0(s, r, t)) + sD(s, 2, p, q, r, t) * (4 * dl(p, r) * dl(q, t) - 2 * dl(p, t) * dl(q, r))
        for p in range(sn) for q in range(sn) for r in range(sn) for t in range(sn))

@table(6, sn, sn)
def sH1(s: Nat, q: Nat, t: Nat) -> Real:
    return 2 * sum(sW(s, j, p, r, q) * sWd(s, j, p, r, t) for p in range(sn) for r in range(sn) for j in range(sL)) - sum(
        sMs(s, p, q, p, t) + 3 / 2 * sMt(s, p, q, p, t) - 2 * sD(s, 2, p, q, p, t) - 2 * sD(s, 2, q, p, t, p) + sD(s, 2, p, q, t, p) + sD(s, 2, q, p, p, t)
        - sum((sMs(s, p, r, q, t) + sMs(s, q, t, p, r)) * sG0(s, p, r) for r in range(sn)) for p in range(sn))

@table(6, sL, sn, sn, sn)
def sW2(s: Nat, a: Nat, p: Nat, q: Nat, r: Nat) -> Real:
    return sum(sZ(s, j, a) * sWd(s, j, p, q, r) for j in range(sL))

# The mean field between the projected Gaussians and the active orbitals.
@table(6, sL, sn)
def sMf(s: Nat, b: Nat, k: Nat) -> Real:
    return sum((sW0(s, k, q, r, b) - sW0(s, q, k, r, b) / 2) * sG0(s, q, r) for q in range(sn) for r in range(sn)) + sum(
        stf(s, p, q, sEs(s, b) + j) * sW2(s, sEa(s, sEs(s, b) + j), p, q, k) for p in range(sn) for q in range(sn) for j in range(sEc(s, b)))

def sKa(s: Nat, p: Nat, q: Nat) -> Real:
    return (1 + 1 / sEta(s, p)) * (1 / sWt(s, p, q))

@table(6, sNe, sn, sn)
def sCp(s: Nat, i: Nat, p: Nat, q: Nat) -> Real:
    return ((4 * sKa(s, p, q) + 3 * sKa(s, q, p) - 2) * stf(s, p, q, i) + (1 - 4 * sKa(s, p, q)) * stf(s, q, p, i)) / 4

def sPH1(s: Nat, i: Nat, a: Nat, d: Nat) -> Real:
    return sum(sCp(s, i, p, q) * sU2(s, a, d, p, q) for p in range(sn) for q in range(sn))

@table(6, sL, sL)
def sPH(s: Nat, b: Nat, d: Nat) -> Real:
    return sum(sPH1(s, sEs(s, b) + j, sEa(s, sEs(s, b) + j), d) for j in range(sEc(s, b)))

def sJ(s: Nat, k: Nat, l: Nat) -> Real:
    return sJ0(s, max(k, l), min(k, l))

def sGt(s: Nat, k: Nat, l: Nat) -> Real:
    return sGt0(s, max(k, l), min(k, l))

@table(6, sL, sL)
def sGJ(s: Nat, k: Nat, l: Nat) -> Real:
    return sum(sGt(s, k, j) * sJ(s, l, j) for j in range(sL))

@table(6, sL, sL)
def sN(s: Nat, k: Nat, l: Nat) -> Real:
    return -2 * sJ(s, k, l) - sum(sJ(s, k, j) * sGJ(s, j, l) for j in range(sL))

assert all(psd(sL + sL, lambda k, l: ((sN(s, k, l) - sPH(s, k, l) if l < sL else 2 * dl(k, l - sL)) if k < sL
    else (0 if l < sL else sGx(s, k - sL, l - sL)))) for s in range(6))

# Auxiliary potentials. The first nH make the Hartree potential, and the others belong to nK clusters.
nH = sizes(13)
nG = sizes(14)
nK = sizes(15)
km = sizes(16)
kfMax = sizes(17)
kgMax = sizes(18)
knMax = sizes(19)
nMo = nK * km
def hI(g: Nat) -> Nat: ...
def hC(g: Nat) -> Real: ...
def aD(g: Nat, d: Nat) -> Real: ...
def aB(g: Nat) -> Nat: ...
def kS(s: Nat) -> Nat: ...
def kNg(s: Nat) -> Nat: ...
def kNf(s: Nat) -> Nat: ...
def kNo(s: Nat) -> Nat: ...
def kI(s: Nat, a: Nat) -> Nat: ...
def kFr(s: Nat) -> Nat: ...
def kE(s: Nat) -> Real: ...
# Mode m of a cluster moves an electron between the orbital kF and the combination kU of the orbitals kP. Its potential is kC.
def kC(s: Nat, m: Nat, g: Nat) -> Real: ...
def kF(s: Nat, m: Nat, p: Nat) -> Real: ...
def kU(s: Nat, m: Nat, i: Nat) -> Real: ...
def kP(s: Nat, i: Nat, p: Nat) -> Real: ...
def kTh(i: Nat) -> Real: ...
def kY0(i: Nat, j: Nat) -> Real: ...
omega = consts(2)

@table(nG, 5)
def aP(g: Nat, d: Nat) -> Real:
    return TP(hI(g), d) if g < nH else aD(g, d)

@table(nG, 5)
def aX(g: Nat, d: Nat) -> Real:
    return dec(2 * bandA(aB(g)), aP(g, 0), aP(g, 1), aP(g, 2), aP(g, 3), aP(g, 4), d) - (eW(aB(g)) if d == 0 else 0)

@table(nK, nB)
def kCnt(s: Nat, p: Nat) -> Nat:
    return sum(1 if kI(s, a) == p else 0 for a in range(kNf(s)))

assert 0 < omega and 0 < km and nH <= nG and all(hI(g) < nT for g in range(nH)) and all(0 <= kTh(i) and kTh(i) <= 1 for i in range(nMo))
assert all(aB(g) < 4 and 0 < aP(g, 0) and aP(g, 0) < 2 * bandA(aB(g)) and 0 < aX(g, 0) for g in range(nG))
assert all(kS(s) + kNg(s) <= nG and kFr(s) < nFr and 0 < kE(s) and all(kI(s, a) < nB for a in range(kNf(s)))
    and all(0 < aP(kS(s) + g, 0) - fH(kFr(s), 0) for g in range(kNg(s)))
    and all(kCnt(s, p) == 1 or all(kF(s, m, p) == 0 for m in range(km)) and all(kP(s, i, p) == 0 for i in range(kNo(s))) for p in range(nB))
    for s in range(nK))

def aN1(t: Nat, a: Real, x: Real, y: Real, z: Real, c: Real) -> Real:
    return 1 / k0(t) * sum(gi(a + eP(t, j, 0), x + eP(t, j, 1), y + eP(t, j, 2), z + eP(t, j, 3), c + eP(t, j, 4)) for j in range(eN(t)))

@table(nG, nG)
def aN0(g: Nat, h: Nat) -> Real:
    return aN1(aB(g), aX(g, 0) + aX(h, 0) + 2 * eW(aB(g)), aX(g, 1) + aX(h, 1), aX(g, 2) + aX(h, 2), aX(g, 3) + aX(h, 3),
        aX(g, 4) + aX(h, 4)) if h <= g and aB(h) == aB(g) else 0

@table(nK, km, nG)
def kNC(s: Nat, m: Nat, h: Nat) -> Real:
    return sum(kC(s, m, g) * aN0(max(h, kS(s) + g), min(h, kS(s) + g)) for g in range(kNg(s)))

@table(nMo, nMo)
def kW(i: Nat, j: Nat) -> Real:
    return sum(kC(i // km, i % km, g) * kNC(j // km, j % km, kS(i // km) + g) for g in range(kNg(i // km)))

def kY(i: Nat, j: Nat) -> Real:
    return kY0(max(i, j), min(i, j))

assert psd(nMo + nMo, lambda i, j: (kY(i, j) - kW(i, j) if j < nMo else 2 * kW(i, j - nMo)) if i < nMo
    else (0 if j < nMo else dl(i - nMo, j - nMo) - kY(i - nMo, j - nMo) - kW(i - nMo, j - nMo)))

# The two orbitals of a mode.
@table(2, nK, km, nB)
def kV(w: Nat, s: Nat, m: Nat, p: Nat) -> Real:
    return kF(s, m, p) if w == 0 else sum(kU(s, m, i) * kP(s, i, p) for i in range(kNo(s)))

@table(2, nK, km, nB)
def kSV(w: Nat, s: Nat, m: Nat, p: Nat) -> Real:
    return sum(kV(w, s, m, kI(s, a)) * Sm(p, kI(s, a)) for a in range(kNf(s)))

def kIp(w: Nat, s: Nat, m: Nat, v: Nat, t: Nat, n: Nat) -> Real:
    return sum(kV(w, s, m, kI(s, a)) * kSV(v, t, n, kI(s, a)) for a in range(kNf(s)))

def kGm(w: Nat, v: Nat, i: Nat, j: Nat) -> Real:
    return kIp(w, i // km, i % km, v, j // km, j % km)

@table(2, nMo, nMo)
def kM(w: Nat, i: Nat, j: Nat) -> Real:
    return (((kY(i, j) - kW(i, j) / omega) / 2 - dl(i, j) * (1 - kTh(i))) * kGm(1, 1, i, j) if w == 0
        else (dl(i, j) * kTh(i) - kY(i, j) / 2) * kGm(0, 0, i, j))

@table(nMo)
def kOv(i: Nat) -> Real:
    return 2 * kTh(i) * kGm(1, 0, i, i)

@table(2, nMo, nB)
def kT(w: Nat, i: Nat, q: Nat) -> Real:
    return sum(sum(kV(w, s, m, q) * kM(w, i, s * km + m) for m in range(km)) if kCnt(s, q) == 1 else 0 for s in range(nK)) - (
        dl(w, 1) * kOv(i) * kV(0, i // km, i % km, q))

@table(nB, nB)
def kA(p: Nat, q: Nat) -> Real:
    return sum(sum(kV(w, s, m, p) * kT(w, s * km + m, q) for m in range(km)) if kCnt(s, p) == 1 else 0 for w in range(2) for s in range(nK))

kConst = 23 * self0 + sum(hC(g) * sum(hC(h) * aN0(max(g, h), min(g, h)) for h in range(nH)) for g in range(nH)) / 2 + sum(
    2 * kTh(i) * (kGm(0, 0, i, i) * kGm(1, 1, i, i) - kGm(1, 0, i, i) ** 2) for i in range(nMo))

@table(nT)
def harV(k: Nat) -> Real:
    return sum(hC(g) if hI(g) == k else 0 for g in range(nH))

# The commutator.
@table(nK, kgMax, kfMax, 5)
def kPP(s: Nat, g: Nat, a: Nat, d: Nat) -> Real:
    return aP(kS(s) + g, d) + BP(kI(s, a), d) if g < kNg(s) else 0

@table(nK, nB, kgMax, kfMax)
def k3(s: Nat, p: Nat, g: Nat, a: Nat) -> Real:
    return gi(kPP(s, g, a, 0) + BP(p, 0), kPP(s, g, a, 1) + BP(p, 1), kPP(s, g, a, 2) + BP(p, 2), kPP(s, g, a, 3) + BP(p, 3),
        kPP(s, g, a, 4) + BP(p, 4)) if g < kNg(s) and a < kNf(s) else 0

@table(nK, kgMax, kfMax, knMax)
def kK(s: Nat, g: Nat, a: Nat, i: Nat) -> Real:
    return sum(kU(s, m, i) * (kC(s, m, g) * kF(s, m, kI(s, a))) for m in range(km))

@table(nK, nB, knMax)
def kO1(s: Nat, p: Nat, i: Nat) -> Real:
    return sum(kK(s, g, a, i) * k3(s, p, g, a) for g in range(kNg(s)) for a in range(kNf(s)))

@table(nK, nB, kgMax, knMax)
def kO2(s: Nat, p: Nat, g: Nat, i: Nat) -> Real:
    return sum(kP(s, i, kI(s, a)) * k3(s, p, g, a) for a in range(kNf(s)))

@table(nK, nB, km)
def kO3(s: Nat, p: Nat, m: Nat) -> Real:
    return sum(kU(s, m, i) * sum(kC(s, m, g) * kO2(s, p, g, i) for g in range(kNg(s))) for i in range(kNo(s)))

@table(nB, nB)
def kAvb(p: Nat, q: Nat) -> Real:
    return sum(kO1(s, p, i) * kP(s, i, q) for s in range(nK) for i in range(kNo(s))) - sum(
        sum(kV(0, s, m, q) * kO3(s, p, m) for m in range(km)) if kCnt(s, q) == 1 else 0 for s in range(nK))

# Its fit, and the weighted norm of the rest.
@table(nK, kgMax, 5)
def kAH(s: Nat, g: Nat, d: Nat) -> Real:
    return aP(kS(s) + g, d) - fH(kFr(s), d) if g < kNg(s) else 0

def kF1(s: Nat, i: Nat, g: Nat, a: Real, x: Real, y: Real, z: Real, c: Real) -> Real:
    def one(p: Nat) -> Real:
        return gi(a + BP(p, 0), x + BP(p, 1), y + BP(p, 2), z + BP(p, 3), c + BP(p, 4))
    return sum(kK(s, g, b, i) * one(kI(s, b)) for b in range(kNf(s)))

@table(nK, knMax, nB)
def kF2(s: Nat, i: Nat, a: Nat) -> Real:
    f = kFr(s)
    return sum(kF1(s, i, g, kAH(s, g, 0) + fP(f, a, 0), kAH(s, g, 1) + fP(f, a, 1), kAH(s, g, 2) + fP(f, a, 2), kAH(s, g, 3) + fP(f, a, 3),
        kAH(s, g, 4) + fP(f, a, 4)) for g in range(kNg(s))) if i < kNo(s) and a < fN(f) else 0

@table(nK, knMax, nB)
def kBe(s: Nat, i: Nat, j: Nat) -> Real:
    return sum(fX(kFr(s), j, a) * kF2(s, i, a) for a in range(j + 1)) if j < fN(kFr(s)) else 0

@table(nK, knMax, nB)
def kCf(s: Nat, i: Nat, p: Nat) -> Real:
    f = kFr(s)
    return sum(sum(fX(f, a + j, a) * kBe(s, i, a + j) for j in range(fN(f) - a)) if fI(f, a) == p else 0 for a in range(fN(f)))

def kAyb(p: Nat, q: Nat) -> Real:
    return sum(kCf(s, i, p) * kP(s, i, q) for s in range(nK) for i in range(kNo(s)))

@table(nK, kfMax, kfMax, 5)
def kBB(s: Nat, a: Nat, b: Nat, d: Nat) -> Real:
    return BP(kI(s, a), d) + BP(kI(s, b), d)

def kR1(s: Nat, g: Nat, h: Nat, e: Real, x: Real, y: Real, z: Real, c: Real) -> Real:
    def one(a: Nat, b: Nat) -> Real:
        return gi(e + kBB(s, a, b, 0), x + kBB(s, a, b, 1), y + kBB(s, a, b, 2), z + kBB(s, a, b, 3), c + kBB(s, a, b, 4))
    def den(a: Nat, b: Nat) -> Real:
        return sum(kK(s, g, a, i) * kK(s, h, b, i) for i in range(kNo(s)))
    return sum(den(a, a) * one(a, a) + sum((den(a, b) + den(b, a)) * one(a, b) for b in range(a)) for a in range(kNf(s)))

@table(nK, kgMax, kgMax)
def kR2(s: Nat, g: Nat, h: Nat) -> Real:
    return kR1(s, g, h, kAH(s, g, 0) + kAH(s, h, 0), kAH(s, g, 1) + kAH(s, h, 1), kAH(s, g, 2) + kAH(s, h, 2), kAH(s, g, 3) + kAH(s, h, 3),
        kAH(s, g, 4) + kAH(s, h, 4)) if h <= g and g < kNg(s) else 0

@table(nK)
def kRes(s: Nat) -> Real:
    return sum(kR2(s, g, g) + 2 * sum(kR2(s, g, h) for h in range(g)) for g in range(kNg(s))) - sum(
        kBe(s, i, j) * kBe(s, i, j) for i in range(kNo(s)) for j in range(fN(kFr(s))))

assert all(psd(kNo(s), lambda i, j: dl(i, j) * 1 - sum(kP(s, i, kI(s, a)) * sum(kP(s, j, kI(s, b)) * Sm(kI(s, a), kI(s, b))
    for b in range(kNf(s))) for a in range(kNf(s)))) for s in range(nK))
kLoss = show(sum(kRes(s) / (2 * kE(s)) for s in range(nK)))

# The local potential consists of the first nU terms, in nBl blocks. Block b uses frame b.
nBl = sizes(20)
nP = sizes(21)
nCl = sizes(22)
bMax = sizes(23)
def bS(b: Nat) -> Nat: ...
def bL(b: Nat) -> Nat: ...
def bE(b: Nat) -> Real: ...
# Weights for Poincare's inequality, and classes of terms with the same dependence on x.
def pI(j: Nat) -> Nat: ...
def pW(j: Nat) -> Real: ...
def cS(c: Nat) -> Nat: ...
def cL(c: Nat) -> Nat: ...
nU = bS(nBl)
kappa = consts(3)
thetaP = consts(4)

@table(nT)
def potV(k: Nat) -> Real:
    return harV(k) - 1 / 2 * selfV(k) - nucV(k)

assert nU <= nT and nBl <= nFr and bS(0) == 0 and all(k < nU or potV(k) == 0 for k in range(nT))
assert all(bS(b + 1) == bS(b) + bL(b) and 0 < bE(b) and all(0 < TP(bS(b) + j, 0) - fH(b, 0) for j in range(bL(b))) for b in range(nBl))

def Vm1(a: Real, x: Real, y: Real, z: Real, c: Real) -> Real:
    return sum(potV(k) * gi(TP(k, 0) + a, TP(k, 1) + x, TP(k, 2) + y, TP(k, 3) + z, TP(k, 4) + c) for k in range(nU))

def Vm0(p: Nat, q: Nat) -> Real:
    return Vm1(BP(p, 0) + BP(q, 0), BP(p, 1) + BP(q, 1), BP(p, 2) + BP(q, 2), BP(p, 3) + BP(q, 3), BP(p, 4) + BP(q, 4)) if q <= p else 0

@table(nBl, bMax, 5)
def bP(b: Nat, j: Nat, d: Nat) -> Real:
    return TP(bS(b) + j, d) - fH(b, d)

@table(nBl, bMax, bMax, 6)
def bPP(b: Nat, i: Nat, j: Nat, d: Nat) -> Real:
    return potV(bS(b) + i) * potV(bS(b) + j) if d == 5 else bP(b, i, d) + bP(b, j, d)

def bUU(b: Nat, a: Real, x: Real, y: Real, z: Real, c: Real) -> Real:
    def one(i: Nat, j: Nat) -> Real:
        return bPP(b, i, j, 5) * gi(bPP(b, i, j, 0) + a, bPP(b, i, j, 1) + x, bPP(b, i, j, 2) + y, bPP(b, i, j, 3) + z, bPP(b, i, j, 4) + c)
    return sum(one(i, i) + 2 * sum(one(i, j) for j in range(i)) for i in range(bL(b)))

def bUF1(b: Nat, a: Real, x: Real, y: Real, z: Real, c: Real) -> Real:
    return sum(potV(bS(b) + j) * gi(bP(b, j, 0) + a, bP(b, j, 1) + x, bP(b, j, 2) + y, bP(b, j, 3) + z, bP(b, j, 4) + c) for j in range(bL(b)))

@table(nBl, nB, nB)
def bUF(b: Nat, p: Nat, a: Nat) -> Real:
    return bUF1(b, fP(b, a, 0) + BP(p, 0), fP(b, a, 1) + BP(p, 1), fP(b, a, 2) + BP(p, 2), fP(b, a, 3) + BP(p, 3),
        fP(b, a, 4) + BP(p, 4)) if a < fN(b) else 0

@table(nBl, nB, nB)
def bBe(b: Nat, p: Nat, j: Nat) -> Real:
    return sum(fX(b, j, a) * bUF(b, p, a) for a in range(j + 1)) if j < fN(b) else 0

def bRes0(p: Nat, q: Nat) -> Real:
    return sum(1 / bE(b) * (bUU(b, BP(p, 0) + BP(q, 0), BP(p, 1) + BP(q, 1), BP(p, 2) + BP(q, 2), BP(p, 3) + BP(q, 3), BP(p, 4) + BP(q, 4))
        - sum(bBe(b, p, j) * bBe(b, q, j) for j in range(fN(b)))) for b in range(nBl)) if q <= p else 0

@table(nB, nB)
def bCf(p: Nat, q: Nat) -> Real:
    return sum(sum(fX(b, a + j, a) * bBe(b, q, a + j) for j in range(fN(b) - a)) if fI(b, a) == p else 0 for b in range(nBl) for a in range(fN(b)))

@table(nT)
def pV(k: Nat) -> Real:
    return sum(pW(j) if pI(j) == k else 0 for j in range(nP))

# Two sums of terms that must lie above constants.
@table(2, nT)
def cC(w: Nat, k: Nat) -> Real:
    return (potV(k) + pV(k) - omega / 2 * selfV(k) - sum(bE(b) if fTerm(b) == k else 0 for b in range(nBl))
        - sum(kE(s) if fTerm(kFr(s)) == k else 0 for s in range(nK))) if w == 0 else -(pV(k) / TP(k, 0))

def cB(w: Nat) -> Real:
    return kappa - omega / 2 * self0 if w == 0 else thetaP

# Mesh 4 covers space, and meshes 5 to 14 cover boxes around the nuclei.
cMax = sizes(26)

@table(2, 11, 3, cMax, nT)
def cT(w: Nat, p: Nat, d: Nat, i: Nat, k: Nat) -> Real:
    return nod(4 + p, d, cC(w, k), TP(k, 0), TP(k, d + 1), i) if i < mn(4 + p, d) + 1 else 0

@table(10, 3, cMax)
def cIn(p: Nat, d: Nat, i: Nat) -> Nat:
    return 1 if (0 < i and i < mn(4, d) and 0 < mn(4 + (p + 1), d) and mx(4 + (p + 1), d, 1) < mx(4, d, i - 1)
        and mx(4, d, i + 1) < mx(4 + (p + 1), d, mn(4 + (p + 1), d) - 1)) else 0

def cSkip(p: Nat, x: Nat, y: Nat, z: Nat) -> Nat:
    return sum(cIn(q, 0, x) * cIn(q, 1, y) * cIn(q, 2, z) for q in range(10)) if p == 0 else (
        1 if x == 0 or x == mn(4 + p, 0) or y == 0 or y == mn(4 + p, 1) or z == 0 or z == mn(4 + p, 2) else 0)

@table(2, nT)
def cE(w: Nat, k: Nat) -> Real:
    return cC(w, k) * exp(TP(k, 4))

def cBad(w: Nat, p: Nat, y: Nat, z: Nat) -> Nat:
    @table(nCl)
    def a(c: Nat) -> Real:
        return sum(cE(w, cS(c) + j) * cT(w, p, 1, y, cS(c) + j) * cT(w, p, 2, z, cS(c) + j) for j in range(cL(c)))
    return sum(0 if 0 < cSkip(p, x, y, z) or -cB(w) <= sum(a(c) * cT(w, p, 0, x, cS(c)) for c in range(nCl)) else 1 for x in range(mn(4 + p, 0) + 1))

assert all(pI(j) < nT and 0 < pW(j) for j in range(nP))
assert cS(0) == 0 and cS(nCl) == nT and all(cS(c + 1) == cS(c) + cL(c) and all(j == 0 or TP(cS(c) + j, 0) == TP(cS(c), 0)
    and TP(cS(c) + j, 1) == TP(cS(c), 1) and all(0 < cC(w, cS(c) + j) * cC(w, cS(c)) for w in range(2)) for j in range(cL(c))) for c in range(nCl))
assert all(11 <= a * 4 + b or all(cBad(w, a * 4 + b, y, z) == 0 for y in range(mn(4 + (a * 4 + b), 1) + 1) for z in range(mn(4 + (a * 4 + b), 2) + 1))
    for w in range(2) for a in range(3) for b in range(4))
assert all(mx(4 + p, d, i) <= mx(4 + p, d, i + 1) for p in range(11) for d in range(3) for i in range(mn(4 + p, d)))

# The final one-body inequality.
nO = sizes(24)
def oM(i: Nat, p: Nat) -> Real: ...
def XT(a: Nat, p: Nat) -> Real: ...
def yJ0(p: Nat, q: Nat) -> Real: ...
def yG0(p: Nat, q: Nat) -> Real: ...
zn = sL + sn + sn
nZ = 6 * zn
nYs = sizes(25)
def yO(i: Nat, p: Nat) -> Real: ...
def yD(i: Nat, p: Nat) -> Real: ...
thetaZ = consts(6)
kap0 = consts(7)
# Only the first nV functions of the basis span the subspace. The others serve for fitting.
nV = sizes(27)
zLam = consts(5)
theta = lamT - thetaP - thetaZ
assert 0 < theta and 0 < nB and 0 < thetaZ and 0 <= kap0 and nV <= nB

@table(nB, nB)
def Tm(p: Nat, q: Nat) -> Real:
    m = BP(p, 0) * BP(q, 0) / (BP(p, 0) + BP(q, 0))
    def e(d: Nat) -> Real:
        return (BP(p, d) / BP(p, 0) - BP(q, d) / BP(q, 0)) ** 2
    return Sm(p, q) * m * (3 - 2 * m * (e(1) + e(2) + e(3)))

# Each site has zn further variables.
@table(6, sn, nB)
def sUS(s: Nat, a: Nat, p: Nat) -> Real:
    return sum(sU(s, a, q) * Sm(q, p) for q in range(nB))

@table(6, sn, nB)
def sHU(s: Nat, a: Nat, q: Nat) -> Real:
    return sum(sH1(s, a, t) * sU(s, t, q) for t in range(sn)) - zLam * sU(s, a, q)

@table(6, sL, nB)
def zGB(s: Nat, k: Nat, p: Nat) -> Real:
    return sGB(s, k, p) - sum(sAl(s, k, r) * sUS(s, r, p) for r in range(sn))

@table(6, sn, nB)
def zQ(s: Nat, a: Nat, p: Nat) -> Real:
    return zLam * sUS(s, a, p) + sum(sMf(s, k, a) * zGB(s, k, p) for k in range(sL))

@table(6, zn, sL)
def zLz(s: Nat, j: Nat, k: Nat) -> Real:
    return dl(k, j) if j < sL else 0 if j < sL + sn else -sMf(s, k, j - (sL + sn))

def zLo(s: Nat, j: Nat, p: Nat) -> Real:
    return sAl(s, j, p) if j < sL else dl(p, j - sL) if j < sL + sn else 0

@table(6, zn, sL)
def zGL(s: Nat, j: Nat, k: Nat) -> Real:
    return sum(sGt(s, k, l) * zLz(s, j, l) for l in range(sL))

@table(6, zn, zn)
def zCs(s: Nat, i: Nat, j: Nat) -> Real:
    return sum(zLz(s, i, k) * zGL(s, j, k) for k in range(sL)) + 10000 * sum(zLo(s, i, p) * zLo(s, j, p) for p in range(sn)) + dl(i, j) * (
        0 if i < sL + sn else zLam)

def zYs(s: Nat, j: Nat, p: Nat) -> Real:
    return 0 if j < sL else sU(s, j - sL, p) if j < sL + sn else 0

def zVs(s: Nat, j: Nat, p: Nat) -> Real:
    return sGB(s, j, p) if j < sL else sUS(s, j - sL, p) if j < sL + sn else -zQ(s, j - (sL + sn), p)

@table(nB, nB)
def Abb(p: Nat, q: Nat) -> Real:
    return kA(p, q) + sum(sU(s, a, p) * sHU(s, a, q) for s in range(6) for a in range(sn)) + sum(oM(i, p) * oM(i, q) for i in range(nO))

@table(nB, nB)
def Acb(p: Nat, q: Nat) -> Real:
    return sum(Sm(r, p) * Abb(r, q) for r in range(nB)) + kAvb(p, q) + sum(2 * sum(zQ(s, a, p) * sU(s, a, q) for a in range(sn)) for s in range(6))

@table(nB, nB)
def Ayb(p: Nat, q: Nat) -> Real:
    return Abb(p, q) + kAyb(p, q)

@table(nV, nV)
def VR0(p: Nat, q: Nat) -> Real:
    return Vm0(p, q) - bRes0(p, q)

@table(nV, nV)
def Acc0(p: Nat, q: Nat) -> Real:
    return sum(Acb(p, r) * Sm(r, q) for r in range(nB)) + lamT * Tm(p, q) + kappa * Sm(p, q) + VR0(max(p, q), min(p, q)) - sum(
        yD(i, p) * yD(i, q) for i in range(nYs))

def Acc(p: Nat, q: Nat) -> Real:
    return Acc0(p, q) if p < nV and q < nV else dl(p, q) * 1000000000000000

@table(nB, nB)
def Acy(q: Nat, p: Nat) -> Real:
    return 1 / 2 * (Acb(q, p) + sum(Ayb(p, r) * Sm(r, q) for r in range(nB))) + bCf(p, q) + (kappa - lamT * kap0) * dl(q, p) + sum(yD(i, q) * yO(i, p) for i in range(nYs))

@table(nB, nB)
def yJ(p: Nat, q: Nat) -> Real:
    return yJ0(max(p, q), min(p, q))

@table(nB, nB)
def yG(p: Nat, q: Nat) -> Real:
    return yG0(max(p, q), min(p, q))

@table(nB, nB)
def yGJ(p: Nat, q: Nat) -> Real:
    return sum(yG(p, r) * yJ(q, r) for r in range(nB))

# All the Gaussians that are paired with the part outside the basis. Those of weight 0 are placeholders.
@table(nB + nZ + nP, 5)
def FP(k: Nat, d: Nat) -> Real:
    m = k - nB
    return BP(k, d) if k < nB else (sP(m // zn, m % zn, d) if m % zn < sL else BP(0, d)) if m < 6 * zn else TP(pI(m - 6 * zn), d)

def FW(k: Nat) -> Real:
    return real(1) if k < nB else (real(1) if (k - nB) % zn < sL else real(0)) if k - nB < 6 * zn else real(1)

@table(nB + nZ + nP, 5)
def FY(k: Nat, d: Nat) -> Real:
    return FW(k) * gi(FP(k, 0), FP(k, 1), FP(k, 2), FP(k, 3), FP(k, 4)) if d == 4 else (real(1) if d == 0 else FP(k, d)) / FP(k, 0)

def FC(g: Nat, h: Nat) -> Real:
    return 1 / (2 * pi) * (FY(g, 4) * FY(h, 4) * sft(FY(g, 0) + FY(h, 0),
        (FY(g, 1) - FY(h, 1)) ** 2 + (FY(g, 2) - FY(h, 2)) ** 2 + (FY(g, 3) - FY(h, 3)) ** 2))

@table(nV, nV)
def Mm(p: Nat, q: Nat) -> Real:
    return Tm(p, q) + 2 * kap0 * Sm(p, q) + kap0 ** 2 * FC(p, q)

@table(nV, nV)
def TX(a: Nat, p: Nat) -> Real:
    return sum(XT(a, q) * Mm(p, q) for q in range(a + 1))

assert psd(nV, lambda p, q: Tm(p, q) - dl(p, q) * 0.000000000000001)
assert psd(nV, lambda a, b: dl(a, b) * 1 - sum(XT(a, p) * TX(b, p) for p in range(a + 1)))

assert psd(nB, lambda p, q: Ayb(p, q) - sum(yO(i, p) * yO(i, q) for i in range(nYs)) + (-2 * yJ(p, q) - sum(yJ(p, r) * yGJ(r, q) for r in range(nB))))

@table(nB + nZ + nP, nV)
def FS(k: Nat, p: Nat) -> Real:
    return FW(k) * gi(FP(k, 0) + BP(p, 0), FP(k, 1) + BP(p, 1), FP(k, 2) + BP(p, 2), FP(k, 3) + BP(p, 3), FP(k, 4) + BP(p, 4)) + kap0 * FC(k, p)

@table(nB + nZ + nP, nV)
def FX(k: Nat, a: Nat) -> Real:
    return sum(XT(a, p) * FS(k, p) for p in range(a + 1))

def Gp(g: Nat, h: Nat) -> Real:
    return FC(g, h) - sum(FX(g, a) * FX(h, a) for a in range(nV))

def zY(m: Nat, p: Nat) -> Real:
    return zYs(m // zn, m % zn, p)

def zV(m: Nat, p: Nat) -> Real:
    return zVs(m // zn, m % zn, p)

def zD(j: Nat) -> Real:
    return gi(TP(pI(j), 0), TP(pI(j), 1), TP(pI(j), 2), TP(pI(j), 3), TP(pI(j), 4)) / pW(j)

def zC(m: Nat, n: Nat) -> Real:
    return zCs(m // zn, m % zn, n % zn) if m // zn == n // zn else 0

@table(nB + (nB + nZ), nB)
def LL(i: Nat, p: Nat) -> Real:
    return -Acy(i, p) if i < nB else dl(p, i - nB) if i - nB < nB else -zY(i - nB - nB, p)

@table(nB + (nB + nZ))
def LLon(i: Nat) -> Nat:
    return 1 if i - nB < nB or sL <= (i - nB - nB) % zn and (i - nB - nB) % zn < sL + sn else 0

@table(nB + (nB + nZ), nB)
def yGL(i: Nat, p: Nat) -> Real:
    return sum(yG(p, q) * LL(i, q) for q in range(nB)) if LLon(i) == 1 else 0

def bigSym(i: Nat, j: Nat) -> Real:
    return (sum(LL(i, p) * yGL(j, p) for p in range(nB)) if LLon(i) == 1 and LLon(j) == 1 else 0) - (
        0 if i < nB else 0 if j < nB else 1 / theta * Gp(i - nB, j - nB))

def bigCost(i: Nat, j: Nat) -> Real:
    return (Acc(i, j) if j < nB else 0) if i < nB else 0 if i - nB < nB else (
        2 * zV(i - nB - nB, j) if j < nB else 0 if j - nB < nB else zC(i - nB - nB, j - nB - nB))

lowE = show(radE - kConst - kLoss - sum(sConst(s) for s in range(6)) - kappa * 46 - sum(
    2 * sum(oM(i, p) * sum(oM(i, q) * Sm(p, q) for q in range(nB)) for p in range(nB)) for i in range(nO)))
assert psd(nB + (nB + nZ), lambda i, j: bigCost(i, j) + ((2 - dl(i, j)) * bigSym(i, j) if j <= i else 0))
assert psd(nP, lambda i, j: dl(i, j) * zD(i) - 1 / thetaZ * ((2 - dl(i, j)) * Gp(nB + nZ + i, nB + nZ + j) if j <= i else 0))

# The trial determinant. Its Gaussians come in ug groups of uz.
def uN(i: Nat) -> Nat: ...
def uP(p: Nat, d: Nat) -> Real: ...
def uA(g: Nat, d: Nat) -> Real: ...
def uC(i: Nat, p: Nat) -> Real: ...
def uJ(g: Nat, h: Nat) -> Real: ...
ug = uN(0)
uz = uN(1)
ua = uN(2)
um = ug * uz
assert all(0 < uP(p, 0) for p in range(um))
assert all(0 < uA(g, 0) for g in range(ua))

@table(um, um)
def uS(p: Nat, q: Nat) -> Real:
    return gi(uP(p, 0) + uP(q, 0), uP(p, 1) + uP(q, 1), uP(p, 2) + uP(q, 2), uP(p, 3) + uP(q, 3), uP(p, 4) + uP(q, 4))

# The squared width and the centre of a product.
@table(um, um, 4)
def uX(p: Nat, q: Nat, d: Nat) -> Real:
    return (real(1) if d == 0 else uP(p, d) + uP(q, d)) / (uP(p, 0) + uP(q, 0))

def ucl(p: Nat, q: Nat, w: Real, x: Real, y: Real, z: Real) -> Real:
    return uS(p, q) * sft(uX(p, q, 0) + w, (uX(p, q, 1) - x) ** 2 + (uX(p, q, 2) - y) ** 2 + (uX(p, q, 3) - z) ** 2)

@table(23, um)
def uSC(i: Nat, p: Nat) -> Real:
    return sum(uS(p, q) * uC(i, q) for q in range(um))

@table(23, 23)
def uW(i: Nat, j: Nat) -> Real:
    return sum(uC(j, p) * uSC(i, p) for p in range(um)) - sum(uW(k, j) * uW(k, i) / uW(k, k) for k in range(i))

assert all(0 < uW(i, i) for i in range(23))

@table(23, um)
def uU(i: Nat, p: Nat) -> Real:
    return (uC(i, p) - sum(uW(k, i) / sqrt(uW(k, k)) * uU(k, p) for k in range(i))) / sqrt(uW(i, i))

@table(um, um)
def uD(p: Nat, q: Nat) -> Real:
    return sum(1 * (uU(i, p) * uU(i, q)) for i in range(23))

def uT(p: Nat, q: Nat) -> Real:
    m = uP(p, 0) * uP(q, 0) / (uP(p, 0) + uP(q, 0))
    def e(d: Nat) -> Real:
        return (uP(p, d) / uP(p, 0) - uP(q, d) / uP(q, 0)) ** 2
    return uS(p, q) * m * (3 - 2 * m * (e(1) + e(2) + e(3)))

uOne = sum(uD(p, q) * (uT(p, q) - sum(NZ(a) * ucl(p, q, 0, NX(a, 0), NX(a, 1), NX(a, 2)) for a in range(10)))
    for p in range(um) for q in range(um))

# Half the expected number of electrons beyond |x| = 2.78.
def uErf(p: Nat, q: Nat) -> Real:
    r = sqrt(uP(p, 0) + uP(q, 0))
    return uS(p, q) * (1 - (erf(r * (2.78 - uX(p, q, 1))) - erf(r * (-2.78 - uX(p, q, 1)))) / 2)

uOut = sum(uD(p, q) * uErf(p, q) for p in range(um) for q in range(um))

@table(ua, 5)
def uY(g: Nat, d: Nat) -> Real:
    return gi(uA(g, 0), uA(g, 1), uA(g, 2), uA(g, 3), uA(g, 4)) if d == 4 else (real(1) if d == 0 else uA(g, d)) / uA(g, 0)

@table(ua, ua)
def uV(g: Nat, h: Nat) -> Real:
    return uY(g, 4) * uY(h, 4) * sft(uY(g, 0) + uY(h, 0),
        (uY(g, 1) - uY(h, 1)) ** 2 + (uY(g, 2) - uY(h, 2)) ** 2 + (uY(g, 3) - uY(h, 3)) ** 2)

@table(ua, um, um)
def uB0(g: Nat, p: Nat, q: Nat) -> Real:
    return uY(g, 4) * ucl(p, q, uY(g, 0), uY(g, 1), uY(g, 2), uY(g, 3)) if q <= p else 0

def uB(g: Nat, p: Nat, q: Nat) -> Real:
    return uB0(g, max(p, q), min(p, q))

@table(ua, um, 23)
def uB1(g: Nat, p: Nat, j: Nat) -> Real:
    return sum(uU(j, q) * uB(g, p, q) for q in range(um))

# Densities of three kinds: a product of orbitals, the part of the density from two groups, and the whole density.
def usz(k: Nat) -> Nat:
    return 23 if k == 0 else ug if k == 1 else 1

def uB2(k: Nat, i: Nat, j: Nat, g: Nat) -> Real:
    return (sum(uU(i, p) * uB1(g, p, j) for p in range(um)) if k == 0
        else sum(uD(i * uz + a, j * uz + b) * uB(g, i * uz + a, j * uz + b) for a in range(uz) for b in range(uz)) if k == 1
        else sum(uD(p, q) * uB(g, p, q) for p in range(um) for q in range(um)))

# The Coulomb energy of such a density, less that of the error of its fit.
def uFit(k: Nat, i: Nat, j: Nat) -> Real:
    @table(ua)
    def b(g: Nat) -> Real:
        return uB2(k, i, j, g)
    @table(ua)
    def c(g: Nat) -> Real:
        return sum(uJ(max(g, h), min(g, h)) * b(h) for h in range(ua))
    return 2 * sum(c(g) * b(g) for g in range(ua)) - sum(c(g) * sum(c(h) * uV(g, h) for h in range(ua)) for g in range(ua))

def uTerm(i: Nat, j: Nat, m: Nat, n: Nat) -> Real:
    p = i * uz + m // uz
    q = j * uz + m % uz
    r = i * uz + n // uz
    s = j * uz + n % uz
    return uD(p, q) * uD(r, s) * uS(r, s) * ucl(p, q, uX(r, s, 0), uX(r, s, 1), uX(r, s, 2), uX(r, s, 3))

@table(ug, ug)
def uErr(i: Nat, j: Nat) -> Real:
    return sqrt(sum(uTerm(i, j, m, m) + 2 * sum(uTerm(i, j, m, n) for n in range(m)) for m in range(uz * uz)) - uFit(1, i, j)) if j <= i else 0

uE = Enn + 2 * uOne + 2 * (uFit(2, 0, 0) + show(sum(uErr(i, i) + 2 * sum(uErr(i, j) for j in range(i)) for i in range(ug))) ** 2) - sum(
    uFit(0, i, i) + 2 * sum(uFit(0, i, j) for j in range(i)) for i in range(23))
assert show(uOut) < 0.1

assert -351.6494 <= lowE
assert show(uE + (25.4898 + -339.89005 - -351.6494) * (2 * uOut)) < -339.89005
```

## Proof

Comments that start with `-->` or `/->` are Lean's own output: what is new in the first goal and its hypotheses before the next tactic, apart from very long entries. In them, … is a subterm that hasn't changed since that goal or hypothesis was last shown.

```lean
-- Left out here: 1277 repetitive declarations (Config, unit, unitOf, …, admits_confined).
section
noncomputable section
namespace PA
open QM Finset Real

def orbSub : Submodule ℝ (Space → ℝ) where
  carrier := {f | Trial f}
  add_mem' := fun {f g} (hf : Trial f) (hg : Trial g) => hf.add hg
  zero_mem' := Trial.zero
  smul_mem' := fun c f (hf : Trial f) => (by fun_prop : Trial fun x => c * f x)

def Orb : Type := orbSub
instance : AddCommGroup Orb := inferInstanceAs (AddCommGroup orbSub)
instance : Module ℝ Orb := inferInstanceAs (Module ℝ orbSub)
def Orb.f (u : Orb) : Space → ℝ := (show orbSub from u).1
def Orb.mk (f : Space → ℝ) (h : Trial f) : Orb := (⟨f, h⟩ : orbSub)
@[fun_prop] theorem Orb.trial (u : Orb) : Trial u.f := (show orbSub from u).2
@[fun_prop] theorem Orb.rapid (u : Orb) : Rapid u.f := u.trial.rapid
@[ext] theorem Orb.ext {u v : Orb} (h : ∀ x, u.f x = v.f x) : u = v := Subtype.ext (funext h)
@[simp] theorem Orb.mk_f (f h) : (Orb.mk f h).f = f := rfl
@[simp] theorem Orb.add_f (u v : Orb) : (u + v).f = fun x => u.f x + v.f x := rfl
@[simp] theorem Orb.sub_f (u v : Orb) : (u - v).f = fun x => u.f x - v.f x := rfl
@[simp] theorem Orb.zero_f : (0 : Orb).f = fun _ => 0 := rfl
@[simp] theorem Orb.smul_f (c : ℝ) (u : Orb) : (c • u).f = fun x => c * u.f x := rfl
@[simp] theorem Orb.sum_f {ι} (s : Finset ι) (u : ι → Orb) : (∑ i ∈ s, u i).f = fun x => ∑ i ∈ s, (u i).f x := by
  classical
  induction s using Finset.induction_on <;> simp [*]

abbrev BF := Orb →ₗ[ℝ] Orb →ₗ[ℝ] ℝ

def mkSym {W} [AddCommGroup W] [Module ℝ W] (B : Orb → Orb → W) (hs : ∀ u v, B u v = B v u)
    (ha : ∀ u v w, B (u + v) w = B u w + B v w)
    (hm : ∀ (c : ℝ) u w, B (c • u) w = c • B u w) : Orb →ₗ[ℝ] Orb →ₗ[ℝ] W :=
  LinearMap.mk₂ ℝ B ha hm (fun u v w => by rw [hs, ha, hs v, hs w]) (fun c u v => by rw [hs, hm, hs])

def mul : Orb →ₗ[ℝ] Orb →ₗ[ℝ] Orb := mkSym (fun u v => .mk (fun x => u.f x * v.f x) (by fun_prop))
  (fun u v => by ext; simp [mul_comm]) (fun u v w => by ext; simp [add_mul]) (fun c u w => by ext; /-> x✝ : Space  ⊢ (Orb.mk (fun x => (c • u).f x * w.f x) ⋯).f x✝ = (c • Orb.mk (fun x => u.f x * w.f x) ⋯).f x✝ -/ simp [mul_assoc])
@[simp] theorem mul_f (u v : Orb) : (mul u v).f = fun x => u.f x * v.f x := rfl
theorem mul_comm' (u v) : mul u v = mul v u := by ext; /-> x✝ : Space  ⊢ ((mul u) v).f x✝ = ((mul v) u).f x✝ -/ simp [mul_comm]
theorem mul_assoc' (u v w) : mul (mul u v) w = mul u (mul v w) := by ext; /-> x✝ : Space  ⊢ ((mul ((mul u) v)) w).f x✝ = ((mul u) ((mul v) w)).f x✝ -/ simp [mul_assoc]

def ip : BF := mkSym (fun u v => ∫ x, u.f x * v.f x) (fun u v => by simp only [mul_comm])
  (fun u v w => by simp only [Orb.add_f, add_mul]; /-> ⊢ ∫ (x : Space), u.f x * w.f x + v.f x * w.f x = (∫ (x : Space), u.f x * w.f x) + ∫ (x : Space), v.f x * w.f x -/ exact integral_add (by fun_prop) (by fun_prop))
  (fun c u w => by simp [mul_assoc, integral_const_mul])
theorem ip_eq (u v : Orb) : ip u v = ∫ x, u.f x * v.f x := rfl
theorem ip_comm (u v) : ip u v = ip v u := by simp only [ip_eq, mul_comm]
theorem ip_nonneg (u) : 0 ≤ ip u u := integral_nonneg fun _ => mul_self_nonneg _
theorem ip_mul (g u v) : ip (mul g u) v = ip u (mul g v) := by
  simp only [ip_eq, mul_f]; congr 1; ext; /-> x✝ : Space  ⊢ g.f x✝ * u.f x✝ * v.f x✝ = u.f x✝ * (g.f x✝ * v.f x✝) -/ ring

def kin : BF := mkSym (fun u v => form₁ (fun _ => 0) u.f v.f) (fun u v => form₁_comm ..)
  (fun u v w => form₁_add (Weight.const 0) u.trial v.trial w.trial) (fun c _ _ => form₁_const_mul c)
theorem kin_eq (u v : Orb) : kin u v = form₁ (fun _ => 0) u.f v.f := rfl
theorem kin_comm (u v) : kin u v = kin v u := form₁_comm ..
theorem kin_self (u : Orb) : kin u u = (∫ x, gradSq u.f x) / 2 := by
  rw [kin_eq, form₁_self (by fun_prop) u.trial]; /-> ⊢ (∫ (x : Space), gradSq u.f x) / 2 + ∫ (x : Space), 0 * u.f x ^ 2 = (∫ (x : Space), gradSq u.f x) / 2 -/ simp
theorem kin_nonneg (u) : 0 ≤ kin u u := by
  rw [kin_self]; unfold gradSq; /-> ⊢ 0 ≤ (∫ (x : Space), ∑ k, pd (unit k) u.f x ^ 2) / 2 -/ positivity

def rep (f g : Space → ℝ) : ℝ := ∫ x, ∫ y, f x * g y / ‖x - y‖
theorem rep_lin (u v w : Orb) (a b : ℝ) : rep (a • u + b • v).f w.f = a * rep u.f w.f + b * rep v.f w.f := by
  have := repulsion_sum_sum (ρ := ![u.f, v.f]) (σ := fun _ : Fin 1 => w.f) univ univ ![a, b] (fun _ => 1)
    (by intro i _; fin_cases i; exacts [u.rapid, v.rapid]) (fun _ _ => w.rapid)
  --> this : ∫ (x : Space) (y : Space), ((∑ i, ![a, b] i * ![u.f, v.f] i x) * ∑ j, 1 * w.f y) / ‖x - y‖ = ∑ i, ![a, b] i * ∑ j, 1 * ∫ (x : Space) (y : Space), ![u.f, v.f] i x * w.f y / ‖x - y‖
  simpa [rep] using this

abbrev Par := ℕ → ℝ
def gs (P : Par) (x : Space) : ℝ :=
  exp (-P 0 * (x 0 ^ 2 + x 1 ^ 2 + x 2 ^ 2) + 2 * (P 1 * x 0 + P 2 * x 1 + P 3 * x 2) + P 4)
theorem gs_pos (P x) : 0 < gs P x := exp_pos _
theorem gs_add (P Q x) : gs (P + Q) x = gs P x * gs Q x := by
  simp only [gs, ← exp_add, Pi.add_apply]; congr 1; /-> ⊢ -(P 0 + Q 0) * (x.ofLp 0 ^ 2 + x.ofLp 1 ^ 2 + x.ofLp 2 ^ 2) + 2 * ((P 1 + Q 1) * x.ofLp 0 + (P 2 + Q 2) * x.ofLp 1 + (P 3 + Q 3) * x.ofLp 2) + (P 4 + Q 4) = -P 0 * (x.ofLp 0 ^ 2 + x.ofLp 1 ^ 2 + x.ofLp 2 ^ 2) + 2 * (P 1 * x.ofLp 0 + P 2 * x.ofLp 1 + P 3 * x.ofLp 2) + P 4 + (-Q 0 * (x.ofLp 0 ^ 2 + x.ofLp 1 ^ 2 + x.ofLp 2 ^ 2) + 2 * (Q 1 * x.ofLp 0 + Q 2 * x.ofLp 1 + Q 3 * x.ofLp 2) + Q 4) -/ ring
theorem nsq (x : Space) : ‖x‖ ^ 2 = x 0 ^ 2 + x 1 ^ 2 + x 2 ^ 2 := by
  simp [EuclideanSpace.norm_sq_eq, Fin.sum_univ_three]
def cen (P : Par) : Space := !₂[P 1 / P 0, P 2 / P 0, P 3 / P 0]
def peak (P : Par) : ℝ := exp ((P 1 * P 1 + P 2 * P 2 + P 3 * P 3) / P 0 + P 4)
theorem gs_eq {P : Par} (h : 0 < P 0) : gs P = fun x => peak P * exp (-P 0 * ‖x - cen P‖ ^ 2) := by
  ext x
  --> x : Space  ⊢ gs P x = peak P * rexp (-P 0 * ‖x - cen P‖ ^ 2)
  simp only [gs, peak, ← exp_add, nsq, cen]; congr 1; simp; field_simp; /-> ⊢ P 0 * (-(P 0 * (x.ofLp 0 ^ 2 + x.ofLp 1 ^ 2 + x.ofLp 2 ^ 2)) + 2 * (x.ofLp 0 * P 1 + x.ofLp 1 * P 2 + x.ofLp 2 * P 3) + P 4) = P 1 ^ 2 + P 2 ^ 2 + P 3 ^ 2 + P 0 * P 4 + -((P 0 * x.ofLp 0 - P 1) ^ 2 + (P 0 * x.ofLp 1 - P 2) ^ 2 + (P 0 * x.ofLp 2 - P 3) ^ 2) -/ ring
theorem gs_trial {P : Par} (h : 0 < P 0) : Trial (gs P) := by
  rw [gs_eq h]; /-> ⊢ Trial fun x => peak P * rexp (-P 0 * ‖x - cen P‖ ^ 2) -/ fun_prop (disch := positivity)
def G (P : Par) : Orb := if h : 0 < P 0 then .mk (gs P) (gs_trial h) else 0
theorem G_f {P : Par} (h : 0 < P 0) : (G P).f = gs P := by simp [G, h]
theorem mul_G {P Q : Par} (h : 0 < P 0) (k : 0 < Q 0) : mul (G P) (G Q) = G (P + Q) := by
  ext; /-> x✝ : Space  ⊢ ((mul (G P)) (G Q)).f x✝ = (G (P + Q)).f x✝ -/ simp [G_f h, G_f k, G_f (P := P + Q) (add_pos h k), gs_add]
def giP (P : Par) : ℝ := Numerics.gi (P 0) (P 1) (P 2) (P 3) (P 4)
theorem giP_eq {P : Par} (h : 0 < P 0) : giP P = peak P * √(π / P 0) ^ 3 := by
  have := pi_pos
  --> this : 0 < π
  rw [pow_succ, sq_sqrt (by positivity), sqrt_div pi_pos.le]
  --> ⊢ giP P = peak P * (π / P 0 * (√π / √(P 0)))
  simp only [giP, Numerics.gi, Numerics.pi32, peak]; /-> ⊢ rexp ((P 1 * P 1 + P 2 * P 2 + P 3 * P 3) / P 0 + P 4) * (π * √π) / (P 0 * √(P 0)) = rexp ((P 1 * P 1 + P 2 * P 2 + P 3 * P 3) / P 0 + P 4) * (π / P 0 * (√π / √(P 0))) -/ field_simp
theorem giP_pos {P : Par} (h : 0 < P 0) : 0 < giP P := by
  rw [giP_eq h, peak]; /-> ⊢ 0 < rexp ((P 1 * P 1 + P 2 * P 2 + P 3 * P 3) / P 0 + P 4) * √(π / P 0) ^ 3 -/ positivity
theorem hg0 (p : ℝ) (c x : Space) : hermiteGauss p 0 (c - x) = exp (-p * ‖x - c‖ ^ 2) := by
  rw [hermiteGauss_zero, norm_sub_rev]
theorem integral_gs {P : Par} (h : 0 < P 0) : ∫ x, gs P x = giP P := by
  have := hermiteGauss_gaussian (l := 0) (P := cen P) (C := 0) h le_rfl
  --> this : ∫ (x : Space), rexp (-0 * ‖x - 0‖ ^ 2) * hermiteGauss (P 0) 0 (cen P - x) = √(π / (P 0 + 0)) ^ 3 * hermiteGauss (P 0 * 0 / (P 0 + 0)) 0 (cen P - 0)
  simp only [hg0] at this
  --> this : ∫ (x : Space), rexp (-0 * ‖x - 0‖ ^ 2) * rexp (-P 0 * ‖x - cen P‖ ^ 2) = √(π / (P 0 + 0)) ^ 3 * rexp (-(P 0 * 0 / (P 0 + 0)) * ‖0 - cen P‖ ^ 2)
  rw [giP_eq h, gs_eq h, integral_const_mul]; congr 1; /-> ⊢ ∫ (a : Space), rexp (-P 0 * ‖a - cen P‖ ^ 2) = √(π / P 0) ^ 3 -/ simpa using this
theorem ip_G {P Q : Par} (h : 0 < P 0) (k : 0 < Q 0) : ip (G P) (G Q) = giP (P + Q) := by
  simp only [ip_eq, G_f h, G_f k, ← gs_add]; /-> ⊢ ∫ (x : Space), gs (P + Q) x = giP (P + Q) -/ exact integral_gs (add_pos h k)
theorem ip_G3 {P Q R : Par} (h : 0 < P 0) (k : 0 < Q 0) (l : 0 < R 0) :
    ip (mul (G P) (G Q)) (G R) = giP (P + Q + R) := by rw [mul_G h k, ip_G (P := P + Q) (add_pos h k) l]
theorem ip_G4 {P Q R S : Par} (h : 0 < P 0) (k : 0 < Q 0) (l : 0 < R 0) (m : 0 < S 0) :
    ip (mul (G P) (G R)) (mul (G Q) (G S)) = giP (P + Q + (R + S)) := by
  rw [mul_G k m, ip_G3 (R := Q + S) h l (add_pos k m)]; congr 1; /-> ⊢ P + R + (Q + S) = P + Q + (R + S) -/ ring

theorem sft_eq {w : ℝ} (hw : 0 < w) {r : ℝ} (hr : 0 ≤ r) : Numerics.sft w (r ^ 2) = softCoulomb (1 / √w) r := by
  unfold Numerics.sft; dsimp only; split_ifs with h
  --> h : 1234e-12 < r ^ 2 / w  ⊢ Numerics.erf √(r ^ 2 / w) / √(r ^ 2) = softCoulomb (1 / √w) r
  · have : r ≠ 0 := by rintro rfl; /-> hr : 0 ≤ 0;  h : 1234e-12 < 0 ^ 2 / w  ⊢ False -/ norm_num at h
    rw [softCoulomb_eq_erf _ this, sqrt_div (sq_nonneg _), sqrt_sq hr]; congr 2; /-> ⊢ r / √w = 1 / √w * r -/ ring
  --> h : ¬1234e-12 < r ^ 2 / w  ⊢ 2 / (√w * √π) * Numerics.boys 0 (r ^ 2 / w) = softCoulomb (1 / √w) r
  · rw [softCoulomb_eq_boys, div_pow, sq_sqrt hw.le]; congr 1; ring; congr 1; /-> ⊢ r ^ 2 / w = 1 ^ 2 / w * r ^ 2 -/ ring
theorem sft_boys {w : ℝ} (hw : 0 < w) (X : Space) :
    Numerics.sft w (‖X‖ ^ 2) = 2 / (√w * √π) * hermiteCoulomb 0 (1 / w) 0 X := by
  rw [sft_eq hw (norm_nonneg _), softCoulomb_eq_boys, div_pow, sq_sqrt hw.le,
    show (0 : Fin 3 → ℕ) = ![0, 0, 0] by decide, hermiteCoulomb_zero, nsq]
  --> ⊢ 2 * (1 / √w) / √π * Numerics.boys 0 (1 ^ 2 / w * (X.ofLp 0 ^ 2 + X.ofLp 1 ^ 2 + X.ofLp 2 ^ 2)) = 2 / (√w * √π) * ((-2 * (1 / w)) ^ 0 * Numerics.boys 0 (1 / w * (X.ofLp 0 ^ 2 + X.ofLp 1 ^ 2 + X.ofLp 2 ^ 2)))
  simp only [one_pow]; /-> ⊢ 2 * (1 / √w) / √π * … = 2 / (√w * √π) * ((-2 * (1 / w)) ^ 0 * Numerics.boys 0 (1 / w * (X.ofLp 0 ^ 2 + X.ofLp 1 ^ 2 + X.ofLp 2 ^ 2))) -/ ring
theorem rep_gs {P Q : Par} (h : 0 < P 0) (k : 0 < Q 0) :
    rep (gs P) (gs Q) = giP P * giP Q * Numerics.sft (1 / P 0 + 1 / Q 0) (‖cen P - cen Q‖ ^ 2) := by
  have := hermiteGauss_repulsion (l := 0) (m := 0) (P := cen P) (Q := cen Q) h k
  --> this : ∫ (x : Space) (y : Space), hermiteGauss (P 0) 0 (cen P - x) * hermiteGauss (Q 0) 0 (cen Q - y) / ‖x - y‖ = 2 * π ^ 2 * √(π / (P 0 + Q 0)) / (P 0 * Q 0) * ((-1) ^ (0 0 + 0 1 + 0 2) * hermiteCoulomb 0 (P 0 * Q 0 / (P 0 + Q 0)) (0 + 0) (cen P - cen Q))
  simp only [hg0] at this
  --> this : ∫ (x : Space) (y : Space), rexp (-P 0 * ‖x - cen P‖ ^ 2) * rexp (-Q 0 * ‖y - cen Q‖ ^ 2) / ‖x - y‖ = …
  have e (a b c d r : ℝ) : a * b * (c * d) / r = a * c * (b * d / r) := by ring
  have w : 1 / P 0 + 1 / Q 0 = (P 0 + Q 0) / (P 0 * Q 0) := by field_simp; /-> ⊢ Q 0 + P 0 = P 0 + Q 0 -/ ring
  simp only [rep, gs_eq h, gs_eq k, e, integral_const_mul, this]
  --> ⊢ peak P * peak Q * (2 * π ^ 2 * √(π / (P 0 + Q 0)) / (P 0 * Q 0) * ((-1) ^ (0 0 + 0 1 + 0 2) * hermiteCoulomb 0 (P 0 * Q 0 / (P 0 + Q 0)) (0 + 0) (cen P - cen Q))) = …
  have := pi_pos
  --> this : 0 < π
  rw [sft_boys (by positivity), giP_eq h, giP_eq k, w, one_div_div, pow_succ (√_), pow_succ (√(π / Q 0)),
    sq_sqrt (by positivity), sq_sqrt (by positivity)]
  --> ⊢ … = peak P * (π / P 0 * √(π / P 0)) * (peak Q * (π / Q 0 * √(π / Q 0))) * (2 / (√((P 0 + Q 0) / (P 0 * Q 0)) * √π) * hermiteCoulomb 0 (P 0 * Q 0 / (P 0 + Q 0)) 0 (cen P - cen Q))
  simp only [sqrt_div pi_pos.le, sqrt_div (add_pos h k).le, sqrt_mul h.le, add_zero, Pi.zero_apply, pow_zero]
  --> ⊢ peak P * peak Q * (2 * π ^ 2 * (√π / √(P 0 + Q 0)) / (P 0 * Q 0) * (1 * …)) = peak P * (π / P 0 * (√π / √(P 0))) * (peak Q * (π / Q 0 * (√π / √(Q 0)))) * (2 / (√(P 0 + Q 0) / (√(P 0) * √(Q 0)) * √π) * hermiteCoulomb 0 (P 0 * Q 0 / (P 0 + Q 0)) 0 (cen P - cen Q))
  field_simp
theorem nuc_gs {P : Par} (h : 0 < P 0) (C : Space) :
    ∫ x, 1 / ‖x - C‖ * gs P x = giP P * Numerics.sft (1 / P 0) (‖cen P - C‖ ^ 2) := by
  have := hermiteGauss_coulomb (l := 0) (P := cen P) (C := C) h
  --> this : ∫ (x : Space), 1 / ‖x - C‖ * hermiteGauss (P 0) 0 (cen P - x) = 2 * π / P 0 * hermiteCoulomb 0 (P 0) 0 (cen P - C)
  simp only [hg0] at this
  --> this : ∫ (x : Space), 1 / ‖x - C‖ * rexp (-P 0 * ‖x - cen P‖ ^ 2) = …
  simp only [gs_eq h, mul_left_comm _ (peak P), integral_const_mul, this]
  --> ⊢ peak P * (2 * π / P 0 * hermiteCoulomb 0 (P 0) 0 (cen P - C)) = …
  have := pi_pos
  --> this : 0 < π
  rw [sft_boys (by positivity), giP_eq h, one_div_one_div, pow_succ (√_), sq_sqrt (by positivity)]
  --> ⊢ … = peak P * (π / P 0 * √(π / P 0)) * (2 / (√(1 / P 0) * √π) * hermiteCoulomb 0 (P 0) 0 (cen P - C))
  simp only [sqrt_div pi_pos.le, one_div, sqrt_inv]
  --> ⊢ … = peak P * (π / P 0 * (√π / √(P 0))) * (2 / ((√(P 0))⁻¹ * √π) * …)
  field_simp

theorem ov00 (a A b B : ℝ) : Numerics.qm_overlap a A 0 b B 0 = exp (-(a * b / (a + b)) * (A - B) ^ 2) * √(π / (a + b)) := by
  simp [Numerics.qm_overlap, Numerics.qm_product, Numerics.qm_expansion]
theorem sl00 {a b : ℝ} (h : 0 < a + b) (A B : ℝ) : Numerics.qm_slopes a A 0 b B 0 =
    Numerics.qm_overlap a A 0 b B 0 * (2 * (a * b / (a + b)) * (1 - 2 * (a * b / (a + b)) * (A - B) ^ 2)) := by
  simp [Numerics.qm_slopes, Numerics.qm_overlap, Numerics.qm_product, Numerics.qm_expansion]
  --> ⊢ 2 * a * (2 * b * (rexp (-(a * b / (a + b) * (A - B) ^ 2)) * (b * (B - A) / (a + b) * (a * (A - B) / (a + b)) + (a + b)⁻¹ * 2⁻¹) * √(π / (a + b)))) = rexp (-(a * b / (a + b) * (A - B) ^ 2)) * √(π / (a + b)) * …
  field_simp; /-> ⊢ a * b * (2 * a * b * (A - B) * (B - A) + (a + b)) = a * b * (a + b - 2 * a * b * (A - B) ^ 2) -/ ring
theorem kin_G {P Q : Par} (h : 0 < P 0) (k : 0 < Q 0) : kin (G P) (G Q) =
    giP (P + Q) * (P 0 * Q 0 / (P 0 + Q 0)) * (3 - 2 * (P 0 * Q 0 / (P 0 + Q 0)) * ‖cen P - cen Q‖ ^ 2) := by
  have e {P : Par} (h : 0 < P 0) : G P = peak P • Orb.mk (gto (P 0) (cen P) 0) (by fun_prop (disch := assumption)) := by
    ext; /-> x✝ : Space  ⊢ (G P).f x✝ = (peak P • Orb.mk (gto (P 0) (cen P) 0) ⋯).f x✝ -/ simp [G_f h, gs_eq h, gto]
  rw [← ip_G h k, e h, e k]
  --> ⊢ (kin (peak P • Orb.mk (gto (P 0) (cen P) 0) ⋯)) (peak Q • Orb.mk (gto (Q 0) (cen Q) 0) ⋯) = (ip (peak P • Orb.mk (gto (P 0) (cen P) 0) ⋯)) (peak Q • Orb.mk (gto (Q 0) (cen Q) 0) ⋯) * (P 0 * Q 0 / (P 0 + Q 0)) * …
  simp only [map_smul, LinearMap.smul_apply, kin_eq, ip_eq, Orb.mk_f, smul_eq_mul]
  --> ⊢ peak Q * (peak P * form₁ (fun x => 0) (gto (P 0) (cen P) 0) (gto (Q 0) (cen Q) 0)) = peak Q * (peak P * ∫ (x : Space), gto (P 0) (cen P) 0 x * gto (Q 0) (cen Q) 0 x) * (P 0 * Q 0 / (P 0 + Q 0)) * …
  rw [form₁_eq (by fun_prop) (by fun_prop (disch := assumption)) (by fun_prop (disch := assumption))]
  --> ⊢ peak Q * (peak P * (∑ k, (∫ (x : Space), pd (unit k) (gto (P 0) (cen P) 0) x * pd (unit k) (gto (Q 0) (cen Q) 0) x) / 2 + ∫ (x : Space), 0 * (gto (P 0) (cen P) 0 x * gto (Q 0) (cen Q) 0 x))) = …
  simp only [gto_slopes (add_pos h k), gto_overlap (add_pos h k), nsq, Pi.zero_apply, sl00 (add_pos h k)]
  simp [Fin.sum_univ_three, Fin.prod_univ_three]; ring

def rad (a : ℝ) (c : Space) : Par := fun d => if d = 0 then a else if d = 1 then a * c 0 else if d = 2 then a * c 1
  else if d = 3 then a * c 2 else -a * (c 0 ^ 2 + c 1 ^ 2 + c 2 ^ 2)
theorem gs_rad (a c x) : gs (rad a c) x = exp (-a * ‖x - c‖ ^ 2) := by
  simp [gs, rad, nsq]; /-> ⊢ -(a * (x.ofLp 0 ^ 2 + x.ofLp 1 ^ 2 + x.ofLp 2 ^ 2)) + 2 * (a * c.ofLp 0 * x.ofLp 0 + a * c.ofLp 1 * x.ofLp 1 + a * c.ofLp 2 * x.ofLp 2) + -(a * (c.ofLp 0 ^ 2 + c.ofLp 1 ^ 2 + c.ofLp 2 ^ 2)) = -(a * ((x.ofLp 0 - c.ofLp 0) ^ 2 + (x.ofLp 1 - c.ofLp 1) ^ 2 + (x.ofLp 2 - c.ofLp 2) ^ 2)) -/ ring
def RN (a : ℕ) : Space := !₂[Numerics.NX a 0, Numerics.NX a 1, Numerics.NX a 2]
theorem nuclei_eq : nuclei = nucleiOf 10 Numerics.NZ Numerics.NX := rfl
theorem NZ_pos (a) : 0 < Numerics.NZ a := by unfold Numerics.NZ; split_ifs <;> norm_num

/-! Finite sums. -/
theorem sc {M} [AddCommMonoid M] {n : ℕ} {f g : ℕ → M} (h : ∀ i < n, f i = g i) : ∑ i ∈ range n, f i = ∑ i ∈ range n, g i :=
  sum_congr rfl fun i hi => h i (mem_range.1 hi)
theorem sle {n : ℕ} {f g : ℕ → ℝ} (h : ∀ i < n, f i ≤ g i) : ∑ i ∈ range n, f i ≤ ∑ i ∈ range n, g i :=
  sum_le_sum fun i hi => h i (mem_range.1 hi)
theorem snn {n : ℕ} {f : ℕ → ℝ} (h : ∀ i < n, 0 ≤ f i) : 0 ≤ ∑ i ∈ range n, f i :=
  sum_nonneg fun i hi => h i (mem_range.1 hi)
theorem dl_eq (i j) : Numerics.dl i j = if i = j then 1 else 0 := rfl
theorem sum_tri (n : ℕ) (f : ℕ → ℕ → ℝ) :
    ∑ i ∈ range n, ∑ j ∈ range n, f i j = ∑ i ∈ range n, (f i i + ∑ j ∈ range i, (f i j + f j i)) := by
  induction n with
  | zero => simp
  | succ n ih => rw [sum_range_succ (fun i => f i i + _), ← ih]; simp only [sum_range_succ, sum_add_distrib]; ring
theorem sum_sym (n : ℕ) (f : ℕ → ℕ → ℝ) (h : ∀ i j, f i j = f j i) :
    ∑ i ∈ range n, ∑ j ∈ range n, f i j = ∑ i ∈ range n, (f i i + 2 * ∑ j ∈ range i, f i j) := by
  rw [sum_tri]; refine sc fun i _ => ?_; simp only [h _ i, sum_add_distrib]; ring
theorem sum_blocks {M} [AddCommMonoid M] (st len : ℕ → ℕ) (n : ℕ) (h0 : st 0 = 0) (h : ∀ c < n, st (c + 1) = st c + len c) (f : ℕ → M) :
    ∑ k ∈ range (st n), f k = ∑ c ∈ range n, ∑ j ∈ range (len c), f (st c + j) := by
  induction n with
  | zero => simp [h0]
  | succ n ih => rw [sum_range_succ, h n (by omega), sum_range_add, ih fun c hc => h c (by omega)]
/-- A symmetric table that is computed only below its diagonal. -/
theorem symtab {n : ℕ} {f g : ℕ → ℕ → ℝ} (hs : ∀ i j, g i j = g j i) (h : ∀ i < n, ∀ j < n, j ≤ i → f i j = g i j)
    {i j} (hi : i < n) (hj : j < n) : f (max i j) (min i j) = g i j := by
  rcases le_total i j with k | k
  · rw [max_eq_right k, min_eq_left k, h j hj i hi k, hs]
  · rw [max_eq_left k, min_eq_right k, h i hi j hj k]

section
variable {V W : Type*} [AddCommGroup V] [Module ℝ V] [AddCommGroup W] [Module ℝ W]
/-- A linear combination. -/
def lc (n : ℕ) (c : ℕ → ℝ) (u : ℕ → V) : V := ∑ i ∈ range n, c i • u i
theorem map_lc (L : V →ₗ[ℝ] W) (n c u) : L (lc n c u) = lc n c fun i => L (u i) := by simp [lc]
theorem lcR (L : V →ₗ[ℝ] ℝ) (n c u) : L (lc n c u) = ∑ i ∈ range n, c i * L (u i) := by simp [lc]
theorem lcL (B : V →ₗ[ℝ] W →ₗ[ℝ] ℝ) (n c u w) : B (lc n c u) w = ∑ i ∈ range n, c i * B (u i) w := by simp [lc]
theorem toR {L : V →ₗ[ℝ] ℝ} {n c u} {t : ℕ → ℝ} (h : ∀ i < n, t i = L (u i)) :
    ∑ i ∈ range n, c i * t i = L (lc n c u) := by rw [lcR]; /-> ⊢ ∑ i ∈ range n, c i * t i = ∑ i ∈ range n, c i * L (u i) -/ exact sc fun i hi => by rw [h i hi]
theorem toL {B : V →ₗ[ℝ] W →ₗ[ℝ] ℝ} {n c u w} {t : ℕ → ℝ} (h : ∀ i < n, t i = B (u i) w) :
    ∑ i ∈ range n, c i * t i = B (lc n c u) w := by rw [lcL]; /-> ⊢ ∑ i ∈ range n, c i * t i = ∑ i ∈ range n, c i * (B (u i)) w -/ exact sc fun i hi => by rw [h i hi]
theorem lc_lc (n m c) (d : ℕ → ℕ → ℝ) (u : ℕ → V) :
    lc n c (fun i => lc m (d i) u) = lc m (fun j => ∑ i ∈ range n, c i * d i j) u := by
  simp only [lc, smul_sum, sum_smul, smul_smul]; exact sum_comm
theorem lc_congr {n c d} {u v : ℕ → V} (h : ∀ i < n, c i = d i) (k : ∀ i < n, u i = v i) : lc n c u = lc n d v :=
  sc fun i hi => by rw [h i hi, k i hi]
theorem lc_scatter {n m : ℕ} (c : ℕ → ℝ) {e : ℕ → ℕ} (u : ℕ → V) (h : ∀ i < n, e i < m) :
    lc m (fun p => ∑ i ∈ range n, if e i = p then c i else 0) u = lc n c fun i => u (e i) := by
  simp only [lc, sum_smul]; rw [sum_comm]; /-> ⊢ ∑ y ∈ range n, ∑ x ∈ range m, (if e y = x then c y else 0) • u x = ∑ x ∈ range n, c x • u (e x) -/ exact sc fun i hi => by simp [h i hi]
theorem quad_lc (B : V →ₗ[ℝ] W →ₗ[ℝ] ℝ) (n c u w) :
    quad n (fun i j => B (u i) (w j)) c = B (lc n c u) (lc n c w) := by
  rw [lcL]; refine sc fun i _ => ?_; rw [lcR, mul_sum]; /-> i : ℕ;  x✝ : i < n  ⊢ ∑ j ∈ range n, c i * (fun i j => (B (u i)) (w j)) i j * c j = ∑ i_1 ∈ range n, c i * (c i_1 * (B (u i)) (w i_1)) -/ exact sc fun j _ => by ring
theorem quad_congr {n} {A B : ℕ → ℕ → ℝ} (h : ∀ i < n, ∀ j < n, A i j = B i j) (c) : quad n A c = quad n B c :=
  sc fun i hi => sc fun j hj => by rw [h i hi j hj]
theorem quad_dl (n c) (d : ℕ → ℝ) : quad n (fun i j => Numerics.dl i j * d i) c = ∑ i ∈ range n, d i * c i ^ 2 :=
  sc fun i hi => by simp [dl_eq, hi]; ring
/-- A Gram matrix below a diagonal one. -/
theorem gram_le {B : V →ₗ[ℝ] V →ₗ[ℝ] ℝ} {n u} {d : ℕ → ℝ} {A : ℕ → ℕ → ℝ}
    (h : Numerics.psd n fun i j => Numerics.dl i j * d i - A i j)
    (hA : ∀ i < n, ∀ j < n, A i j = B (u i) (u j)) (c) : B (lc n c u) (lc n c u) ≤ ∑ i ∈ range n, d i * c i ^ 2 := by
  have := quad_le h c
  --> this : quad n A c ≤ quad n (fun i j => Numerics.dl i j * d i) c
  rwa [quad_congr hA, quad_lc, quad_dl] at this
end
end PA
end
end

-- Module Car
section
/-! Operator inequalities for a state of 46 electrons. -/
noncomputable section
namespace PA
open QM Finset Real Fock
local notation "⟪" x ", " y "⟫" => inner ℝ x y

structure St where
  ψ : Config 46 → ℝ
  test : Test ψ
  pauli : Pauli 23 ψ
  norm : ∫ x, ψ x ^ 2 = 1
attribute [fun_prop] St.test
@[fun_prop] theorem St.rapid (S : St) : Rapid S.ψ := S.test.rapid
def St.Ψ (S : St) : Fock := embed 23 S.ψ
theorem St.one (S : St) : ⟪S.Ψ, S.Ψ⟫ = 1 := by
  rw [St.Ψ, inner_embed S.pauli S.rapid S.rapid, ← S.norm]; /-> ⊢ ∫ (x : Config 46), S.ψ x * S.ψ x = ∫ (x : Config 46), S.ψ x ^ 2 -/ simp only [sq]

def mkOp (F : (Space → ℝ) → Module.End ℝ Fock)
    (h : ∀ (u v : Orb) (a b : ℝ) Φ, F (a • u + b • v).f Φ = a • F u.f Φ + b • F v.f Φ) : Orb →ₗ[ℝ] Fock →ₗ[ℝ] Fock where
  toFun u := F u.f
  map_add' u v := LinearMap.ext fun Φ => by simpa using h u v 1 1 Φ
  map_smul' a u := LinearMap.ext fun Φ => by simpa using h u u a 0 Φ
def an (s : ℕ) := mkOp (destroy s) fun u v a b Φ => by
  --> ⊢ (destroy s (a • u + b • v).f) Φ = a • (destroy s u.f) Φ + b • (destroy s v.f) Φ
  simpa using destroy_sum s Φ (I := univ) (F := ![u.f, v.f]) (by intro i _; fin_cases i; exacts [u.rapid, v.rapid]) ![a, b]
def cr (s : ℕ) := mkOp (create s) fun u v a b Φ => by
  --> ⊢ (create s (a • u + b • v).f) Φ = a • (create s u.f) Φ + b • (create s v.f) Φ
  simpa using create_sum s Φ (I := univ) (F := ![u.f, v.f]) (by intro i _; fin_cases i; exacts [u.rapid, v.rapid]) ![a, b]
theorem an_eq (s f Φ) : an s f Φ = destroy s f.f Φ := rfl
theorem cr_eq (s f Φ) : cr s f Φ = create s f.f Φ := rfl
attribute [irreducible] an cr
theorem adj (s f Φ Φ') : ⟪cr s f Φ, Φ'⟫ = ⟪Φ, an s f Φ'⟫ := by rw [an_eq, cr_eq, inner_create]
theorem adj' (s f Φ Φ') : ⟪Φ', cr s f Φ⟫ = ⟪an s f Φ', Φ⟫ := by rw [real_inner_comm, adj, real_inner_comm]
theorem aa (s t f g Φ) : an s f (an t g Φ) = -an t g (an s f Φ) := by simp only [an_eq]; /-> ⊢ (destroy s f.f) ((destroy t g.f) Φ) = -(destroy t g.f) ((destroy s f.f) Φ) -/ exact destroy_destroy ..
theorem ac (s t f g Φ) : an s f (cr t g Φ) = (if s = t then ip f g else 0) • Φ - cr t g (an s f Φ) := by
  simp only [an_eq, cr_eq]; /-> ⊢ (destroy s f.f) ((create t g.f) Φ) = (if s = t then (ip f) g else 0) • Φ - (create t g.f) ((destroy s f.f) Φ) -/ exact destroy_create _ _ _ f.rapid g.rapid
theorem ca (s t f g Φ) : cr t g (an s f Φ) = (if s = t then ip g f else 0) • Φ - an s f (cr t g Φ) := by
  rw [ac, ip_comm]; /-> ⊢ ((cr t) g) (((an s) f) Φ) = (if s = t then (ip f) g else 0) • Φ - ((if s = t then (ip f) g else 0) • Φ - ((cr t) g) (((an s) f) Φ)) -/ abel
theorem aa0 (s f Φ) : an s f (an s f Φ) = 0 := by
  have : (2 : ℝ) • an s f (an s f Φ) = 0 := by rw [two_smul]; /-> ⊢ ((an s) f) (((an s) f) Φ) + ((an s) f) (((an s) f) Φ) = 0 -/ exact eq_neg_iff_add_eq_zero.1 (aa ..)
  exact (smul_eq_zero.1 this).resolve_left two_ne_zero
theorem icc (s t f g Φ Φ') : ⟪cr s f Φ, cr t g Φ'⟫ = (if s = t then ip f g else 0) * ⟪Φ, Φ'⟫ - ⟪an t g Φ, an s f Φ'⟫ := by
  rw [adj, ac, inner_sub_right, real_inner_smul_right, adj']
theorem inn (Φ : Fock) : 0 ≤ ⟪Φ, Φ⟫ := real_inner_self_nonneg
theorem an_le (s f Φ) : ⟪an s f Φ, an s f Φ⟫ ≤ ip f f * ⟪Φ, Φ⟫ := by
  have := icc s s f f Φ Φ; rw [if_pos rfl] at this; /-> this : ⟪((cr s) f) Φ, ((cr s) f) Φ⟫ = (ip f) f * ⟪Φ, Φ⟫ - ⟪((an s) f) Φ, ((an s) f) Φ⟫ -/ linarith [inn (cr s f Φ)]
theorem cr_le (s f Φ) : ⟪cr s f Φ, cr s f Φ⟫ ≤ ip f f * ⟪Φ, Φ⟫ := by
  have := icc s s f f Φ Φ; rw [if_pos rfl] at this; linarith [inn (an s f Φ)]
def IN : Fock →ₗ[ℝ] Fock →ₗ[ℝ] ℝ := innerₗ Fock
theorem IN_eq (a b) : IN a b = ⟪a, b⟫ := rfl

variable (S : St)
def St.γs (s : ℕ) : BF := IN.compl₁₂ ((an s).flip S.Ψ) ((an s).flip S.Ψ)
theorem γs_eq (s f g) : ⟪an s f S.Ψ, an s g S.Ψ⟫ = S.γs s f g := rfl
theorem γs_comm (s f g) : S.γs s f g = S.γs s g f := by rw [← γs_eq, ← γs_eq, real_inner_comm]
def St.γ : BF := S.γs 0 + S.γs 1
theorem γ_eq (f g) : S.γ f g = S.γs 0 f g + S.γs 1 f g := rfl
theorem γ_comm (f g) : S.γ f g = S.γ g f := by simp only [γ_eq, γs_comm S _ f]
theorem γs_le (s f) : S.γs s f f ≤ ip f f := by have := an_le s f S.Ψ; /-> this : ⟪((an s) f) S.Ψ, ((an s) f) S.Ψ⟫ ≤ (ip f) f * ⟪S.Ψ, S.Ψ⟫ -/ rwa [S.one, mul_one] at this
theorem γ_le (f) : S.γ f f ≤ 2 * ip f f := by rw [γ_eq]; /-> ⊢ ((S.γs 0) f) f + ((S.γs 1) f) f ≤ 2 * (ip f) f -/ linarith [γs_le S 0 f, γs_le S 1 f]
theorem sum2 {M} [AddCommMonoid M] (f : ℕ → M) : ∑ s ∈ range 2, f s = f 0 + f 1 := by simp [sum_range_succ]

def St.E (s : ℕ) (f g : Orb) : Fock := cr s f (an s g S.Ψ)
theorem commE (s t f p g q) : ⟪S.E s f p, S.E t g q⟫ = ⟪S.E s p f, S.E t q g⟫ +
    if s = t then ip f g * S.γs s p q - ip p q * S.γs s f g else 0 := by
  simp only [St.E, icc]
  --> ⊢ (if s = t then (ip f) g else 0) * ⟪((an s) p) S.Ψ, ((an t) q) S.Ψ⟫ - ⟪((an t) g) (((an s) p) S.Ψ), ((an s) f) (((an t) q) S.Ψ)⟫ = (if s = t then (ip p) q else 0) * ⟪((an s) f) S.Ψ, ((an t) g) S.Ψ⟫ - ⟪((an t) q) (((an s) f) S.Ψ), ((an s) p) (((an t) g) S.Ψ)⟫ + …
  rw [aa t s g p, aa s t f q, inner_neg_neg, real_inner_comm (an t q (an s f S.Ψ))]
  --> ⊢ … - … = (if s = t then (ip p) q else 0) * ⟪((an s) f) S.Ψ, ((an t) g) S.Ψ⟫ - ⟪((an t) q) (((an s) f) S.Ψ), ((an s) p) (((an t) g) S.Ψ)⟫ + …
  split_ifs with h
  --> h : s = t
  --> ⊢ (ip f) g * ⟪((an s) p) S.Ψ, ((an t) q) S.Ψ⟫ - … = (ip p) q * ⟪((an s) f) S.Ψ, ((an t) g) S.Ψ⟫ - … + ((ip f) g * ((S.γs s) p) q - (ip p) q * ((S.γs s) f) g)
  · subst h; simp only [γs_eq]; /-> ⊢ (ip f) g * ((S.γs s) p) q - ⟪((an s) q) (((an s) f) S.Ψ), ((an s) p) (((an s) g) S.Ψ)⟫ = (ip p) q * ((S.γs s) f) g - ⟪((an s) q) (((an s) f) S.Ψ), ((an s) p) (((an s) g) S.Ψ)⟫ + … -/ ring
  --> h : ¬s = t  ⊢ 0 * ⟪((an s) p) S.Ψ, ((an t) q) S.Ψ⟫ - … = 0 * ⟪((an s) f) S.Ψ, ((an t) g) S.Ψ⟫ - … + 0
  · ring
/-- The bound for an excitation's return, summed over spin. -/
def mb (B : Orb → Orb → ℝ) (θ : ℝ) (p f : Orb) : ℝ := (1 - θ) * ip p p * B f f - θ * ip f f * B p p + 2 * θ * ip p f * B p f
theorem mode_le {θ : ℝ} (h0 : 0 ≤ θ) (h1 : θ ≤ 1) (p f) :
    ⟪S.E 0 p f, S.E 0 p f⟫ + ⟪S.E 1 p f, S.E 1 p f⟫ ≤ mb (S.γ · ·) θ p f + 2 * θ * (ip f f * ip p p - ip p f ^ 2) := by
  have a (s) : ⟪S.E s p f, S.E s p f⟫ ≤ ip p p * S.γs s f f := cr_le ..
  have b (s) : ⟪S.E s p f, S.E s p f⟫ ≤ ip f f * (ip p p - S.γs s p p) + 2 * ip p f * S.γs s p f - ip p f ^ 2 := by
    have := an_le s f (cr s p S.Ψ)
    --> this : ⟪((an s) f) (((cr s) p) S.Ψ), ((an s) f) (((cr s) p) S.Ψ)⟫ ≤ (ip f) f * ⟪((cr s) p) S.Ψ, ((cr s) p) S.Ψ⟫
    rw [icc, ac, real_inner_sub_sub_self] at this
    --> this : ⟪(if s = s then (ip f) p else 0) • S.Ψ, (if s = s then (ip f) p else 0) • S.Ψ⟫ - 2 * ⟪(if s = s then (ip f) p else 0) • S.Ψ, ((cr s) p) (((an s) f) S.Ψ)⟫ + ⟪((cr s) p) (((an s) f) S.Ψ), ((cr s) p) (((an s) f) S.Ψ)⟫ ≤ (ip f) f * ((if s = s then (ip p) p else 0) * ⟪S.Ψ, S.Ψ⟫ - ⟪((an s) p) S.Ψ, ((an s) p) S.Ψ⟫)
    simp only [if_true, real_inner_smul_left, real_inner_smul_right, S.one, adj' s p _ S.Ψ, γs_eq, ip_comm f p] at this
    --> this : (ip p) f * ((ip p) f * 1) - 2 * ((ip p) f * ((S.γs s) p) f) + … ≤ (ip f) f * ((ip p) p * 1 - ((S.γs s) p) p)
    unfold St.E; /-> ⊢ ⟪((cr s) p) (((an s) f) S.Ψ), ((cr s) p) (((an s) f) S.Ψ)⟫ ≤ … -/ linarith
  have c (s) := add_le_add (mul_le_mul_of_nonneg_left (a s) (sub_nonneg.2 h1)) (mul_le_mul_of_nonneg_left (b s) h0)
  --> c : ∀ (s : ℕ), (1 - θ) * ⟪S.E s p f, S.E s p f⟫ + θ * ⟪S.E s p f, S.E s p f⟫ ≤ (1 - θ) * ((ip p) p * ((S.γs s) f) f) + θ * ((ip f) f * ((ip p) p - ((S.γs s) p) p) + 2 * (ip p) f * ((S.γs s) p) f - (ip p) f ^ 2)
  simp only [mb, γ_eq]; /-> ⊢ … ≤ (1 - θ) * (ip p) p * (((S.γs 0) f) f + ((S.γs 1) f) f) - θ * (ip f) f * (((S.γs 0) p) p + ((S.γs 1) p) p) + 2 * θ * (ip p) f * (((S.γs 0) p) f + ((S.γs 1) p) f) + … -/ linarith [c 0, c 1]

theorem block_inner {n : ℕ} {A B C : ℕ → ℕ → ℝ}
    (h : Numerics.psd (n + n) fun i j => if i < n then (if j < n then A i j else B i (j - n))
      else (if j < n then 0 else C (i - n) (j - n))) (x y : ℕ → Fock) :
    0 ≤ ∑ i ∈ range n, ∑ j ∈ range n, (A i j * ⟪x i, x j⟫ + B i j * ⟪x i, y j⟫ + C i j * ⟪y i, y j⟫) := by
  refine (sum_inner_nonneg h fun i => if i < n then x i else y (i - n)).trans_eq ?_
  --> ⊢ ∑ i ∈ range (n + n), ∑ j ∈ range (n + n), (if i < n then if j < n then A i j else B i (j - n) else if j < n then 0 else C (i - n) (j - n)) * ⟪if i < n then x i else y (i - n), if j < n then x j else y (j - n)⟫ = …
  simp only [sum_range_add, ← sum_add_distrib]
  exact sc fun i hi => sc fun j hj => by simp [hi, hj]

def St.K (f p : Orb) : Fock := (S.E 0 f p + S.E 1 f p) - (S.E 0 p f + S.E 1 p f)
theorem rpa {n : ℕ} {Y W : ℕ → ℕ → ℝ} {θ : ℕ → ℝ} (f p : ℕ → Orb) (hW : ∀ i j, W i j = W j i)
    (h : Numerics.psd (n + n) fun i j => if i < n then (if j < n then Y i j - W i j else 2 * W i (j - n))
      else (if j < n then 0 else Numerics.dl (i - n) (j - n) - Y (i - n) (j - n) - W (i - n) (j - n)))
    (hθ : ∀ i < n, 0 ≤ θ i ∧ θ i ≤ 1) :
    ∑ i ∈ range n, ∑ j ∈ range n, W i j * ⟪S.K (f i) (p i), S.K (f j) (p j)⟫ ≤
      ∑ i ∈ range n, ∑ j ∈ range n, Y i j * (ip (f i) (f j) * S.γ (p i) (p j) - ip (p i) (p j) * S.γ (f i) (f j)) +
      2 * ∑ i ∈ range n, (mb (S.γ · ·) (θ i) (p i) (f i) + 2 * θ i * (ip (f i) (f i) * ip (p i) (p i) - ip (p i) (f i) ^ 2)) := by
  obtain ⟨x, hx⟩ : ∃ x : ℕ → Fock, ∀ i, S.E 0 (f i) (p i) + S.E 1 (f i) (p i) = x i := ⟨_, fun _ => rfl⟩
  obtain ⟨y, hy⟩ : ∃ y : ℕ → Fock, ∀ i, S.E 0 (p i) (f i) + S.E 1 (p i) (f i) = y i := ⟨_, fun _ => rfl⟩
  have b := block_inner (A := fun i j => Y i j - W i j) (B := fun i j => 2 * W i j)
    (C := fun i j => Numerics.dl i j - Y i j - W i j) h x y
  --> b : 0 ≤ ∑ i ∈ range n, ∑ j ∈ range n, ((Y i j - W i j) * ⟪x i, x j⟫ + 2 * W i j * ⟪x i, y j⟫ + (Numerics.dl i j - Y i j - W i j) * ⟪y i, y j⟫)
  have c (i j) : ip (f i) (f j) * S.γ (p i) (p j) - ip (p i) (p j) * S.γ (f i) (f j) = ⟪x i, x j⟫ - ⟪y i, y j⟫ := by
    simp only [← hx, ← hy, inner_add_left, inner_add_right, commE S _ _ (f i) (p i), γ_eq]; simp; ring
  have d : ∑ i ∈ range n, ∑ j ∈ range n, Numerics.dl i j * ⟪y i, y j⟫ ≤ 2 * ∑ i ∈ range n,
      (mb (S.γ · ·) (θ i) (p i) (f i) + 2 * θ i * (ip (f i) (f i) * ip (p i) (p i) - ip (p i) (f i) ^ 2)) := by
    rw [mul_sum]; refine sle fun i hi => ?_
    --> i : ℕ;  hi : i < n
    --> ⊢ ∑ j ∈ range n, Numerics.dl i j * ⟪y i, y j⟫ ≤ 2 * (mb (fun x1 x2 => (S.γ x1) x2) (θ i) (p i) (f i) + 2 * θ i * ((ip (f i)) (f i) * (ip (p i)) (p i) - (ip (p i)) (f i) ^ 2))
    simp only [dl_eq, ite_mul, one_mul, zero_mul, sum_ite_eq, mem_range, hi, if_true, ← hy, real_inner_add_add_self]
    --> ⊢ ⟪S.E 0 (p i) (f i), S.E 0 (p i) (f i)⟫ + 2 * ⟪S.E 0 (p i) (f i), S.E 1 (p i) (f i)⟫ + ⟪S.E 1 (p i) (f i), S.E 1 (p i) (f i)⟫ ≤ …
    have := inn (S.E 0 (p i) (f i) - S.E 1 (p i) (f i))
    --> this : 0 ≤ ⟪S.E 0 (p i) (f i) - S.E 1 (p i) (f i), S.E 0 (p i) (f i) - S.E 1 (p i) (f i)⟫
    rw [real_inner_sub_sub_self] at this
    --> this : 0 ≤ ⟪S.E 0 (p i) (f i), S.E 0 (p i) (f i)⟫ - 2 * ⟪S.E 0 (p i) (f i), S.E 1 (p i) (f i)⟫ + ⟪S.E 1 (p i) (f i), S.E 1 (p i) (f i)⟫
    linarith [mode_le S (hθ i hi).1 (hθ i hi).2 (p i) (f i)]
  have e : ∑ i ∈ range n, ∑ j ∈ range n, W i j * ⟪y i, x j⟫ = ∑ i ∈ range n, ∑ j ∈ range n, W i j * ⟪x i, y j⟫ := by
    rw [sum_comm]; /-> ⊢ ∑ y_1 ∈ range n, ∑ x_1 ∈ range n, W x_1 y_1 * ⟪y x_1, x y_1⟫ = … -/ exact sc fun i _ => sc fun j _ => by rw [hW, real_inner_comm]
  simp only [c, St.K, hx, hy]
  --> ⊢ ∑ x_1 ∈ range n, ∑ x_2 ∈ range n, W x_1 x_2 * ⟪x x_1 - y x_1, x x_2 - y x_2⟫ ≤ ∑ x_1 ∈ range n, ∑ x_2 ∈ range n, Y x_1 x_2 * (⟪x x_1, x x_2⟫ - ⟪y x_1, y x_2⟫) + …
  generalize ∑ i ∈ range n, (mb (S.γ · ·) (θ i) (p i) (f i) + 2 * θ i * (ip (f i) (f i) * ip (p i) (p i) - ip (p i) (f i) ^ 2)) = Z at *
  --> Z : ℝ;  d : ∑ i ∈ range n, ∑ j ∈ range n, Numerics.dl i j * ⟪y i, y j⟫ ≤ 2 * Z
  --> ⊢ ∑ x_1 ∈ range n, ∑ x_2 ∈ range n, W x_1 x_2 * ⟪x x_1 - y x_1, x x_2 - y x_2⟫ ≤ ∑ x_1 ∈ range n, ∑ x_2 ∈ range n, Y x_1 x_2 * (⟪x x_1, x x_2⟫ - ⟪y x_1, y x_2⟫) + 2 * Z
  simp only [inner_sub_left, inner_sub_right, mul_sub, sub_mul, sum_sub_distrib, sum_add_distrib, mul_assoc (2 : ℝ), ← mul_sum] at b ⊢
  --> b : 0 ≤ ∑ x_1 ∈ range n, ∑ x_2 ∈ range n, Y x_1 x_2 * ⟪x x_1, x x_2⟫ - ∑ x_1 ∈ range n, ∑ x_2 ∈ range n, W x_1 x_2 * ⟪x x_1, x x_2⟫ + 2 * ∑ i ∈ range n, ∑ i_1 ∈ range n, W i i_1 * ⟪x i, y i_1⟫ + (∑ x ∈ range n, ∑ x_1 ∈ range n, Numerics.dl x x_1 * ⟪y x, y x_1⟫ - ∑ x ∈ range n, ∑ x_1 ∈ range n, Y x x_1 * ⟪y x, y x_1⟫ - ∑ x ∈ range n, ∑ x_1 ∈ range n, W x x_1 * ⟪y x, y x_1⟫)
  --> ⊢ ∑ x_1 ∈ range n, ∑ x_2 ∈ range n, W x_1 x_2 * ⟪x x_1, x x_2⟫ - ∑ x_1 ∈ range n, ∑ x_2 ∈ range n, W x_1 x_2 * ⟪y x_1, x x_2⟫ - (∑ x_1 ∈ range n, ∑ x_2 ∈ range n, W x_1 x_2 * ⟪x x_1, y x_2⟫ - ∑ x ∈ range n, ∑ x_1 ∈ range n, W x x_1 * ⟪y x, y x_1⟫) ≤ ∑ x_1 ∈ range n, ∑ x_2 ∈ range n, Y x_1 x_2 * ⟪x x_1, x x_2⟫ - ∑ x ∈ range n, ∑ x_1 ∈ range n, Y x x_1 * ⟪y x, y x_1⟫ + 2 * Z
  linarith

/-! Expectations of one-body forms. -/
def Ex (X : ℝ) (q : Orb → ℝ) : Prop := ∃ (r : (Space → ℝ) → ℝ) (Q : Fin 46 → ℝ),
  (∀ i, (Slice.one i).Lifts S.ψ r (Q i)) ∧ ∑ i, Q i = X ∧ ∀ u, r u.f = q u
def Ab (X : ℝ) (q : Orb → ℝ) : Prop := ∃ X' q', Ex S X' q' ∧ X' ≤ X ∧ ∀ u, q u ≤ q' u
variable {S} {X Y : ℝ} {q r : Orb → ℝ}
theorem Ex.add (h : Ex S X q) (k : Ex S Y r) : Ex S (X + Y) fun u => q u + r u := by
  obtain ⟨a, A, l, rfl, e⟩ := h; obtain ⟨b, B, m, rfl, f⟩ := k
  --> a : (Space → ℝ) → ℝ;  A : Fin 46 → ℝ;  l : ∀ (i : Fin 46), (Slice.one i).Lifts S.ψ a (A i)
  --> e : ∀ (u : Orb), a u.f = q u;  b : (Space → ℝ) → ℝ;  B : Fin 46 → ℝ
  --> m : ∀ (i : Fin 46), (Slice.one i).Lifts S.ψ b (B i);  f : ∀ (u : Orb), b u.f = r u
  --> ⊢ Ex S (∑ i, A i + ∑ i, B i) fun u => q u + r u
  exact ⟨_, _, fun i => (l i).add (m i), sum_add_distrib, fun u => by rw [e, f]⟩
theorem Ex.mul (c : ℝ) (h : Ex S X q) : Ex S (c * X) fun u => c * q u := by
  obtain ⟨a, A, l, rfl, e⟩ := h
  --> a : (Space → ℝ) → ℝ;  A : Fin 46 → ℝ;  l : ∀ (i : Fin 46), (Slice.one i).Lifts S.ψ a (A i)
  --> e : ∀ (u : Orb), a u.f = q u  ⊢ Ex S (c * ∑ i, A i) fun u => c * q u
  exact ⟨_, _, fun i => (l i).const_mul c, (mul_sum ..).symm, fun u => by rw [e]⟩
theorem Ex.sub (h : Ex S X q) (k : Ex S Y r) : Ex S (X - Y) fun u => q u - r u := by
  simpa [sub_eq_add_neg] using h.add (k.mul (-1))
theorem Ex.zero : Ex S 0 fun _ => 0 := ⟨_, _, fun _ => .zero, by simp, fun _ => rfl⟩
theorem Ex.sum (n : ℕ) {X : ℕ → ℝ} {q : ℕ → Orb → ℝ} (h : ∀ i, Ex S (X i) (q i)) :
    Ex S (∑ i ∈ range n, X i) fun u => ∑ i ∈ range n, q i u := by
  induction n with
  --> ⊢ Ex S (∑ i ∈ range 0, X i) fun u => ∑ i ∈ range 0, q i u
  | zero => exact .zero
  --> ih : Ex S (∑ i ∈ range n, X i) fun u => ∑ i ∈ range n, q i u
  --> ⊢ Ex S (∑ i ∈ range (n + 1), X i) fun u => ∑ i ∈ range (n + 1), q i u
  | succ n ih => simp only [sum_range_succ]; /-> ⊢ Ex S (∑ i ∈ range n, X i + X n) fun u => ∑ i ∈ range n, q i u + q n u -/ exact ih.add (h n)
theorem Ex.γ (S : St) (f g : Orb) : Ex S (S.γ f g) fun u => ip f u * ip g u := by
  refine ⟨_, _, fun i => Slice.lifts_overlaps _ S.rapid f.rapid.weight g.rapid.weight, ?_, fun _ => rfl⟩
  --> ⊢ ∑ i, (Slice.one i).rdm S.ψ f.f g.f = (S.γ f) g
  rw [sum_by_spin 23, sum2]
  --> ⊢ ∑ i with spin 23 i = 0, (Slice.one i).rdm S.ψ f.f g.f + ∑ i with spin 23 i = 1, (Slice.one i).rdm S.ψ f.f g.f = (S.γ f) g
  simp only [γ_eq, ← γs_eq, an_eq, St.Ψ, inner_destroy₁ _ S.pauli S.rapid f.rapid g.rapid, spinRdm₁]
  --> ⊢ … = ∑ i with spin 23 i = 0, rdm₁ S.ψ i f.f g.f + ∑ i with spin 23 i = 1, rdm₁ S.ψ i f.f g.f
  congr 1 <;> exact sum_congr rfl fun _ _ => by simp
theorem Ex.pot (S : St) {v : Space → ℝ} (hv : Weight v) :
    Ex S (∑ i, ∫ x, v (x i) * S.ψ x ^ 2) fun u => ∫ x, v x * u.f x ^ 2 :=
  ⟨_, _, fun _ => Slice.lifts_mean _ S.rapid hv, rfl, fun _ => rfl⟩
theorem Ex.norm (S : St) : Ex S 46 fun u => ip u u :=
  ⟨_, _, fun _ => Slice.lifts_sq _ S.rapid, by simp [S.norm], fun _ => by simp only [ip_eq, sq]⟩
def St.T (S : St) : ℝ := ∑ i, (∫ x, gradSqOf i S.ψ x) / 2
theorem Ex.kin (S : St) : Ex S S.T fun u => kin u u :=
  ⟨_, _, fun i => (lifts_gradSq S.test i (Weight.const 1)).div_const 2, by simp only [one_mul, St.T],
    fun _ => by simp only [kin_self, one_mul]⟩
theorem Ex.ab (h : Ex S X q) : Ab S X q := ⟨_, _, h, le_rfl, fun _ => le_rfl⟩
theorem Ab.mono (h : Ab S X q) (a : X ≤ Y) (b : ∀ u, r u ≤ q u) : Ab S Y r := by
  obtain ⟨_, _, h, c, d⟩ := h; /-> h : Ex S w✝¹ w✝;  c : w✝¹ ≤ X;  d : ∀ (u : Orb), q u ≤ w✝ u -/ exact ⟨_, _, h, c.trans a, fun u => (b u).trans (d u)⟩
theorem Ab.add (h : Ab S X q) (k : Ab S Y r) : Ab S (X + Y) fun u => q u + r u := by
  obtain ⟨_, _, h, a, b⟩ := h; obtain ⟨_, _, k, c, d⟩ := k
  --> h : Ex S w✝³ w✝²;  a : w✝³ ≤ X;  b : ∀ (u : Orb), q u ≤ w✝² u;  k : Ex S w✝¹ w✝;  c : w✝¹ ≤ Y
  --> d : ∀ (u : Orb), r u ≤ w✝ u
  exact ⟨_, _, h.add k, add_le_add a c, fun u => add_le_add (b u) (d u)⟩
theorem Ab.sum {n : ℕ} {X : ℕ → ℝ} {q : ℕ → Orb → ℝ} (h : ∀ i < n, Ab S (X i) (q i)) :
    Ab S (∑ i ∈ range n, X i) fun u => ∑ i ∈ range n, q i u := by
  induction n with
  --> h : ∀ i < 0, Ab S (X i) (q i)  ⊢ Ab S (∑ i ∈ range 0, X i) fun u => ∑ i ∈ range 0, q i u
  | zero => exact Ex.zero.ab
  --> ih : (∀ i < n, Ab S (X i) (q i)) → Ab S (∑ i ∈ range n, X i) fun u => ∑ i ∈ range n, q i u
  --> h : ∀ i < n + 1, Ab S (X i) (q i)
  --> ⊢ Ab S (∑ i ∈ range (n + 1), X i) fun u => ∑ i ∈ range (n + 1), q i u
  | succ n ih => simp only [sum_range_succ]; /-> ⊢ Ab S (∑ i ∈ range n, X i + X n) fun u => ∑ i ∈ range n, q i u + q n u -/ exact (ih fun i hi => h i (by omega)).add (h n (by omega))
theorem Ab.nonneg (h : Ab S X q) (k : ∀ u, 0 ≤ q u) : 0 ≤ X := by
  obtain ⟨_, _, ⟨r, Q, l, rfl, e⟩, a, b⟩ := h
  --> r : (Space → ℝ) → ℝ;  Q : Fin 46 → ℝ;  l : ∀ (i : Fin 46), (Slice.one i).Lifts S.ψ r (Q i)
  --> e : ∀ (u : Orb), r u.f = w✝ u;  a : ∑ i, Q i ≤ X;  b : ∀ (u : Orb), q u ≤ w✝ u
  refine le_trans (sum_nonneg fun i _ => Slice.Lifts.le .zero (l i) fun x => ?_) a
  --> i : Fin 46;  x✝ : i ∈ univ;  x : Config 46  ⊢ 0 ≤ r fun y => S.ψ ((Slice.one i).put x y)
  exact ((k _).trans (b _)).trans (e (.mk _ (Slice.test _ S.test x).trial)).ge

/-- The Pauli principle, for a Gram matrix of which only the diagonal is known. -/
theorem trace_le (S : St) {n : ℕ} {l : ℕ → Orb} {d : ℕ → ℝ}
    (h : ∀ c, ip (lc n c l) (lc n c l) ≤ ∑ i ∈ range n, d i * c i ^ 2) (R : ℕ → Orb) :
    ∑ i ∈ range n, ∑ j ∈ range n, ip (R i) (R j) * S.γ (l i) (l j) ≤ 2 * ∑ i ∈ range n, d i * ip (R i) (R i) := by
  have a : Numerics.psd n fun i j => 2 * (Numerics.dl i j * d i) - S.γ (l i) (l j) := fun c => by
    --> c : ℕ → ℝ
    change 0 ≤ quad _ _ _
    --> ⊢ 0 ≤ quad n (fun i j => 2 * (Numerics.dl i j * d i) - (S.γ (l i)) (l j)) c
    rw [quad_sub, quad_mul, quad_dl, quad_lc]; /-> ⊢ 0 ≤ 2 * ∑ i ∈ range n, d i * c i ^ 2 - (S.γ (lc n c l)) (lc n c l) -/ linarith [h c, γ_le S (lc n c l)]
  have b : Numerics.psd n fun i j => ip (R i) (R j) := fun c => by
    change 0 ≤ quad _ _ _; rw [quad_lc]; /-> ⊢ 0 ≤ (ip (lc n c R)) (lc n c R) -/ exact ip_nonneg _
  rw [← sub_nonneg, mul_sum, ← sum_sub_distrib]
  --> ⊢ 0 ≤ ∑ x ∈ range n, (2 * (d x * (ip (R x)) (R x)) - ∑ j ∈ range n, (ip (R x)) (R j) * (S.γ (l x)) (l j))
  refine (psd_trace a b fun _ _ _ _ => ip_comm ..).trans_eq (sc fun i hi => ?_)
  --> i : ℕ;  hi : i < n
  --> ⊢ ∑ j ∈ range n, (2 * (Numerics.dl i j * d i) - (S.γ (l i)) (l j)) * (ip (R i)) (R j) = 2 * (d i * (ip (R i)) (R i)) - ∑ j ∈ range n, (ip (R i)) (R j) * (S.γ (l i)) (l j)
  simp [sub_mul, dl_eq, hi, mul_comm (S.γ _ _)]; /-> ⊢ 2 * d i * (ip (R i)) (R i) = 2 * (d i * (ip (R i)) (R i)) -/ ring

/-! The excitations as functions. -/
theorem pauli_excite {N up} {ψ : Config N → ℝ} (h : Pauli up ψ) (s f g) : Pauli up (excite up s f g ψ) := …  -- left out, as it's proved elsewhere

/-- The vector `Φ` pairs with embedded functions as the function `k` does. -/
structure Reps (k : Config 46 → ℝ) (Φ : Fock) : Prop where
  rapid : Rapid k
  pair : ∀ φ, Rapid φ → ⟪Φ, embed 23 φ⟫ = ∫ x, k x * φ x
theorem Reps.add {k l Φ Φ'} (a : Reps k Φ) (b : Reps l Φ') : Reps (fun x => k x + l x) (Φ + Φ') :=
  ⟨a.1.add b.1, fun φ h => by
    --> ⊢ ⟪Φ + Φ', embed 23 φ⟫ = ∫ (x : Config 46), (k x + l x) * φ x
    have := a.1; have := b.1
    --> this✝ : Rapid k;  this : Rapid l
    rw [inner_add_left, a.2 φ h, b.2 φ h, ← integral_add (by fun_prop) (by fun_prop)]; /-> ⊢ ∫ (a : Config 46), k a * φ a + l a * φ a = ∫ (x : Config 46), (k x + l x) * φ x -/ simp only [add_mul]⟩
theorem Reps.sub {k l Φ Φ'} (a : Reps k Φ) (b : Reps l Φ') : Reps (fun x => k x - l x) (Φ - Φ') :=
  ⟨a.1.sub b.1, fun φ h => by
    --> ⊢ ⟪Φ - Φ', embed 23 φ⟫ = ∫ (x : Config 46), (k x - l x) * φ x
    have := a.1; have := b.1
    --> this✝ : Rapid k;  this : Rapid l
    rw [inner_sub_left, a.2 φ h, b.2 φ h, ← integral_sub (by fun_prop) (by fun_prop)]; /-> ⊢ ∫ (a : Config 46), k a * φ a - l a * φ a = ∫ (x : Config 46), (k x - l x) * φ x -/ simp only [sub_mul]⟩
def St.k (S : St) (f p : Orb) (x : Config 46) : ℝ :=
  (excite 23 0 f.f p.f S.ψ x + excite 23 1 f.f p.f S.ψ x) - (excite 23 0 p.f f.f S.ψ x + excite 23 1 p.f f.f S.ψ x)
theorem E_eq (S : St) (s f g) : S.E s f g = embed 23 (excite 23 s f.f g.f S.ψ) := by
  rw [St.E, an_eq, cr_eq]; /-> ⊢ (create s f.f) ((destroy s g.f) S.Ψ) = embed 23 (excite 23 s f.f g.f S.ψ) -/ exact create_destroy_embed s S.rapid f.rapid g.rapid
theorem reps_k (S : St) (f p) : Reps (S.k f p) (S.K f p) := by
  have e (s) (f g : Orb) : Reps (excite 23 s f.f g.f S.ψ) (S.E s f g) :=
    ⟨by fun_prop, fun φ h => by rw [E_eq]; /-> s : ℕ;  g : Orb;  φ : Config 46 → ℝ;  h : Rapid φ  ⊢ ⟪embed 23 (excite 23 s f.f g.f S.ψ), embed 23 φ⟫ = ∫ (x : Config 46), excite 23 s f.f g.f S.ψ x * φ x -/ exact inner_embed (pauli_excite S.pauli _ _ _) (by fun_prop) h⟩
  exact ((e ..).add (e ..)).sub ((e ..).add (e ..))
@[fun_prop] theorem rapid_k (S : St) (f p) : Rapid (S.k f p) := (reps_k S f p).1
theorem Reps.k {l Φ} (a : Reps l Φ) (S : St) (f p) : ∫ x, l x * S.k f p x = ⟪Φ, S.K f p⟫ := by
  have := a.1
  --> this : Rapid l
  simp (disch := fun_prop) only [St.K, inner_sub_right, inner_add_right, E_eq, a.2, St.k, mul_sub, mul_add, integral_add, integral_sub]
theorem k_ψ (S : St) (f p) : ∫ x, S.k f p x * S.ψ x = 0 := by
  rw [← (reps_k S f p).2 _ S.rapid, ← St.Ψ]
  --> ⊢ ⟪S.K f p, S.Ψ⟫ = 0
  simp only [St.K, St.E, inner_sub_left, inner_add_left, adj, γs_eq, γs_comm S _ f p]; /-> ⊢ ((S.γs 0) p) f + ((S.γs 1) p) f - (((S.γs 0) p) f + ((S.γs 1) p) f) = 0 -/ ring
theorem k_G (S : St) (f p g : Orb) :
    ∫ x, S.k f p x * ((∑ i, g.f (x i)) * S.ψ x) = S.γ (mul g f) p - S.γ (mul g p) f := by
  obtain ⟨C, hC⟩ : ∃ C, ∀ y, |g.f y| ≤ C := by simpa using g.rapid.decay 0
  have m := g.rapid.1
  --> m : Measurable g.f
  have e (s) : ∫ x, S.k f p x * ((∑ i with spin 23 i = s, g.f (x i)) * S.ψ x) = ⟪S.K f p, number s g.f S.Ψ⟫ := by
    rw [St.Ψ, number_embed s S.rapid m hC, (reps_k S f p).2 _ (by fun_prop)]
  have c (s t) : ⟪S.E t f p, number s g.f S.Ψ⟫ = ⟪S.E t p f, number s g.f S.Ψ⟫ +
      if t = s then S.γs t (mul g f) p - S.γs t (mul g p) f else 0 := by
    have n (h : Orb) : an t h (number s g.f S.Ψ) = number s g.f (an t h S.Ψ) + if t = s then an t (mul g h) S.Ψ else 0 := by
      simp only [an_eq, number_destroy s t _ h.rapid m hC, mul_f]; /-> ⊢ (destroy t h.f) ((number s g.f) S.Ψ) = ((destroy t h.f) ((number s g.f) S.Ψ) - if t = s then (destroy t fun y => g.f y * h.f y) S.Ψ else 0) + if t = s then (destroy t fun y => g.f y * h.f y) S.Ψ else 0 -/ abel
    simp only [St.E, adj, n, inner_add_right]
    --> ⊢ ⟪((an t) p) S.Ψ, (number s g.f) (((an t) f) S.Ψ)⟫ + ⟪((an t) p) S.Ψ, if t = s then ((an t) ((mul g) f)) S.Ψ else 0⟫ = ⟪((an t) f) S.Ψ, (number s g.f) (((an t) p) S.Ψ)⟫ + ⟪((an t) f) S.Ψ, if t = s then ((an t) ((mul g) p)) S.Ψ else 0⟫ + …
    rw [← inner_number s _ _ m hC, real_inner_comm]
    --> ⊢ … + ⟪((an t) p) S.Ψ, if t = s then ((an t) ((mul g) f)) S.Ψ else 0⟫ = ⟪((an t) f) S.Ψ, (number s g.f) (((an t) p) S.Ψ)⟫ + … + …
    split_ifs <;> simp [γs_eq, γs_comm S t (mul _ _)]
  simp only [sum_by_spin 23 fun i => g.f (_), sum2, add_mul, mul_add]
  --> ⊢ ∫ (x : Config 46), S.k f p x * ((∑ i with spin 23 i = 0, g.f (x i)) * S.ψ x) + S.k f p x * ((∑ i with spin 23 i = 1, g.f (x i)) * S.ψ x) = …
  rw [integral_add (by fun_prop) (by fun_prop), e, e]
  --> ⊢ ⟪S.K f p, (number 0 g.f) S.Ψ⟫ + ⟪S.K f p, (number 1 g.f) S.Ψ⟫ = (S.γ ((mul g) f)) p - (S.γ ((mul g) p)) f
  simp only [St.K, inner_sub_left, inner_add_left, c, γ_eq]; simp; /-> ⊢ ((S.γs 0) ((mul g) f)) p - ((S.γs 0) ((mul g) p)) f + (((S.γs 1) ((mul g) f)) p - ((S.γs 1) ((mul g) p)) f) = ((S.γs 0) ((mul g) f)) p + ((S.γs 1) ((mul g) f)) p - (((S.γs 0) ((mul g) p)) f + ((S.γs 1) ((mul g) p)) f) -/ ring
end PA
end
end

-- Module Core
section
/-! Pair operators that remove an electron from a core orbital `c` lie above one-body operators. -/
noncomputable section
namespace PA
open QM Finset Real Fock
local notation "⟪" x ", " y "⟫" => inner ℝ x y
variable (S : St)

def St.Ds (c p : Orb) (s t : ℕ) : BF := LinearMap.mk₂ ℝ (fun x y => ⟪an t y (an s x S.Ψ), an t p (an s c S.Ψ)⟫)
  (by simp [inner_add_left]) (by simp [real_inner_smul_left]) (by simp [inner_add_left]) (by simp [real_inner_smul_left])
theorem Ds_eq (c p s t x y) : S.Ds c p s t x y = ⟪an t y (an s x S.Ψ), an t p (an s c S.Ψ)⟫ := rfl
def St.D (c p : Orb) : BF := S.Ds c p 0 0 + S.Ds c p 0 1 + S.Ds c p 1 0 + S.Ds c p 1 1
theorem D_eq (c p x y) : S.D c p x y = S.Ds c p 0 0 x y + S.Ds c p 0 1 x y + S.Ds c p 1 0 x y + S.Ds c p 1 1 x y := rfl
theorem D_swap (c p x y) : S.D p c y x = S.D c p x y := by
  simp only [D_eq, Ds_eq, aa _ _ x y, aa _ _ c p, inner_neg_neg]; ring
theorem D_comm (c p x y) : S.D x y c p = S.D c p x y := by
  simp only [D_eq, Ds_eq, real_inner_comm (an _ y (an _ x _))]

theorem cross_le (s t) {f g : Orb} {a b : ℝ} (ha : ip f f ≤ a) (hb : ip g g ≤ b) (Φ Φ' : Fock) :
    |⟪an s f Φ, an t g Φ'⟫| ≤ √a * √b * ((⟪Φ, Φ⟫ + ⟪Φ', Φ'⟫) / 2) := by
  have n (s) {f : Orb} {a : ℝ} (ha : ip f f ≤ a) (Φ : Fock) : ‖an s f Φ‖ ≤ √a * ‖Φ‖ := by
    rw [norm_eq_sqrt_real_inner, norm_eq_sqrt_real_inner Φ, ← sqrt_mul' _ (inn Φ)]
    --> ⊢ √⟪((an s) f) Φ, ((an s) f) Φ⟫ ≤ √(a * ⟪Φ, Φ⟫)
    exact sqrt_le_sqrt ((an_le ..).trans (mul_le_mul_of_nonneg_right ha (inn Φ)))
  calc _ ≤ _ := abs_real_inner_le_norm _ _
    _ ≤ (√a * ‖Φ‖) * (√b * ‖Φ'‖) := mul_le_mul (n s ha Φ) (n t hb Φ') (by positivity) (by positivity)
    _ = √a * √b * (‖Φ‖ * ‖Φ'‖) := by ring
    _ ≤ _ := by gcongr; simp only [real_inner_self_eq_norm_sq]; /-> ⊢ ‖Φ‖ * ‖Φ'‖ ≤ (‖Φ‖ ^ 2 + ‖Φ'‖ ^ 2) / 2 -/ nlinarith [sq_nonneg (‖Φ‖ - ‖Φ'‖)]

variable {c p : Orb}
theorem hole_eq (hc : ip c c = 1) (s) : ⟪cr s c S.Ψ, cr s c S.Ψ⟫ = 1 - S.γs s c c := by
  rw [icc, S.one, γs_eq]; /-> ⊢ (if s = s then (ip c) c else 0) * 1 - ((S.γs s) c) c = 1 - ((S.γs s) c) c -/ simp [hc]
theorem near_full (hc : ip c c = 1) {s t} {y p : Orb} (hy : (if t = s then ip c y else 0) = 0)
    (hp : (if t = s then ip c p else 0) = 0) {a b : ℝ} (ha : ip y y ≤ a) (hb : ip p p ≤ b) :
    |S.γs t y p - S.Ds c p s t c y| ≤ √a * √b * (1 - S.γs s c c) := by
  have h := icc s s c c (an t y S.Ψ) (an t p S.Ψ)
  --> h : ⟪((cr s) c) (((an t) y) S.Ψ), ((cr s) c) (((an t) p) S.Ψ)⟫ = (if s = s then (ip c) c else 0) * ⟪((an t) y) S.Ψ, ((an t) p) S.Ψ⟫ - ⟪((an s) c) (((an t) y) S.Ψ), ((an s) c) (((an t) p) S.Ψ)⟫
  simp only [ca, hy, hp, zero_smul, zero_sub, aa s t c, inner_neg_neg, if_true, hc, one_mul, γs_eq] at h
  --> h : ⟪((an t) y) (((cr s) c) S.Ψ), ((an t) p) (((cr s) c) S.Ψ)⟫ = ((S.γs t) y) p - ⟪((an t) y) (((an s) c) S.Ψ), ((an t) p) (((an s) c) S.Ψ)⟫
  have k := cross_le t t ha hb (cr s c S.Ψ) (cr s c S.Ψ)
  --> k : |⟪((an t) y) (((cr s) c) S.Ψ), ((an t) p) (((cr s) c) S.Ψ)⟫| ≤ √a * √b * ((⟪((cr s) c) S.Ψ, ((cr s) c) S.Ψ⟫ + ⟪((cr s) c) S.Ψ, ((cr s) c) S.Ψ⟫) / 2)
  rwa [h, hole_eq S hc, add_self_div_two] at k
theorem near_same (hc : ip c c = 1) (hp : ip p p = 1) (s y) :
    |S.γs s (y - ip c y • c) (p - ip c p • c) - S.Ds c p s s c y| ≤ √(ip y y) * √(1 - ip c p ^ 2) * (1 - S.γs s c c) := by
  have := near_full S hc (s := s) (t := s) (y := y - ip c y • c) (p := p - ip c p • c) (a := ip y y) (b := 1 - ip c p ^ 2)
    (by simp [hc]) (by simp [hc]) (by simp [hc, ip_comm y c]; nlinarith) (by simp [hc, hp, ip_comm p c]; /-> ⊢ 1 ≤ 1 - (ip c) p ^ 2 + (ip c) p * (ip c) p -/ nlinarith)
  --> this : |((S.γs s) (y - (ip c) y • c)) (p - (ip c) p • c) - ((S.Ds c (p - (ip c) p • c) s s) c) (y - (ip c) y • c)| ≤ √((ip y) y) * √(1 - (ip c) p ^ 2) * (1 - ((S.γs s) c) c)
  convert this using 3
  --> ⊢ ((S.Ds c p s s) c) y = ((S.Ds c (p - (ip c) p • c) s s) c) (y - (ip c) y • c)
  simp [Ds_eq, aa0]
theorem core1 (hc : ip c c = 1) (hp : ip p p = 1) (y) :
    2 * S.γ y p - ip c p * S.γ y c - ip c y * S.γ c p + ip c y * ip c p * S.γ c c -
      √(ip y y) * (1 + √(1 - ip c p ^ 2)) * (2 - S.γ c c) ≤ S.D c p c y := by
  have a (s) := (abs_le.1 (near_same S hc hp s y)).2
  --> a : ∀ (s : ℕ), ((S.γs s) (y - (ip c) y • c)) (p - (ip c) p • c) - ((S.Ds c p s s) c) y ≤ √((ip y) y) * √(1 - (ip c) p ^ 2) * (1 - ((S.γs s) c) c)
  have b {s t} (h : t ≠ s) := (abs_le.1 (near_full S hc (y := y) (if_neg h) (if_neg h) le_rfl hp.le)).2
  --> b : ∀ {s t : ℕ}, t ≠ s → ((S.γs t) y) p - ((S.Ds c p s t) c) y ≤ √((ip y) y) * √1 * (1 - ((S.γs s) c) c)
  simp only [map_sub, map_smul, LinearMap.sub_apply, LinearMap.smul_apply, smul_eq_mul, sqrt_one] at a b
  --> a : ∀ (s : ℕ), ((S.γs s) y) p - (ip c) y * ((S.γs s) c) p - (ip c) p * (((S.γs s) y) c - (ip c) y * ((S.γs s) c) c) - ((S.Ds c p s s) c) y ≤ …
  --> b : ∀ {s t : ℕ}, t ≠ s → ((S.γs t) y) p - ((S.Ds c p s t) c) y ≤ √((ip y) y) * 1 * (1 - ((S.γs s) c) c)
  simp only [D_eq, γ_eq]; /-> ⊢ 2 * (((S.γs 0) y) p + ((S.γs 1) y) p) - (ip c) p * (((S.γs 0) y) c + ((S.γs 1) y) c) - (ip c) y * (((S.γs 0) c) p + ((S.γs 1) c) p) + (ip c) y * (ip c) p * (((S.γs 0) c) c + ((S.γs 1) c) c) - … * (2 - (((S.γs 0) c) c + ((S.γs 1) c) c)) ≤ ((S.Ds c p 0 0) c) y + ((S.Ds c p 0 1) c) y + ((S.Ds c p 1 0) c) y + ((S.Ds c p 1 1) c) y -/ linarith [a 0, a 1, b zero_ne_one, b one_ne_zero]
theorem core2 (hc : ip c c = 1) (hp : ip p p = 1) {x} (hx : ip c x = 0) :
    2 * ip c p * S.γ x c - S.γ x p - √(ip x x) * (1 + √(1 - ip c p ^ 2)) * (2 - S.γ c c) ≤ S.D c p x c := by
  have a (s) := (abs_le.1 (near_same S hc hp s x)).1
  --> a : ∀ (s : ℕ), -(√((ip x) x) * √(1 - (ip c) p ^ 2) * (1 - ((S.γs s) c) c)) ≤ ((S.γs s) (x - (ip c) x • c)) (p - (ip c) p • c) - ((S.Ds c p s s) c) x
  have e (s) : S.Ds c p s s x c = -S.Ds c p s s c x := by simp only [Ds_eq, aa s s c x, inner_neg_left]
  have b {s t} (h : s ≠ t) : ip c p * S.γs s x c - √(ip x x) * ((1 - S.γs s c c + (1 - S.γs t c c)) / 2) ≤ S.Ds c p s t x c := by
    have k := (abs_le.1 (cross_le s t (le_refl (ip x x)) hp.le (cr s c S.Ψ) (cr t c S.Ψ))).1
    --> k : -(√((ip x) x) * √1 * ((⟪((cr s) c) S.Ψ, ((cr s) c) S.Ψ⟫ + ⟪((cr t) c) S.Ψ, ((cr t) c) S.Ψ⟫) / 2)) ≤ ⟪((an s) x) (((cr s) c) S.Ψ), ((an t) p) (((cr t) c) S.Ψ)⟫
    have i := icc s t c c (an s x S.Ψ) (an t p S.Ψ)
    --> i : ⟪((cr s) c) (((an s) x) S.Ψ), ((cr t) c) (((an t) p) S.Ψ)⟫ = (if s = t then (ip c) c else 0) * ⟪((an s) x) S.Ψ, ((an t) p) S.Ψ⟫ - ⟪((an t) c) (((an s) x) S.Ψ), ((an s) c) (((an t) p) S.Ψ)⟫
    rw [ca t t, inner_sub_right, real_inner_smul_right, adj, ca s s, aa s t c] at i
    --> i : (if t = t then (ip c) p else 0) * ⟪((an s) x) S.Ψ, ((an s) c) S.Ψ⟫ - ⟪(if s = s then (ip c) x else 0) • S.Ψ - ((an s) x) (((cr s) c) S.Ψ), ((an t) p) (((cr t) c) S.Ψ)⟫ = … - ⟪((an t) c) (((an s) x) S.Ψ), -((an t) p) (((an s) c) S.Ψ)⟫
    simp only [if_true, if_neg h, hx, zero_smul, zero_sub, inner_neg_left, inner_neg_right, γs_eq, hole_eq S hc, sqrt_one] at i k
    --> i : (ip c) p * ((S.γs s) x) c - -⟪((an s) x) (((cr s) c) S.Ψ), ((an t) p) (((cr t) c) S.Ψ)⟫ = 0 * ⟪((an s) x) S.Ψ, ((an t) p) S.Ψ⟫ - -⟪((an t) c) (((an s) x) S.Ψ), ((an t) p) (((an s) c) S.Ψ)⟫
    --> k : -(√((ip x) x) * 1 * ((1 - ((S.γs s) c) c + (1 - ((S.γs t) c) c)) / 2)) ≤ …
    rw [Ds_eq]; /-> ⊢ … ≤ ⟪((an t) c) (((an s) x) S.Ψ), ((an t) p) (((an s) c) S.Ψ)⟫ -/ linarith
  simp only [map_sub, map_smul, LinearMap.sub_apply, LinearMap.smul_apply, smul_eq_mul, hx] at a
  --> a : ∀ (s : ℕ), … ≤ ((S.γs s) x) p - 0 * ((S.γs s) c) p - (ip c) p * (((S.γs s) x) c - 0 * ((S.γs s) c) c) - ((S.Ds c p s s) c) x
  simp only [D_eq, γ_eq, e]; /-> ⊢ 2 * (ip c) p * (((S.γs 0) x) c + ((S.γs 1) x) c) - (((S.γs 0) x) p + ((S.γs 1) x) p) - … * (2 - (((S.γs 0) c) c + ((S.γs 1) c) c)) ≤ -((S.Ds c p 0 0) c) x + ((S.Ds c p 0 1) x) c + ((S.Ds c p 1 0) x) c + -((S.Ds c p 1 1) c) x -/ linarith [a 0, a 1, b zero_ne_one, b one_ne_zero]

theorem wcs {ι} (I : Finset ι) (v : ι → Fock) (w q : ι → ℝ) (hq : ∀ i ∈ I, 0 < q i) (h : ∑ i ∈ I, w i ^ 2 * q i ≤ 1) :
    ⟪∑ i ∈ I, w i ^ 2 • v i, ∑ i ∈ I, w i ^ 2 • v i⟫ ≤ ∑ i ∈ I, w i ^ 2 / q i * ⟪v i, v i⟫ := by
  generalize e : ∑ i ∈ I, w i ^ 2 • v i = V
  --> V : Fock;  e : ∑ i ∈ I, w i ^ 2 • v i = V  ⊢ ⟪V, V⟫ ≤ ∑ i ∈ I, w i ^ 2 / q i * ⟪v i, v i⟫
  have : 2 * ⟪∑ i ∈ I, w i ^ 2 • v i, V⟫ ≤ ∑ i ∈ I, w i ^ 2 / q i * ⟪v i, v i⟫ + (∑ i ∈ I, w i ^ 2 * q i) * ⟪V, V⟫ := by
    rw [sum_inner, mul_sum, sum_mul, ← sum_add_distrib]
    --> ⊢ ∑ i ∈ I, 2 * ⟪w i ^ 2 • v i, V⟫ ≤ ∑ x ∈ I, (w x ^ 2 / q x * ⟪v x, v x⟫ + w x ^ 2 * q x * ⟪V, V⟫)
    refine sum_le_sum fun i hi => ?_
    --> i : ι;  hi : i ∈ I  ⊢ 2 * ⟪w i ^ 2 • v i, V⟫ ≤ w i ^ 2 / q i * ⟪v i, v i⟫ + w i ^ 2 * q i * ⟪V, V⟫
    have p := hq i hi
    --> p : 0 < q i
    have := mul_nonneg (div_nonneg (sq_nonneg (w i)) p.le) (inn (v i - q i • V))
    --> this : 0 ≤ w i ^ 2 / q i * ⟪v i - q i • V, v i - q i • V⟫
    rw [← sub_nonneg]; refine this.trans_eq ?_
    --> ⊢ w i ^ 2 / q i * ⟪v i - q i • V, v i - q i • V⟫ = … - 2 * ⟪w i ^ 2 • v i, V⟫
    simp only [real_inner_sub_sub_self, real_inner_smul_left, real_inner_smul_right]; field_simp; /-> ⊢ w i ^ 2 * (⟪v i, v i⟫ - q i * 2 * ⟪v i, V⟫ + q i ^ 2 * ⟪V, V⟫) = w i ^ 2 * (⟪v i, v i⟫ + q i ^ 2 * ⟪V, V⟫ - q i * 2 * ⟪v i, V⟫) -/ ring
  rw [e] at this; /-> this : 2 * ⟪V, V⟫ ≤ ∑ i ∈ I, w i ^ 2 / q i * ⟪v i, v i⟫ + (∑ i ∈ I, w i ^ 2 * q i) * ⟪V, V⟫ -/ nlinarith [inn V]

/-- The one-body operator that acts on the partner of a core electron of spin `s`. -/
def St.O (n : ℕ) (o y : ℕ → Orb) (s : ℕ) : Fock :=
  ∑ i ∈ range n ×ˢ range 2, (if i.1 = 0 ∧ i.2 = s then (0 : ℝ) else 1) ^ 2 • S.E i.2 (y i.1) (o i.1)
variable {n : ℕ} {o : ℕ → Orb}
open Numerics (dl) in
theorem O_le (ho : ∀ i < n, ∀ j < n, ip (o i) (o j) = dl i j) (y : ℕ → Orb) {q : ℕ → ℝ} (hq : ∀ i < n, 0 < q i)
    (h : ∑ m ∈ range n, (2 - dl m 0) * q m ≤ 1) : ⟪S.O n o y 0, S.O n o y 0⟫ + ⟪S.O n o y 1, S.O n o y 1⟫ ≤
    ∑ m ∈ range n, ∑ k ∈ range n, (1 + (1 - dl m 0) * (1 - dl k 0)) * ip (y m) (y k) * S.γ (o m) (o k) +
      ∑ m ∈ range n, (2 - dl m 0) * (1 / q m - 1) * S.γ (y m) (y m) := by
  let w (s : ℕ) (i : ℕ × ℕ) : ℝ := if i.1 = 0 ∧ i.2 = s then 0 else 1
  have a (s) (hs : s < 2) := wcs (range n ×ˢ range 2) (fun i => S.E i.2 (o i.1) (y i.1)) (w s) (q ·.1)
    (fun i hi => hq _ (mem_range.1 (mem_product.1 hi).1)) (by
      --> s : ℕ;  hs : s < 2  ⊢ ∑ i ∈ range n ×ˢ range 2, w s i ^ 2 * q i.1 ≤ 1
      rw [sum_product]; refine le_trans (sle fun m _ => le_of_eq ?_) h
      --> m : ℕ;  x✝ : m < n  ⊢ ∑ y ∈ range 2, w s (m, y) ^ 2 * q (m, y).1 = (2 - dl m 0) * q m
      simp only [sum2, w, dl_eq]
      --> ⊢ (if m = 0 ∧ 0 = s then 0 else 1) ^ 2 * q m + (if m = 0 ∧ 1 = s then 0 else 1) ^ 2 * q m = (2 - if m = 0 then 1 else 0) * q m
      by_cases m0 : m = 0 <;> interval_cases s <;> simp [m0] <;> ring)
  --> a : ∀ s < 2, ⟪∑ i ∈ range n ×ˢ range 2, w s i ^ 2 • S.E i.2 (o i.1) (y i.1), ∑ i ∈ range n ×ˢ range 2, w s i ^ 2 • S.E i.2 (o i.1) (y i.1)⟫ ≤ ∑ i ∈ range n ×ˢ range 2, w s i ^ 2 / q i.1 * ⟪S.E i.2 (o i.1) (y i.1), S.E i.2 (o i.1) (y i.1)⟫
  have b (s) : ⟪S.O n o y s, S.O n o y s⟫ = ⟪∑ i ∈ range n ×ˢ range 2, w s i ^ 2 • S.E i.2 (o i.1) (y i.1),
      ∑ i ∈ range n ×ˢ range 2, w s i ^ 2 • S.E i.2 (o i.1) (y i.1)⟫ + ∑ i ∈ range n ×ˢ range 2, ∑ j ∈ range n ×ˢ range 2,
      w s j ^ 2 * (w s i ^ 2 * if i.2 = j.2 then ip (y i.1) (y j.1) * S.γs i.2 (o i.1) (o j.1) - ip (o i.1) (o j.1) * S.γs i.2 (y i.1) (y j.1) else 0) := by
    simp only [St.O, sum_inner]
    --> ⊢ ∑ i ∈ range n ×ˢ range 2, ⟪(if i.1 = 0 ∧ i.2 = s then 0 else 1) ^ 2 • S.E i.2 (y i.1) (o i.1), ∑ i ∈ range n ×ˢ range 2, (if i.1 = 0 ∧ i.2 = s then 0 else 1) ^ 2 • S.E i.2 (y i.1) (o i.1)⟫ = ∑ i ∈ range n ×ˢ range 2, ⟪w s i ^ 2 • S.E i.2 (o i.1) (y i.1), …⟫ + …
    simp only [inner_sum, ← sum_add_distrib]
    refine sum_congr rfl fun i _ => sum_congr rfl fun j _ => ?_
    --> i : ℕ × ℕ;  x✝¹ : i ∈ range n ×ˢ range 2;  j : ℕ × ℕ;  x✝ : j ∈ range n ×ˢ range 2
    --> ⊢ ⟪…, (if j.1 = 0 ∧ j.2 = s then 0 else 1) ^ 2 • S.E j.2 (y j.1) (o j.1)⟫ = ⟪w s i ^ 2 • S.E i.2 (o i.1) (y i.1), w s j ^ 2 • S.E j.2 (o j.1) (y j.1)⟫ + …
    simp only [real_inner_smul_left, real_inner_smul_right]; rw [commE]; simp only [w]; ring
  have a' (s) (hs : s < 2) := (a s hs).trans (sum_le_sum (g := fun i => w s i ^ 2 / q i.1 * S.γs i.2 (y i.1) (y i.1)) fun i hi => by
    --> s : ℕ;  hs : s < 2;  i : ℕ × ℕ;  hi : i ∈ range n ×ˢ range 2
    --> ⊢ w s i ^ 2 / q i.1 * ⟪S.E i.2 (o i.1) (y i.1), S.E i.2 (o i.1) (y i.1)⟫ ≤ w s i ^ 2 / q i.1 * ((S.γs i.2) (y i.1)) (y i.1)
    have m := mem_range.1 (mem_product.1 hi).1
    --> m : i.1 < n
    refine mul_le_mul_of_nonneg_left ((cr_le ..).trans_eq ?_) (div_nonneg (sq_nonneg _) (hq _ m).le)
    --> ⊢ (ip (o i.1)) (o i.1) * ⟪((an i.2) (y i.1)) S.Ψ, ((an i.2) (y i.1)) S.Ψ⟫ = ((S.γs i.2) (y i.1)) (y i.1)
    rw [ho _ m _ m, dl_eq, if_pos rfl, one_mul, γs_eq])
  --> a' : ∀ s < 2, ⟪∑ i ∈ range n ×ˢ range 2, w s i ^ 2 • S.E i.2 (o i.1) (y i.1), ∑ i ∈ range n ×ˢ range 2, w s i ^ 2 • S.E i.2 (o i.1) (y i.1)⟫ ≤ ∑ i ∈ range n ×ˢ range 2, w s i ^ 2 / q i.1 * ((S.γs i.2) (y i.1)) (y i.1)
  rw [b, b]; grw [a' 0 (by omega), a' 1 (by omega)]
  simp only [sum_product, sum2, ← sum_add_distrib]
  refine sle fun m hm => le_of_eq ?_
  --> m : ℕ;  hm : m < n  ⊢ (long)
  have : (2 - dl m 0) * (1 / q m - 1) * S.γ (y m) (y m) = (2 - dl m 0) / q m * S.γ (y m) (y m) -
      ∑ k ∈ range n, dl m k * ((1 + (1 - dl m 0) * (1 - dl k 0)) * S.γ (y m) (y k)) := by
    rw [sum_eq_single_of_mem m (mem_range.2 hm) fun k _ hk => by simp [dl_eq, hk.symm]]
    --> ⊢ … = … - dl m m * ((1 + (1 - dl m 0) * (1 - dl m 0)) * (S.γ (y m)) (y m))
    simp only [dl_eq]; /-> ⊢ (2 - if m = 0 then 1 else 0) * (1 / q m - 1) * (S.γ (y m)) (y m) = (2 - if m = 0 then 1 else 0) / q m * (S.γ (y m)) (y m) - (if True then 1 else 0) * ((1 + (1 - if m = 0 then 1 else 0) * (1 - if m = 0 then 1 else 0)) * (S.γ (y m)) (y m)) -/ split_ifs <;> first | contradiction | ring
  have r {a A b B C c D : ℝ} (h : a + b = c) (k : A + B = C - D) : a + A + (b + B) = C + (c - D) := by linarith
  rw [this]; refine r ?_ ?_
  --> ⊢ w 0 (m, 0) ^ 2 / q m * ((S.γs 0) (y m)) (y m) + w 0 (m, 1) ^ 2 / q m * ((S.γs 1) (y m)) (y m) + (w 1 (m, 0) ^ 2 / q m * ((S.γs 0) (y m)) (y m) + w 1 (m, 1) ^ 2 / q m * ((S.γs 1) (y m)) (y m)) = (2 - dl m 0) / q m * (S.γ (y m)) (y m)
  · by_cases m0 : m = 0 <;> simp [w, dl_eq, m0, γ_eq] <;> ring
  rw [← sum_add_distrib, ← sum_sub_distrib]; refine sc fun k hk => ?_
  --> k : ℕ;  hk : k < n  ⊢ (long)
  rw [ho m hm k hk]; generalize dl m k = z
  --> z : ℝ  ⊢ (long)
  by_cases m0 : m = 0 <;> by_cases k0 : k = 0 <;> simp [w, dl_eq, m0, k0, γ_eq] <;> ring
theorem D_O (x) {y : ℕ → Orb} (hy : ∀ m, ip (o 0) (y m) = 0) :
    ∑ m ∈ range n, S.D (o 0) (o m) x (y m) = ⟪S.E 0 (o 0) x, S.O n o y 0⟫ + ⟪S.E 1 (o 0) x, S.O n o y 1⟫ := by
  have e (s t m) : ⟪S.E s (o 0) x, S.E t (y m) (o m)⟫ = S.Ds (o 0) (o m) s t x (y m) := by
    simp [St.E, icc, hy, Ds_eq, aa s t (o 0) (o m)]
  simp only [St.O, inner_sum, real_inner_smul_right, e]
  --> ⊢ … = ∑ x_1 ∈ range n ×ˢ range 2, (if x_1.1 = 0 ∧ x_1.2 = 0 then 0 else 1) ^ 2 * ((S.Ds (o 0) (o x_1.1) 0 x_1.2) x) (y x_1.1) + ∑ x_1 ∈ range n ×ˢ range 2, (if x_1.1 = 0 ∧ x_1.2 = 1 then 0 else 1) ^ 2 * ((S.Ds (o 0) (o x_1.1) 1 x_1.2) x) (y x_1.1)
  simp only [sum_product, sum2, ← sum_add_distrib, D_eq]
  refine sc fun m _ => ?_
  --> m : ℕ;  x✝ : m < n  ⊢ (long)
  by_cases m0 : m = 0
  --> m0 : m = 0  ⊢ (long)
  · simp [m0, Ds_eq, aa0, add_comm]
  --> m0 : ¬m = 0  ⊢ (long)
  · simp [m0]; /-> ⊢ ((S.Ds (o 0) (o m) 0 0) x) (y m) + ((S.Ds (o 0) (o m) 0 1) x) (y m) + ((S.Ds (o 0) (o m) 1 0) x) (y m) + ((S.Ds (o 0) (o m) 1 1) x) (y m) = ((S.Ds (o 0) (o m) 0 0) x) (y m) + ((S.Ds (o 0) (o m) 0 1) x) (y m) + (((S.Ds (o 0) (o m) 1 0) x) (y m) + ((S.Ds (o 0) (o m) 1 1) x) (y m)) -/ ring
theorem O_lc (L z) (y : ℕ → ℕ → Orb) (s) : S.O n o (fun m => lc L z (y · m)) s = lc L z fun k => S.O n o (y k) s := by
  simp only [St.O, St.E, lc, map_sum, map_smul, LinearMap.sum_apply, LinearMap.smul_apply, smul_sum]
  --> ⊢ ∑ x ∈ range n ×ˢ range 2, ∑ x_1 ∈ range L, (if x.1 = 0 ∧ x.2 = s then 0 else 1) ^ 2 • z x_1 • ((cr x.2) (y x_1 x.1)) (((an x.2) (o x.1)) S.Ψ) = ∑ i ∈ range L, ∑ x ∈ range n ×ˢ range 2, z i • (if x.1 = 0 ∧ x.2 = s then 0 else 1) ^ 2 • ((cr x.2) (y i x.1)) (((an x.2) (o x.1)) S.Ψ)
  rw [sum_comm]; /-> ⊢ ∑ y_1 ∈ range L, ∑ x ∈ range n ×ˢ range 2, … • z y_1 • ((cr x.2) (y y_1 x.1)) (((an x.2) (o x.1)) S.Ψ) = … -/ exact sum_congr rfl fun _ _ => sum_congr rfl fun _ _ => smul_comm _ _ _
theorem gram_sum {V} [AddCommGroup V] [Module ℝ V] (B : V →ₗ[ℝ] V →ₗ[ℝ] ℝ) (L J : ℕ) (d : ℕ → ℝ) (X : ℕ → ℕ → ℝ) (u : ℕ → V) :
    ∑ k ∈ range L, ∑ l ∈ range L, (∑ j ∈ range J, d j * (X j k * X j l)) * B (u k) (u l) =
      ∑ j ∈ range J, d j * B (lc L (X j) u) (lc L (X j) u) := by
  simp only [← quad_lc, quad, sum_mul, mul_sum]
  --> ⊢ ∑ x ∈ range L, ∑ x_1 ∈ range L, ∑ i ∈ range J, d i * (X i x * X i x_1) * (B (u x)) (u x_1) = ∑ x ∈ range J, ∑ x_1 ∈ range L, ∑ i ∈ range L, d x * (X x x_1 * (B (u x_1)) (u i) * X x i)
  rw [sum_comm (s := range J)]; refine sc fun k _ => ?_
  --> k : ℕ;  x✝ : k < L
  --> ⊢ ∑ x ∈ range L, ∑ i ∈ range J, d i * (X i k * X i x) * (B (u k)) (u x) = ∑ x ∈ range J, ∑ i ∈ range L, d x * (X x k * (B (u k)) (u i) * X x i)
  rw [sum_comm]; /-> ⊢ ∑ y ∈ range J, ∑ x ∈ range L, d y * (X y k * X y x) * (B (u k)) (u x) = … -/ exact sc fun _ _ => sc fun _ _ => by ring
theorem core3 {L} {X Z : ℕ → ℕ → ℝ} (g : ℕ → Orb) {y : ℕ → ℕ → Orb} (hy : ∀ k m, ip (o 0) (y k m) = 0)
    (h : Numerics.psd (L + L) fun k l => if k < L then (if l < L then ∑ j ∈ range L, X j k * X j l else 2 * Numerics.dl k (l - L))
      else (if l < L then 0 else ∑ j ∈ range L, Z j (k - L) * Z j (l - L))) :
    0 ≤ 2 * ∑ k ∈ range L, ∑ m ∈ range n, S.D (o 0) (o m) (g k) (y k m) + ∑ j ∈ range L, ∑ s ∈ range 2,
      (⟪S.E s (o 0) (lc L (X j) g), S.E s (o 0) (lc L (X j) g)⟫ +
        ⟪S.O n o (fun m => lc L (Z j) (y · m)) s, S.O n o (fun m => lc L (Z j) (y · m)) s⟫) := by
  have b (s) := block_inner (A := fun k l => ∑ j ∈ range L, X j k * X j l) (B := fun k l => 2 * Numerics.dl k l)
    (C := fun k l => ∑ j ∈ range L, Z j k * Z j l) h (fun k => S.E s (o 0) (g k)) (fun k => S.O n o (y k) s)
  --> b : ∀ (s : ℕ), 0 ≤ ∑ i ∈ range L, ∑ j ∈ range L, ((∑ j_1 ∈ range L, X j_1 i * X j_1 j) * ⟪S.E s (o 0) (g i), S.E s (o 0) (g j)⟫ + 2 * Numerics.dl i j * ⟪S.E s (o 0) (g i), S.O n o (y j) s⟫ + (∑ j_1 ∈ range L, Z j_1 i * Z j_1 j) * ⟪S.O n o (y i) s, S.O n o (y j) s⟫)
  have gs := gram_sum IN L L (fun _ => 1)
  --> gs : ∀ (X : ℕ → ℕ → ℝ) (u : ℕ → Fock), ∑ k ∈ range L, ∑ l ∈ range L, (∑ j ∈ range L, 1 * (X j k * X j l)) * (IN (u k)) (u l) = ∑ j ∈ range L, 1 * (IN (lc L (X j) u)) (lc L (X j) u)
  simp only [one_mul, IN_eq] at gs
  --> gs : ∀ (X : ℕ → ℕ → ℝ) (u : ℕ → Fock), ∑ x ∈ range L, ∑ l ∈ range L, (∑ x_1 ∈ range L, X x_1 x * X x_1 l) * ⟪u x, u l⟫ = ∑ j ∈ range L, ⟪lc L (X j) u, lc L (X j) u⟫
  have d (F : ℕ → ℕ → ℝ) : ∑ k ∈ range L, ∑ l ∈ range L, 2 * Numerics.dl k l * F k l = 2 * ∑ k ∈ range L, F k k := by
    rw [mul_sum]; /-> ⊢ ∑ k ∈ range L, ∑ l ∈ range L, 2 * Numerics.dl k l * F k l = ∑ i ∈ range L, 2 * F i i -/ exact sc fun k hk => by simp [dl_eq, hk]
  have e (s z) : S.E s (o 0) (lc L z g) = lc L z fun k => S.E s (o 0) (g k) := by simp [St.E, lc]
  simp only [sum_add_distrib, gs, d] at b
  --> b : ∀ (s : ℕ), 0 ≤ ∑ j ∈ range L, ⟪lc L (X j) fun x => S.E s (o 0) (g x), lc L (X j) fun x => S.E s (o 0) (g x)⟫ + 2 * ∑ k ∈ range L, ⟪S.E s (o 0) (g k), S.O n o (y k) s⟫ + ∑ j ∈ range L, ⟪lc L (Z j) fun x => S.O n o (y x) s, lc L (Z j) fun x => S.O n o (y x) s⟫
  simp only [D_O S _ (hy _), sum2, sum_add_distrib, O_lc, e]
  linarith [b 0, b 1]
end PA
end
end

-- Module Coul
section
/-! The Coulomb form is dual to the kinetic energy. The Gaussian Poincaré inequality. -/
noncomputable section
namespace PA
open QM Finset Real Filter Topology

def coul : BF := mkSym (fun u v => rep u.f v.f) (posKernel_coulomb Orb.rapid).symm
  (fun u v w => by simpa using rep_lin u v w 1 1) (fun c u w => by simpa using rep_lin u u w c 0)
theorem coul_eq (u v : Orb) : coul u v = rep u.f v.f := rfl
theorem coul_comm (u v) : coul u v = coul v u := (posKernel_coulomb Orb.rapid).symm u v
theorem coul_nonneg (u) : 0 ≤ coul u u := by
  simpa [coul_eq, rep] using (posKernel_coulomb Orb.rapid).nonneg 1 (fun _ => 1) (fun _ => u)
theorem coul_G {P Q : Par} (h : 0 < P 0) (k : 0 < Q 0) :
    coul (G P) (G Q) = giP P * giP Q * Numerics.sft (1 / P 0 + 1 / Q 0) (‖cen P - cen Q‖ ^ 2) := by
  rw [coul_eq, G_f h, G_f k, rep_gs h k]

theorem pd_dir (w : Space → ℝ) (v x : Space) : fderiv ℝ w x v = ∑ k, v k * pd (unit k) w x := by
  have : v = ∑ k, v k • unit k := by ext j; fin_cases j <;> simp [unit, Fin.sum_univ_three]
  conv_lhs => rw [this]
  simp [pd]

theorem weight_field (k : Fin 3) : Weight fun x : Space => -(x k / ‖x‖ ^ 3) := by
  refine Weight.mono (g := fun x : Space => 1 / ‖x - 0‖ ^ 2) (by fun_prop)
    (Measurable.aestronglyMeasurable (by fun_prop)) fun x => ?_
  rcases eq_or_ne x 0 with rfl | h
  · simp
  have := norm_pos_iff.2 h
  have b : |x k| ≤ ‖x‖ := PiLp.norm_apply_le x k
  rw [abs_neg, abs_div, abs_of_pos (pow_pos this 3), sub_zero]
  calc _ ≤ ‖x‖ / ‖x‖ ^ 3 := by gcongr
    _ = _ := by field_simp

theorem poisson0 {w : Space → ℝ} (hw : Test w) : ∫ y, 1 / ‖y - 0‖ * lap w y = -(4 * π) * w 0 := by
  have wd (k : Fin 3) : WeakDeriv (unit k) (fun x : Space => 1 / ‖x - 0‖) fun x => -(x k / ‖x‖ ^ 3) := by
    refine .of_lines (by fun_prop) (weight_field k) ?_
    --> ⊢ ∀ᵐ (x : Space), (Continuous fun t => 1 / ‖x + t • unit k - 0‖) ∧ {t | ¬HasDerivAt (fun t => 1 / ‖x + t • unit k - 0‖) (-((x + t • unit k).ofLp k / ‖x + t • unit k‖ ^ 3)) t}.Countable
    filter_upwards [ae_line_misses (.id ℝ Space) Function.surjective_id 0 (unit k)] with x hx
    --> x : Space;  hx : ∀ (t : ℝ), (ContinuousLinearMap.id ℝ Space) (x + t • unit k) ≠ 0
    have d (t : ℝ) : HasDerivAt (fun t : ℝ => 1 / ‖x + t • unit k - 0‖)
        (-((x + t • unit k) k / ‖x + t • unit k‖ ^ 3)) t := by
      have p : 0 < ‖x + t • unit k‖ := norm_pos_iff.2 (hx t)
      have := ((((hasDerivAt_id t).smul_const (unit k)).const_add x).norm_sq).sqrt (pow_pos p 2).ne'
      --> this : HasDerivAt (fun y => √(‖x + id y • unit k‖ ^ 2)) (2 * inner ℝ (x + id t • unit k) (1 • unit k) / (2 * √(‖x + id t • unit k‖ ^ 2))) t
      simp only [sqrt_sq (norm_nonneg _), id] at this
      --> this : HasDerivAt (fun y => ‖x + y • unit k‖) (2 * inner ℝ (x + t • unit k) (1 • unit k) / (2 * ‖x + t • unit k‖)) t
      simp only [sub_zero, one_div]
      --> ⊢ HasDerivAt (fun t => ‖x + t • unit k‖⁻¹) (-((x + t • unit k).ofLp k / ‖x + t • unit k‖ ^ 3)) t
      refine (this.inv p.ne').congr_deriv ?_
      --> ⊢ -(2 * inner ℝ (x + t • unit k) (1 • unit k) / (2 * ‖x + t • unit k‖)) / ‖x + t • unit k‖ ^ 2 = -…
      rw [one_smul, show inner ℝ (x + t • unit k) (unit k) = (x + t • unit k) k by
        rw [unit, EuclideanSpace.inner_single_right]; /-> ⊢ 1 * (starRingEnd ((fun x => ℝ) k)) ((x + t • EuclideanSpace.single k 1).ofLp k) = (x + t • EuclideanSpace.single k 1).ofLp k -/ simp]
      --> ⊢ -(2 * (x + t • unit k).ofLp k / (2 * ‖x + t • unit k‖)) / ‖x + t • unit k‖ ^ 2 = …
      field_simp
    exact ⟨continuous_iff_continuousAt.2 fun t => (d t).continuousAt, by simp only [d]; /-> ⊢ {t | ¬True}.Countable -/ simp⟩
  have i1 (k) : Integrable fun x : Space => -(x k / ‖x‖ ^ 3) * pd (unit k) w x :=
    ((weight_field k).mul_rapid (by fun_prop)).integrable
  simp only [lap, mul_sum]
  --> ⊢ ∫ (y : Space), ∑ i, 1 / ‖y - 0‖ * pd (unit i) (pd (unit i) w) y = -(4 * π) * w 0
  rw [integral_finsetSum _ fun k _ => by fun_prop]
  --> ⊢ ∑ i, ∫ (a : Space), 1 / ‖a - 0‖ * pd (unit i) (pd (unit i) w) a = -(4 * π) * w 0
  simp only [fun k => (wd k).by_parts (pd (unit k) w) (by fun_prop), sum_neg_distrib]
  --> ⊢ -∑ x, ∫ (x_1 : Space), -(x_1.ofLp x / ‖x_1‖ ^ 3) * pd (unit x) w x_1 = -(4 * π) * w 0
  rw [← integral_finsetSum _ fun k _ => i1 k, integral_radius_solidAngle (integrable_finsetSum _ fun k _ => i1 k)]
  --> ⊢ -∫ (r : ℝ) in Set.Ioi 0, r ^ 2 * ∫ (ω : Space), ∑ i, -((r • ω).ofLp i / ‖r • ω‖ ^ 3) * pd (unit i) w (r • ω) ∂solidAngle = -(4 * π) * w 0
  have cf : Continuous (fderiv ℝ w) := hw.smooth.continuous_fderiv (by simp)
  have un : ∀ᵐ ω ∂solidAngle, ‖ω‖ = 1 := Sphere.ae_norm
  obtain ⟨R, R0, hR⟩ := (hw.compact.fderiv ℝ).exists_pos_le_norm
  --> R : ℝ;  R0 : 0 < R;  hR : ∀ (x : Space), R ≤ ‖x‖ → fderiv ℝ w x = 0
  obtain ⟨C, hC⟩ := (hw.compact.fderiv ℝ).exists_bound_of_continuous cf
  --> C : ℝ;  hC : ∀ (x : Space), ‖fderiv ℝ w x‖ ≤ C
  rw [setIntegral_congr_fun measurableSet_Ioi (g := fun r => -∫ ω, fderiv ℝ w (r • ω) ω ∂solidAngle)]
  swap
  --> ⊢ Set.EqOn (fun r => …) (fun r => -∫ (ω : Space), (fderiv ℝ w (r • ω)) ω ∂solidAngle) (Set.Ioi 0)
  · intro r (hr : 0 < r)
    --> r : ℝ;  hr : 0 < r
    --> ⊢ (fun r => r ^ 2 * ∫ (ω : Space), ∑ i, -((r • ω).ofLp i / ‖r • ω‖ ^ 3) * pd (unit i) w (r • ω) ∂solidAngle) r = (fun r => -∫ (ω : Space), (fderiv ℝ w (r • ω)) ω ∂solidAngle) r
    simp only [← integral_const_mul, ← integral_neg]
    --> ⊢ ∫ (a : Space), r ^ 2 * ∑ x, -((r • a).ofLp x / ‖r • a‖ ^ 3) * pd (unit x) w (r • a) ∂solidAngle = ∫ (a : Space), -(fderiv ℝ w (r • a)) a ∂solidAngle
    refine solidAngle_congr fun ω h => ?_
    --> ω : Space;  h : ‖ω‖ = 1
    --> ⊢ r ^ 2 * ∑ x, -((r • ω).ofLp x / ‖r • ω‖ ^ 3) * pd (unit x) w (r • ω) = -(fderiv ℝ w (r • ω)) ω
    rw [pd_dir, mul_sum, ← sum_neg_distrib]
    --> ⊢ ∑ i, r ^ 2 * (-((r • ω).ofLp i / ‖r • ω‖ ^ 3) * pd (unit i) w (r • ω)) = ∑ x, -(ω.ofLp x * pd (unit x) w (r • ω))
    refine sum_congr rfl fun k _ => ?_
    --> k : Fin 3;  x✝ : k ∈ univ
    --> ⊢ r ^ 2 * (-((r • ω).ofLp k / ‖r • ω‖ ^ 3) * pd (unit k) w (r • ω)) = -(ω.ofLp k * pd (unit k) w (r • ω))
    simp only [norm_smul, h, norm_of_nonneg hr.le, PiLp.smul_apply, smul_eq_mul]
    --> ⊢ r ^ 2 * (-(r * ω.ofLp k / (r * 1) ^ 3) * pd (unit k) w (r • ω)) = -(ω.ofLp k * pd (unit k) w (r • ω))
    field_simp
  --> ⊢ -∫ (x : ℝ) in Set.Ioi 0, -∫ (ω : Space), (fderiv ℝ w (x • ω)) ω ∂solidAngle = -(4 * π) * w 0
  have : Integrable (Function.uncurry fun (r : ℝ) ω => fderiv ℝ w (r • ω) ω) ((volume.restrict (Set.Ioi 0)).prod solidAngle) := by
    refine Integrable.mono' (g := fun p => (Set.Icc (-R) R).indicator (fun _ => C) p.1 * 1)
      (Integrable.mul_prod (g := fun _ => (1 : ℝ)) ((continuous_const.integrableOn_Icc).integrable_indicator measurableSet_Icc)
        (integrable_const _)) (Continuous.aestronglyMeasurable ((cf.comp (by fun_prop)).clm_apply continuous_snd)) ?_
    --> ⊢ ∀ᵐ (a : ℝ × Space) ∂(volume.restrict (Set.Ioi 0)).prod solidAngle, ‖Function.uncurry (fun r ω => (fderiv ℝ w (r • ω)) ω) a‖ ≤ (Set.Icc (-R) R).indicator (fun x => C) a.1 * 1
    filter_upwards [Measure.quasiMeasurePreserving_snd.ae un] with p hp
    --> p : ℝ × Space;  hp : ‖p.2‖ = 1
    --> ⊢ ‖Function.uncurry (fun r ω => (fderiv ℝ w (r • ω)) ω) p‖ ≤ (Set.Icc (-R) R).indicator (fun x => C) p.1 * 1
    by_cases m : p.1 ∈ Set.Icc (-R) R
    --> m : p.1 ∈ Set.Icc (-R) R
    · rw [Set.indicator_of_mem m, ← hp]; /-> ⊢ ‖Function.uncurry (fun r ω => (fderiv ℝ w (r • ω)) ω) p‖ ≤ C * ‖p.2‖ -/ exact (fderiv ℝ w _).le_of_opNorm_le (hC _) _
    --> m : p.1 ∉ Set.Icc (-R) R
    · rw [Set.indicator_of_notMem m, Function.uncurry, hR]; /-> ⊢ ‖0 p.2‖ ≤ 0 * 1 -/ simp
      --> ⊢ R ≤ ‖p.1 • p.2‖
      rw [norm_smul, hp, mul_one]; /-> ⊢ R ≤ ‖p.1‖ -/ exact (not_le.1 fun h => m (abs_le.1 h)).le
  rw [integral_neg, integral_integral_swap this, solidAngle_congr (g := fun _ => -w 0), integral_solidAngle continuous_const]
  --> ⊢ - -∫ (θ : ℝ) in 0..π, ∫ (φ : ℝ) in -π..π, sin θ * -w 0 = -(4 * π) * w 0
  · simp; /-> ⊢ (1 + 1) * ((π + π) * w 0) = 4 * π * w 0 -/ ring
  --> ⊢ ∀ (ω : Space), ‖ω‖ = 1 → ∫ (x : ℝ) in Set.Ioi 0, (fderiv ℝ w (x • ω)) ω = -w 0
  intro ω h
  --> ω : Space;  h : ‖ω‖ = 1
  have c : HasCompactSupport fun r : ℝ => w (r • ω) :=
    hw.compact.comp_isClosedEmbedding (isClosedEmbedding_smul_left (by rintro rfl; /-> h : ‖0‖ = 1  ⊢ False -/ simp at h))
  have := c.integral_Ioi_deriv_eq ((hw.smooth.of_le (by simp)).comp (by fun_prop)) 0
  --> this : ∫ (x : ℝ) in Set.Ioi 0, deriv (w ∘ fun r => r • ω) x = -(w ∘ fun r => r • ω) 0
  rw [Function.comp_apply, zero_smul] at this; rw [← this]; congr 1; ext r
  --> this : ∫ (x : ℝ) in Set.Ioi 0, deriv (w ∘ fun r => r • ω) x = -w 0;  r : ℝ
  --> ⊢ (fderiv ℝ w (r • ω)) ω = deriv (w ∘ fun r => r • ω) r
  have := (((hw.smooth.differentiable (by simp)) _).hasFDerivAt.comp_hasDerivAt r ((hasDerivAt_id r).smul_const ω)).deriv
  --> this : deriv (w ∘ fun y => id y • ω) r = (fderiv ℝ w (id r • ω)) (1 • ω)
  rw [one_smul] at this; /-> this : deriv (w ∘ fun y => id y • ω) r = (fderiv ℝ w (id r • ω)) ω -/ exact this.symm

theorem poisson {w : Space → ℝ} (hw : Test w) (x : Space) : ∫ y, lap w y / ‖x - y‖ = -(4 * π) * w x := …  -- left out, as it's proved elsewhere

theorem dual (f w : Orb) : 2 * ip f w ≤ coul f f / (2 * π) + kin w w := by
  have pp := pi_pos
  --> pp : 0 < π
  have key {w : Space → ℝ} (hw : Test w) : 2 * ∫ x, f.f x * w x ≤ coul f f / (2 * π) + (∫ x, gradSq w x) / 2 := by
    have l : Rapid (lap w) := by unfold lap; /-> ⊢ Rapid fun x => ∑ k, pd (unit k) (pd (unit k) w) x -/ fun_prop
    have := coulomb_tangent_le f.rapid (l.const_mul (-1 / 2))
    --> this : (2 * ∫ (x : Space) (y : Space), f.f x * (-1 / 2 * lap w y) / ‖x - y‖) - ∫ (x : Space) (y : Space), -1 / 2 * lap w x * (-1 / 2 * lap w y) / ‖x - y‖ ≤ ∫ (x : Space) (y : Space), f.f x * f.f y / ‖x - y‖
    have e (h : Space → ℝ) (x) : ∫ y, h x * (-1 / 2 * lap w y) / ‖x - y‖ = 2 * π * (h x * w x) := by
      simp only [mul_div_assoc, integral_const_mul, poisson hw]; /-> ⊢ h x * (-1 / 2 * (-(4 * π) * w x)) = 2 * π * (h x * w x) -/ ring
    have g : ∫ x, lap w x * w x = -∫ x, gradSq w x := by
      simp only [lap, gradSq, sum_mul]
      --> ⊢ ∫ (x : Space), ∑ i, pd (unit i) (pd (unit i) w) x * w x = -∫ (x : Space), ∑ k, pd (unit k) w x ^ 2
      rw [integral_finsetSum _ fun _ _ => by fun_prop, integral_finsetSum _ fun _ _ => by fun_prop, ← sum_neg_distrib]
      --> ⊢ ∑ i, ∫ (a : Space), pd (unit i) (pd (unit i) w) a * w a = ∑ x, -∫ (a : Space), pd (unit x) w a ^ 2
      refine sum_congr rfl fun k _ => ?_
      --> k : Fin 3;  x✝ : k ∈ univ
      --> ⊢ ∫ (a : Space), pd (unit k) (pd (unit k) w) a * w a = -∫ (a : Space), pd (unit k) w a ^ 2
      simp only [sq]; /-> ⊢ ∫ (a : Space), pd (unit k) (pd (unit k) w) a * w a = -∫ (a : Space), pd (unit k) w a * pd (unit k) w a -/ rw [by_parts (f := pd (unit k) w) (by fun_prop) hw.trial, neg_neg]
    simp only [e f.f, e fun x => -1 / 2 * lap w x] at this
    --> this : (2 * ∫ (x : Space), 2 * π * (f.f x * w x)) - ∫ (x : Space), 2 * π * (-1 / 2 * lap w x * w x) ≤ …
    simp only [mul_assoc (-1 / 2 : ℝ), integral_const_mul, g] at this
    --> this : 2 * (2 * π * ∫ (a : Space), f.f a * w a) - 2 * π * (-1 / 2 * -∫ (x : Space), gradSq w x) ≤ …
    rw [← sub_le_iff_le_add, le_div_iff₀ (by positivity), coul_eq, rep]; /-> ⊢ ((2 * ∫ (x : Space), f.f x * w x) - (∫ (x : Space), gradSq w x) / 2) * (2 * π) ≤ ∫ (x : Space) (y : Space), f.f x * f.f y / ‖x - y‖ -/ linarith
  obtain ⟨F, hF⟩ := w.trial.exists_approximates
  --> F : ℕ → Space → ℝ;  hF : Approximates F w.f
  rw [kin_self]
  --> ⊢ 2 * (ip f) w ≤ (coul f) f / (2 * π) + (∫ (x : Space), gradSq w.f x) / 2
  exact le_of_tendsto_of_tendsto' ((hF.value.integral_mul f.rapid.weight).const_mul 2)
    ((hF.gradSq.integral.div_const 2).const_add _) fun n => key (hF.test n)

def wk (g u : Orb) : ℝ := ∫ x, g.f x * gradSq u.f x
theorem poinc {P : Par} (h : 0 < P 0) (u : Orb) :
    ip u (mul (G P) u) ≤ wk (G P) u / (2 * P 0) + ip (G P) u ^ 2 / giP P := by
  have := gaussian_poincare h (cen P) 1 u.trial
  --> this : (2 * P 0 * ↑1 * ∫ (x : Space), rexp (-P 0 * ‖x - cen P‖ ^ 2) * u.f x ^ 2) - ∑ m ∈ shellsBelow 1, 2 * P 0 * (↑1 - ↑(m 0) - ↑(m 1) - ↑(m 2)) * (∫ (x : Space), oscillatorState (fun x => P 0) (cen P) m x * rexp (-(P 0 / 2) * ‖x - cen P‖ ^ 2) * u.f x) ^ 2 ≤ ∫ (x : Space), rexp (-P 0 * ‖x - cen P‖ ^ 2) * gradSq u.f x
  have pp := pi_pos
  --> pp : 0 < π
  have e (x) : oscillatorState (fun _ => P 0) (cen P) ![0, 0, 0] x * exp (-(P 0 / 2) * ‖x - cen P‖ ^ 2) * u.f x =
      √√(P 0 / π) ^ 3 * (exp (-P 0 * ‖x - cen P‖ ^ 2) * u.f x) := by
    have : exp (-P 0 * ‖x - cen P‖ ^ 2) = (∏ k, exp (-(P 0 / 2) * (x k - cen P k) ^ 2)) * exp (-(P 0 / 2) * ‖x - cen P‖ ^ 2) := by
      rw [← exp_sum, ← exp_add, nsq, Fin.sum_univ_three]; congr 1; simp; /-> ⊢ -(P 0 * ((x.ofLp 0 - (cen P).ofLp 0) ^ 2 + (x.ofLp 1 - (cen P).ofLp 1) ^ 2 + (x.ofLp 2 - (cen P).ofLp 2) ^ 2)) = -(P 0 / 2 * (x.ofLp 0 - (cen P).ofLp 0) ^ 2) + -(P 0 / 2 * (x.ofLp 1 - (cen P).ofLp 1) ^ 2) + -(P 0 / 2 * (x.ofLp 2 - (cen P).ofLp 2) ^ 2) + -(P 0 / 2 * ((x.ofLp 0 - (cen P).ofLp 0) ^ 2 + (x.ofLp 1 - (cen P).ofLp 1) ^ 2 + (x.ofLp 2 - (cen P).ofLp 2) ^ 2)) -/ ring
    rw [this]; simp [oscillatorState, oscillatorMode, Fin.prod_univ_three]; ring
  --> e : ∀ (x : Space), oscillatorState (fun x => P 0) (cen P) ![0, 0, 0] x * rexp (-(P 0 / 2) * ‖x - cen P‖ ^ 2) * u.f x = √√(P 0 / π) ^ 3 * (rexp (-P 0 * ‖x - cen P‖ ^ 2) * u.f x)
  simp only [sum_shellsBelow, sum_range_one, Nat.sub_zero, e, integral_const_mul] at this
  --> this : … - 2 * P 0 * (↑1 - ↑(![0, 0, 0] 0) - ↑(![0, 0, 0] 1) - ↑(![0, 0, 0] 2)) * (√√(P 0 / π) ^ 3 * ∫ (a : Space), rexp (-P 0 * ‖a - cen P‖ ^ 2) * u.f a) ^ 2 ≤ …
  have q : (√√(P 0 / π) ^ 3) ^ 2 = (√(π / P 0) ^ 3)⁻¹ := by
    rw [pow_right_comm, sq_sqrt (sqrt_nonneg _), ← inv_pow, ← sqrt_inv, inv_div]
  rw [mul_pow, q] at this
  --> this : … - … * ((√(π / P 0) ^ 3)⁻¹ * (∫ (a : Space), …) ^ 2) ≤ …
  have r (a b c : ℝ) : a * (b * (c * a)) = b * (c * a ^ 2) := by ring
  simp only [ip_eq, wk, mul_f, G_f h, gs_eq h, giP_eq h, mul_assoc (peak P), r, integral_const_mul]
  --> ⊢ peak P * ∫ (a : Space), rexp (-P 0 * ‖a - cen P‖ ^ 2) * u.f a ^ 2 ≤ (peak P * ∫ (a : Space), rexp (-P 0 * ‖a - cen P‖ ^ 2) * gradSq u.f a) / (2 * P 0) + (peak P * ∫ (a : Space), rexp (-P 0 * ‖a - cen P‖ ^ 2) * u.f a) ^ 2 / (peak P * √(π / P 0) ^ 3)
  have k : 0 < peak P := exp_pos _
  have s : 0 < √(π / P 0) ^ 3 := by positivity
  generalize √(π / P 0) ^ 3 = S at *
  --> S : ℝ;  this : … - … * (S⁻¹ * …) ≤ …;  q : (√√(P 0 / π) ^ 3) ^ 2 = S⁻¹;  s : 0 < S
  --> ⊢ … ≤ … + … / (peak P * S)
  generalize (∫ x, exp (-P 0 * ‖x - cen P‖ ^ 2) * u.f x ^ 2) = A at *
  --> A : ℝ;  this : 2 * P 0 * ↑1 * A - … ≤ …  ⊢ peak P * A ≤ …
  generalize (∫ x, exp (-P 0 * ‖x - cen P‖ ^ 2) * u.f x) = B at *
  --> B : ℝ;  this : 2 * P 0 * ↑1 * A - … * (S⁻¹ * B ^ 2) ≤ …
  --> ⊢ peak P * A ≤ … + (peak P * B) ^ 2 / (peak P * S)
  generalize (∫ x, exp (-P 0 * ‖x - cen P‖ ^ 2) * gradSq u.f x) = C at *
  --> C : ℝ
  --> this : 2 * P 0 * ↑1 * A - 2 * P 0 * (↑1 - ↑(![0, 0, 0] 0) - ↑(![0, 0, 0] 1) - ↑(![0, 0, 0] 2)) * (S⁻¹ * B ^ 2) ≤ C
  --> ⊢ peak P * A ≤ peak P * C / (2 * P 0) + (peak P * B) ^ 2 / (peak P * S)
  simp at this
  --> this : 2 * P 0 * A ≤ C + 2 * P 0 * (S⁻¹ * B ^ 2)
  field_simp at this ⊢
  --> this : 2 * P 0 * A * S ≤ C * S + 2 * P 0 * B ^ 2  ⊢ 2 * P 0 * A * S ≤ C * S + 2 * P 0 * B ^ 2
  linarith
end PA
end
end

-- Module Tab
def Tab.Facts : Prop :=
  (∀ «p» : ℕ, «p» < Numerics.«nB» → ((0 : ℝ) < (Numerics.«BP» «p» (0 : ℕ)))) ∧
  (∀ «k» : ℕ, «k» < Numerics.«nT» → ((0 : ℝ) < (Numerics.«TP» «k» (0 : ℕ)))) ∧
  (∀ «f» : ℕ, «f» < Numerics.«nFr» → (((Numerics.«fTerm» «f») < Numerics.«nT») ∧ (∀ «a» : ℕ, «a» < (Numerics.«fN» «f») → (((Numerics.«fI» «f» «a») < Numerics.«nB») ∧ ((0 : ℝ) < (Numerics.«fP» «f» «a» (0 : ℕ))))))) ∧
  (∀ «f» : ℕ, «f» < Numerics.«nFr» → (Numerics.psd (Numerics.«fN» «f») fun «i» «j» : ℕ => (((Numerics.«dl» «i» «j») * (1 : ℝ)) - (∑ «a» ∈ Finset.range («i» + (1 : ℕ)), ((Numerics.«fX» «f» «i» «a») * (Numerics.«fSX» «f» «j» «a»)))))) ∧
  True
section
/-! The basis, and fitting under a Gaussian weight. -/
noncomputable section
namespace PA
open QM Finset Real Numerics

def φ (p : ℕ) : Orb := G (BP p)
def term (k : ℕ) : Orb := G (TP k)
def fw (f : ℕ) : Orb := G (fH f)
def ft (f a : ℕ) : Orb := G (fP f a)
def fx (f j : ℕ) : Orb := lc (j + 1) (fX f j) (ft f)
def fR (f : ℕ) : Orb →ₗ[ℝ] Orb := .id - ∑ j ∈ range (fN f), (ip (fx f j)).smulRight (fx f j)
theorem fR_eq (f r) : fR f r = r - lc (fN f) (fun j => ip (fx f j) r) (fx f) := by simp [fR, lc]
/-- The weight of `e` under a frame. -/
def fE (f : ℕ) (e : Orb) : ℝ := ip e (mul (term (fTerm f)) e)

def bil (n m : ℕ) (A : ℕ → ℕ → ℝ) (x y : ℕ → ℝ) : ℝ := ∑ i ∈ range n, ∑ j ∈ range m, x i * A i j * y j
section
variable {n m : ℕ} (A B : ℕ → ℕ → ℝ) (x y : ℕ → ℝ)
theorem bil_add : bil n m (fun i j => A i j + B i j) x y = bil n m A x y + bil n m B x y := by
  simp only [bil, mul_add, add_mul, sum_add_distrib]
theorem bil_sub : bil n m (fun i j => A i j - B i j) x y = bil n m A x y - bil n m B x y := by
  simp only [bil, mul_sub, sub_mul, sum_sub_distrib]
theorem bil_mul (c : ℝ) : bil n m (fun i j => c * A i j) x y = c * bil n m A x y := by
  simp only [bil, mul_sum]; exact sc fun _ _ => sc fun _ _ => by ring
theorem bil_sum (k) (A : ℕ → ℕ → ℕ → ℝ) : bil n m (fun i j => ∑ l ∈ range k, A l i j) x y = ∑ l ∈ range k, bil n m (A l) x y := by
  induction k with
  | zero => simp [bil]
  | succ k ih => simp only [sum_range_succ, bil_add, ih]
theorem bil_outer (a b : ℕ → ℝ) : bil n m (fun i j => a i * b j) x y = (∑ i ∈ range n, x i * a i) * ∑ j ∈ range m, y j * b j := by
  rw [sum_mul_sum]; exact sc fun _ _ => sc fun _ _ => by ring
theorem bil_flip : bil n m (fun i j => A j i) x y = bil m n A y x := by
  rw [bil, sum_comm]; exact sc fun _ _ => sc fun _ _ => by ring
theorem bil_congr {A B : ℕ → ℕ → ℝ} (h : ∀ i < n, ∀ j < m, A i j = B i j) (x y) : bil n m A x y = bil n m B x y :=
  sc fun i hi => sc fun j hj => by rw [h i hi j hj]
theorem bil_lc {A : ℕ → ℕ → ℝ} (B : BF) {u w : ℕ → Orb} (h : ∀ i < n, ∀ j < m, A i j = B (u i) (w j)) (x y) :
    bil n m A x y = B (lc n x u) (lc m y w) := by
  rw [bil_congr h, lcL]; refine sc fun i _ => ?_; rw [lcR, mul_sum]; /-> i : ℕ;  x✝ : i < n  ⊢ ∑ j ∈ range m, x i * (fun i j => (B (u i)) (w j)) i j * y j = ∑ i_1 ∈ range m, x i * (y i_1 * (B (u i)) (w i_1)) -/ exact sc fun j _ => by ring
theorem bil_col : bil n m A x y = ∑ j ∈ range m, y j * ∑ i ∈ range n, x i * A i j := by
  rw [bil, sum_comm]; simp only [mul_sum]; /-> ⊢ ∑ y_1 ∈ range m, ∑ x_1 ∈ range n, x x_1 * A x_1 y_1 * y y_1 = ∑ x_1 ∈ range m, ∑ i ∈ range n, y x_1 * (x i * A i x_1) -/ exact sc fun _ _ => sc fun _ _ => by ring
theorem scatter (c : ℕ → ℝ) {e : ℕ → ℕ} (h : ∀ i < n, e i < m) :
    ∑ p ∈ range m, x p * ∑ i ∈ range n, (if e i = p then c i else 0) = ∑ i ∈ range n, c i * x (e i) := by
  simp only [mul_comm (x _)]; /-> ⊢ ∑ x_1 ∈ range m, (∑ i ∈ range n, if e i = x_1 then c i else 0) * x x_1 = ∑ i ∈ range n, c i * x (e i) -/ exact lc_scatter c x h
end
theorem amgm (r w : Orb) {η : ℝ} (h : 0 < η) : 0 ≤ 2 * ip r w + η * ip w w + ip r r / η := by
  refine (div_nonneg (ip_nonneg (r + η • w)) h.le).trans_eq ?_
  --> ⊢ (ip (r + η • w)) (r + η • w) / η = 2 * (ip r) w + η * (ip w) w + (ip r) r / η
  simp [ip_comm w r]; field_simp; /-> ⊢ (ip r) r + η * (ip r) w + η * ((ip r) w + η * (ip w) w) = η * ((ip r) w * 2 + η * (ip w) w) + (ip r) r -/ ring

variable (F : Tab.Facts)
include F
theorem Sm_eq {p q} (hp : p < nB) (hq : q < nB) : Sm p q = ip (φ p) (φ q) := (ip_G (F.1 p hp) (F.1 q hq)).symm
variable {f : ℕ} (hf : f < nFr)
include hf
theorem fH_pos : 0 < fH f 0 := half_pos (F.2.1 _ (F.2.2.1 f hf).1)
theorem fw_mul {P : Par} (h : 0 < P 0 - fH f 0) : mul (fw f) (G fun d => P d - fH f d) = G P := by
  rw [fw, mul_G (fH_pos F hf) h]; congr 1; ext; /-> ⊢ (fH f + fun d => P d - fH f d) x✝ = P x✝ -/ simp
theorem fE_eq (e) : fE f e = ip (mul (fw f) e) (mul (fw f) e) := by
  rw [ip_mul, ← mul_assoc', fw, mul_G (fH_pos F hf) (fH_pos F hf), fE, term]; congr; ext; /-> ⊢ TP (fTerm f) x✝ = (fH f + fH f) x✝ -/ simp [fH]
theorem fR_le (r) : ip (fR f r) (fR f r) ≤ ip r r - ∑ j ∈ range (fN f), ip (fx f j) r * ip (fx f j) r := by
  have P := (F.2.2.1 f hf).2
  --> P : ∀ a < fN f, fI f a < nB ∧ 0 < fP f a 0
  have := gram_le (B := ip) (u := fx f) (d := fun _ => 1) (F.2.2.2.1 f hf) (fun i hi j hj => toL fun a ha =>
    (if_pos ⟨hj, by omega⟩).trans (toR fun b hb => (if_pos ⟨by omega, by omega⟩).trans
      (ip_G (P a (by omega)).2 (P b (by omega)).2).symm)) fun j => ip (fx f j) r
  --> this : (ip (lc (fN f) (fun j => (ip (fx f j)) r) (fx f))) (lc (fN f) (fun j => (ip (fx f j)) r) (fx f)) ≤ ∑ i ∈ range (fN f), 1 * (ip (fx f i)) r ^ 2
  simp only [one_mul, sq] at this
  --> this : … ≤ ∑ x ∈ range (fN f), (ip (fx f x)) r * (ip (fx f x)) r
  simp only [fR_eq, map_sub, LinearMap.sub_apply, ip_comm r (lc _ _ _), lcL ip _ _ _ r]; /-> ⊢ (ip r) r - ∑ i ∈ range (fN f), (ip (fx f i)) r * (ip (fx f i)) r - (∑ i ∈ range (fN f), (ip (fx f i)) r * (ip (fx f i)) r - (ip (lc (fN f) (fun j => (ip (fx f j)) r) (fx f))) (lc (fN f) (fun j => (ip (fx f j)) r) (fx f))) ≤ … -/ linarith
theorem fit_eq (r e : Orb) {β : ℕ → ℝ} (h : ∀ j < fN f, β j = ip (fx f j) r) : ip (mul (fw f) r) e = ip (fR f r) (mul (fw f) e) +
    ∑ p ∈ range nB, ip (φ p) e * ∑ a ∈ range (fN f), if fI f a = p then ∑ j ∈ range (fN f - a), fX f (a + j) a * β (a + j) else 0 := by
  have P := (F.2.2.1 f hf).2
  --> P : ∀ a < fN f, fI f a < nB ∧ 0 < fP f a 0
  rw [scatter _ _ fun a ha => (P a ha).1, fR_eq, map_sub, LinearMap.sub_apply, ip_mul, lcL, sub_add, eq_comm, sub_eq_self, sub_eq_zero]
  --> ⊢ ∑ i ∈ range (fN f), (ip (fx f i)) r * (ip (fx f i)) ((mul (fw f)) e) = ∑ i ∈ range (fN f), (∑ j ∈ range (fN f - i), fX f (i + j) i * β (i + j)) * (ip (φ (fI f i))) e
  simp only [sum_mul]
  --> ⊢ … = ∑ x ∈ range (fN f), ∑ i ∈ range (fN f - x), fX f (x + i) x * β (x + i) * (ip (φ (fI f x))) e
  rw [← sum_range_diag_flip (fN f) fun a j => fX f (a + j) a * β (a + j) * ip (φ (fI f a)) e]
  --> ⊢ … = ∑ m ∈ range (fN f), ∑ k ∈ range (m + 1), fX f (k + (m - k)) k * β (k + (m - k)) * (ip (φ (fI f k))) e
  refine sc fun j hj => ?_
  --> j : ℕ;  hj : j < fN f
  --> ⊢ (ip (fx f j)) r * (ip (fx f j)) ((mul (fw f)) e) = ∑ k ∈ range (j + 1), fX f (k + (j - k)) k * β (k + (j - k)) * (ip (φ (fI f k))) e
  rw [← h j hj, fx, lcL, mul_sum]; refine sc fun a ha => ?_
  --> a : ℕ;  ha : a < j + 1
  --> ⊢ β j * (fX f j a * (ip (ft f a)) ((mul (fw f)) e)) = fX f (a + (j - a)) a * β (a + (j - a)) * (ip (φ (fI f a))) e
  rw [Nat.add_sub_cancel' (by omega), ← ip_mul, show mul (fw f) (ft f a) = φ (fI f a) from fw_mul F hf (P a (by omega)).2]; /-> ⊢ β j * (fX f j a * (ip (φ (fI f a))) e) = fX f j a * β j * (ip (φ (fI f a))) e -/ ring
end PA
end
end

-- Module Rad
def Rad.Facts : Prop :=
  (((0 : ℕ) < Numerics.«rN») ∧ (((Numerics.«rg» (0 : ℕ)) = (0 : ℝ)) ∧ (((Numerics.«rg» Numerics.«rN») = (0 : ℝ)) ∧ ((0 : ℝ) < (Numerics.«consts» (0 : ℕ)))))) ∧
  ((∀ «j» : ℕ, «j» < ((4 : ℕ) + Numerics.«nShort») → (((0 : ℝ) < (Numerics.«bandA» «j»)) ∧ ((0 : ℝ) < … (the rest restates the numerics in Lean)
section
/-! Replacing the Coulomb potentials by sums of Gaussians. -/
noncomputable section
namespace PA
open QM Finset Real Numerics

def band (t : ℕ) (x y : Space) : ℝ := bandC t * exp (-bandA t * ‖x - y‖ ^ 2)
def short (x y : Space) : ℝ := ∑ j ∈ range nShort, band (4 + j) x y
def long {N} (x : Config N) : ℝ := ∑ i, ∑ j ∈ Iio i, ∑ t ∈ range 4, band t (x i) (x j)
def invShort (x y : Space) : ℝ := ∑ j ∈ range nQ, qC j * exp (-(qA j - bandA 4) * ‖x - y‖ ^ 2)
def St.mean (S : St) (V : Config 46 → ℝ) : ℝ := ∫ x, V x * S.ψ x ^ 2
theorem Ex.loc (S : St) (v : Orb) : Ex S (S.mean fun x => ∑ i, v.f (x i)) fun u => ip u (PA.mul v u) := by
  convert Ex.pot S v.rapid.weight using 1
  --> ⊢ (S.mean fun x => ∑ i, v.f (x i)) = ∑ i, ∫ (x : Config 46), v.f (x i) * S.ψ x ^ 2
  · simp only [St.mean, sum_mul]; /-> ⊢ ∫ (x : Config 46), ∑ i, v.f (x i) * S.ψ x ^ 2 = ∑ i, ∫ (x : Config 46), v.f (x i) * S.ψ x ^ 2 -/ exact integral_finsetSum _ fun _ _ => by fun_prop
  --> ⊢ (fun u => (ip u) ((PA.mul v) u)) = fun u => ∫ (x : Space), v.f x * u.f x ^ 2
  · ext u; simp only [ip_eq, mul_f]; congr 1; ext; /-> u : Orb;  x✝ : Space  ⊢ u.f x✝ * (v.f x✝ * u.f x✝) = v.f x✝ * u.f x✝ ^ 2 -/ ring

variable (T : Tab.Facts) (F : Rad.Facts)
include F
theorem band_slow {N t} (h : t < 4 + nShort) (i j : Fin N) : Slow fun x : Config N => band t (x i) (x j) := by
  refine (Slow.of_bounded (by fun_prop) 1 fun x => ?_).const_mul _
  --> x : Config N  ⊢ |rexp (-bandA t * ‖x i - x j‖ ^ 2)| ≤ 1
  rw [abs_exp, exp_le_one_iff]; have := (F.2.1.1 t h).1; simp only [neg_mul, neg_nonpos]; /-> this : 0 < bandA t  ⊢ 0 ≤ bandA t * ‖x i - x j‖ ^ 2 -/ positivity
theorem long_slow {N} : Slow (long (N := N)) :=
  .sum _ fun i _ => .sum _ fun j _ => .sum _ fun t ht => band_slow F (by have := mem_range.1 ht; omega) i j
theorem short_slow {N} (i j : Fin N) : Slow fun x : Config N => short (x i) (x j) :=
  .sum _ fun t ht => band_slow F (by have := mem_range.1 ht; omega) i j
theorem short_nonneg (x y) : 0 ≤ short x y := snn fun j hj => mul_nonneg (F.2.1.1 _ (by omega)).2.le (exp_pos _).le
theorem invShort_ge {x y} (h : x ≠ y) : 1 ≤ invShort x y * short x y := by
  obtain ⟨⟨n, z, e, _⟩, ⟨_, b, q⟩, _, _, _, c, q0, _⟩ := F
  --> n : 0 < rN;  z : rg 0 = 0;  e : rg rN = 0;  right✝¹ : 0 < consts 0
  --> left✝³ : ∀ j < 4 + nShort, 0 < bandA j ∧ 0 < bandC j;  b : ∀ j < nShort, bandA 4 ≤ bandA (4 + j)
  --> q : ∀ j < nQ, 0 ≤ qA j;  left✝² : ∀ a < 10, 0 < nY a ∧ ∀ j < nN a, nI a j < nT ∧ tAtom (nI a j) = a
  --> left✝¹ : ∀ i < rN, consts 1 ≤ rP1 (rg i) (rg (i + 1)) 0 + ∑ k ∈ range 6, min 0 (rP1 (rg i) (rg (i + 1)) (k + 1))
  --> left✝ : ∀ a < 10, ∀ i < rN, -nD a ≤ rP2 a (rg i) (rg (i + 1)) 0 + ∑ k ∈ range 6, min 0 (rP2 a (rg i) (rg (i + 1)) (k + 1))
  --> c : ∀ i < rN, (1 - ∑ a ∈ range nQ, ∑ j ∈ range nShort, if a = 0 ∧ j = 0 then qC a * bandC (4 + j) else 0) ≤ rP3 (rg i) (rg (i + 1)) 0 + ∑ k ∈ range 6, min 0 (rP3 (rg i) (rg (i + 1)) (k + 1))
  --> q0 : qA 0 = 0;  right✝ : True
  have r := norm_pos_iff.2 (sub_ne_zero.2 h)
  --> r : 0 < ‖x - y‖
  refine (sub_le_iff_le_add.1 ((Minorant.sum fun i hi => .sum fun j hj => minorant_gaussian (if i = 0 ∧ j = 0 then 0 else qC i * bandC (4 + j))
    (add_nonneg (q i hi) (sub_nonneg.2 (b j hj)))).le (g := rg) c n z.ge r (z ▸ r.le) (.inl e))).trans_eq ?_
  --> ⊢ (∑ j ∈ range nQ, ∑ j_1 ∈ range nShort, (if j = 0 ∧ j_1 = 0 then 0 else qC j * bandC (4 + j_1)) * rexp (-(qA j + (bandA (4 + j_1) - bandA 4)) * ‖x - y‖ ^ 2) + ∑ a ∈ range nQ, ∑ j ∈ range nShort, if a = 0 ∧ j = 0 then qC a * bandC (4 + j) else 0) = invShort x y * short x y
  rw [invShort, short, sum_mul_sum]; simp only [← sum_add_distrib]; refine sc fun i _ => sc fun j _ => ?_
  --> i : ℕ;  x✝¹ : i < nQ;  j : ℕ;  x✝ : j < nShort
  --> ⊢ ((if i = 0 ∧ j = 0 then 0 else qC i * bandC (4 + j)) * rexp (-(qA i + (bandA (4 + j) - bandA 4)) * ‖x - y‖ ^ 2) + if i = 0 ∧ j = 0 then qC i * bandC (4 + j) else 0) = qC i * rexp (-(qA i - bandA 4) * ‖x - y‖ ^ 2) * band (4 + j) x y
  rw [band, mul_mul_mul_comm, ← exp_add]; split_ifs with k
  --> k : i = 0 ∧ j = 0
  --> ⊢ 0 * … + qC i * bandC (4 + j) = qC i * bandC (4 + j) * rexp (-(qA i - bandA 4) * ‖x - y‖ ^ 2 + -bandA (4 + j) * ‖x - y‖ ^ 2)
  · obtain ⟨rfl, rfl⟩ := k; /-> x✝¹ : 0 < nQ;  x✝ : 0 < nShort  ⊢ 0 * rexp (-(qA 0 + (bandA (4 + 0) - bandA 4)) * ‖x - y‖ ^ 2) + qC 0 * bandC (4 + 0) = qC 0 * bandC (4 + 0) * rexp (-(qA 0 - bandA 4) * ‖x - y‖ ^ 2 + -bandA (4 + 0) * ‖x - y‖ ^ 2) -/ simp [q0]
  --> k : ¬(i = 0 ∧ j = 0)
  --> ⊢ qC i * bandC (4 + j) * … + 0 = qC i * bandC (4 + j) * rexp (-(qA i - bandA 4) * ‖x - y‖ ^ 2 + -bandA (4 + j) * ‖x - y‖ ^ 2)
  · rw [add_zero]; congr 2; /-> ⊢ -(qA i + (bandA (4 + j) - bandA 4)) * ‖x - y‖ ^ 2 = -(qA i - bandA 4) * ‖x - y‖ ^ 2 + -bandA (4 + j) * ‖x - y‖ ^ 2 -/ ring
include T
theorem potential_ge {x : Config 46} (d : ∀ i j, i ≠ j → x i ≠ x j) (o : ∀ i a, x i ≠ RN a) :
    radE + long x + ∑ i, ∑ j ∈ Iio i, short (x i) (x j) - ∑ i, (lc nT nucV term).f (x i) -
      ∑ i, ∑ a ∈ range 10, NZ a * nY a * (1 / ‖x i - RN a‖ ^ 2) ≤ (molecule 46 23 nuclei).potential x := by
  obtain ⟨⟨n, z, e, w⟩, ⟨b, _, _⟩, N, c1, c2, _⟩ := F
  --> n : 0 < rN;  z : rg 0 = 0;  e : rg rN = 0;  w : 0 < consts 0
  --> b : ∀ j < 4 + nShort, 0 < bandA j ∧ 0 < bandC j;  left✝ : ∀ j < nShort, bandA 4 ≤ bandA (4 + j)
  --> right✝¹ : ∀ j < nQ, 0 ≤ qA j;  N : ∀ a < 10, 0 < nY a ∧ ∀ j < nN a, nI a j < nT ∧ tAtom (nI a j) = a
  --> c1 : ∀ i < rN, consts 1 ≤ rP1 (rg i) (rg (i + 1)) 0 + ∑ k ∈ range 6, min 0 (rP1 (rg i) (rg (i + 1)) (k + 1))
  --> c2 : ∀ a < 10, ∀ i < rN, -nD a ≤ rP2 a (rg i) (rg (i + 1)) 0 + ∑ k ∈ range 6, min 0 (rP2 a (rg i) (rg (i + 1)) (k + 1))
  --> right✝ : (∀ i < rN, (1 - ∑ a ∈ range nQ, ∑ j ∈ range nShort, if a = 0 ∧ j = 0 then qC a * bandC (4 + j) else 0) ≤ rP3 (rg i) (rg (i + 1)) 0 + ∑ k ∈ range 6, min 0 (rP3 (rg i) (rg (i + 1)) (k + 1))) ∧ qA 0 = 0 ∧ True
  have ee (i j) (h : j ∈ Iio i) : consts 1 + softCoulomb mu0 ‖x i - x j‖ + ∑ t ∈ range 4, band t (x i) (x j) + short (x i) (x j) ≤ 1 / ‖x i - x j‖ := by
    have r := norm_pos_iff.2 (sub_ne_zero.2 (d i j (mem_Iio.1 h).ne'))
    --> r : 0 < ‖x i - x j‖
    have := (((minorant_poles 0 1 (by simp)).add (minorant_soft (-1) mu0)).add
      (.sum fun j hj => minorant_gaussian (-bandC j) (b j hj).1.le)).le (g := rg) c1 n z.ge r (z ▸ r.le) (.inl e)
    --> this : consts 1 ≤ 0 / ‖x i - x j‖ ^ 2 + 1 / ‖x i - x j‖ + -1 * softCoulomb mu0 ‖x i - x j‖ + ∑ j_1 ∈ range (4 + nShort), -bandC j_1 * rexp (-bandA j_1 * ‖x i - x j‖ ^ 2)
    simp only [sum_range_add, neg_mul (bandC _), sum_neg_distrib, zero_div] at this
    --> this : consts 1 ≤ 0 + 1 / ‖x i - x j‖ + -1 * softCoulomb mu0 ‖x i - x j‖ + -(∑ x_1 ∈ range 4, bandC x_1 * rexp (-bandA x_1 * ‖x i - x j‖ ^ 2) + ∑ x_1 ∈ range nShort, bandC (4 + x_1) * rexp (-bandA (4 + x_1) * ‖x i - x j‖ ^ 2))
    simp only [short, band]; /-> ⊢ … + ∑ t ∈ range 4, bandC t * rexp (-bandA t * ‖x i - x j‖ ^ 2) + ∑ j_1 ∈ range nShort, bandC (4 + j_1) * rexp (-bandA (4 + j_1) * ‖x i - x j‖ ^ 2) ≤ 1 / ‖x i - x j‖ -/ linarith
  have en (i) : ∑ a ∈ range 10, NZ a / ‖x i - RN a‖ ≤ ∑ a ∈ range 10, NZ a * nD a + ∑ a ∈ range 10, NZ a * softCoulomb mu0 ‖x i - RN a‖ +
      (lc nT nucV term).f (x i) + ∑ a ∈ range 10, NZ a * nY a * (1 / ‖x i - RN a‖ ^ 2) := by
    have : lc nT nucV term = lc 10 NZ fun a => lc (nN a) (nC a) fun j => term (nI a j) :=
      (lc_lc ..).symm.trans (lc_congr (fun _ _ => rfl) fun a ha => lc_scatter _ _ fun j hj => ((N a ha).2 j hj).1)
    rw [this]; simp only [lc, Orb.sum_f, Orb.smul_f, ← sum_add_distrib]
    --> ⊢ ∑ a ∈ range 10, NZ a / ‖x i - RN a‖ ≤ ∑ x_1 ∈ range 10, (NZ x_1 * nD x_1 + NZ x_1 * softCoulomb mu0 ‖x i - RN x_1‖ + NZ x_1 * ∑ i_1 ∈ range (nN x_1), nC x_1 i_1 * (term (nI x_1 i_1)).f (x i) + NZ x_1 * nY x_1 * (1 / ‖x i - RN x_1‖ ^ 2))
    refine sle fun a ha => ?_
    --> a : ℕ;  ha : a < 10
    --> ⊢ NZ a / ‖x i - RN a‖ ≤ NZ a * nD a + NZ a * softCoulomb mu0 ‖x i - RN a‖ + NZ a * ∑ i_1 ∈ range (nN a), nC a i_1 * (term (nI a i_1)).f (x i) + NZ a * nY a * (1 / ‖x i - RN a‖ ^ 2)
    have r := norm_pos_iff.2 (sub_ne_zero.2 (o i a))
    --> r : 0 < ‖x i - RN a‖
    have p (j hj) := T.2.1 _ ((N a ha).2 j hj).1
    --> p : ∀ j < nN a, 0 < TP (nI a j) 0
    have := (((minorant_poles (nY a) (-1) (.inl (N a ha).1)).add (minorant_soft 1 mu0)).add
      (.sum fun j hj => minorant_gaussian (nC a j) (p j hj).le)).le (g := rg) (c2 a ha) n z.ge r (z ▸ r.le) (.inl e)
    --> this : -nD a ≤ nY a / ‖x i - RN a‖ ^ 2 + -1 / ‖x i - RN a‖ + 1 * softCoulomb mu0 ‖x i - RN a‖ + ∑ j ∈ range (nN a), nC a j * rexp (-TP (nI a j) 0 * ‖x i - RN a‖ ^ 2)
    rw [sc (g := fun j => nC a j * exp (-TP (nI a j) 0 * ‖x i - RN a‖ ^ 2)) fun j hj => by
      --> j : ℕ;  hj : j < nN a
      --> ⊢ nC a j * (term (nI a j)).f (x i) = nC a j * rexp (-TP (nI a j) 0 * ‖x i - RN a‖ ^ 2)
      rw [term, G_f (p j hj), ← gs_rad]; congr 2; ext d; simp only [TP, ((N a ha).2 j hj).2, ha, if_true]; /-> d : ℕ  ⊢ radP (TD (nI a j) 0) a d = rad (radP (TD (nI a j) 0) a 0) (RN a) d -/ rfl]
    --> ⊢ NZ a / ‖x i - RN a‖ ≤ … + NZ a * ∑ i_1 ∈ range (nN a), nC a i_1 * rexp (-TP (nI a i_1) 0 * ‖x i - RN a‖ ^ 2) + …
    have := mul_le_mul_of_nonneg_left this (NZ_pos a).le
    --> this : NZ a * -nD a ≤ NZ a * (… + …)
    simp only [div_eq_mul_inv] at this ⊢; /-> this : NZ a * -nD a ≤ NZ a * (nY a * (‖x i - RN a‖ ^ 2)⁻¹ + -1 * ‖x i - RN a‖⁻¹ + 1 * softCoulomb mu0 ‖x i - RN a‖ + …)  ⊢ NZ a * ‖x i - RN a‖⁻¹ ≤ … + NZ a * nY a * (1 * (‖x i - RN a‖ ^ 2)⁻¹) -/ linarith
  have on := (posKernel_softCoulomb (μ := mu0) (by unfold mu0; positivity)).onsager x (range 10) NZ RN
  --> on : ∑ i, (∑ a ∈ range 10, NZ a * softCoulomb mu0 ‖x i - RN a‖ - softCoulomb mu0 ‖x i - x i‖ / 2) - (∑ a ∈ range 10, ∑ b ∈ range 10, NZ a * softCoulomb mu0 ‖RN a - RN b‖ * NZ b) / 2 ≤ ∑ i, ∑ j < i, softCoulomb mu0 ‖x i - x j‖
  have s (a b) : sft (consts 0) ((NX a 0 - NX b 0) ^ 2 + (NX a 1 - NX b 1) ^ 2 + (NX a 2 - NX b 2) ^ 2) = softCoulomb mu0 ‖RN a - RN b‖ := by
    rw [mu0, ← sft_eq w (norm_nonneg _), nsq]; /-> ⊢ … = sft (consts 0) ((RN a - RN b).ofLp 0 ^ 2 + (RN a - RN b).ofLp 1 ^ 2 + (RN a - RN b).ofLp 2 ^ 2) -/ rfl
  have pot : (molecule 46 23 nuclei).potential x = ∑ i, (∑ j ∈ Iio i, 1 / ‖x i - x j‖ - ∑ a ∈ range 10, NZ a / ‖x i - RN a‖) + Enn := by
    simp only [molecule, coulomb, nuclei_eq, sum_nucleiOf, nuclearRepulsion_nucleiOf]; /-> ⊢ ∑ x_1, (∑ j < x_1, 1 / ‖x x_1 - x j‖ - ∑ x_2 ∈ range 10, NZ x_2 / ‖x x_1 - !₂[NX x_2 0, NX x_2 1, NX x_2 2]‖) + ∑ a ∈ range 10, ∑ b ∈ range a, NZ a * NZ b / √(∑ k ∈ range 3, (NX a k - NX b k) ^ 2) = … -/ rfl
  have E := sum_le_sum (s := univ) fun i _ => sum_le_sum (ee i)
  --> E : ∑ i, ∑ i_1 < i, (consts 1 + softCoulomb mu0 ‖x i - x i_1‖ + ∑ t ∈ range 4, band t (x i) (x i_1) + short (x i) (x i_1)) ≤ ∑ i, ∑ i_1 < i, 1 / ‖x i - x i_1‖
  have M := sum_le_sum (s := univ) fun i _ => en i
  --> M : ∑ i, ∑ a ∈ range 10, NZ a / ‖x i - RN a‖ ≤ ∑ i, (∑ a ∈ range 10, NZ a * nD a + ∑ a ∈ range 10, NZ a * softCoulomb mu0 ‖x i - RN a‖ + (lc nT nucV term).f (x i) + ∑ a ∈ range 10, NZ a * nY a * (1 / ‖x i - RN a‖ ^ 2))
  have k : ∑ i : Fin 46, ∑ _j ∈ Iio i, consts 1 = 1035 * consts 1 := by
    simp only [sum_const, Fin.card_Iio, ← sum_smul, show ∑ i : Fin 46, i.val = 1035 by decide +kernel]; /-> ⊢ 1035 • consts 1 = 1035 * consts 1 -/ simp
  have l (c : ℝ) : ∑ _i : Fin 46, c = 46 * c := by simp
  simp only [sum_add_distrib, sum_sub_distrib, sub_self, norm_zero, softCoulomb_zero, k, l] at E M on pot
  --> E : 1035 * consts 1 + ∑ x_1, ∑ x_2 < x_1, softCoulomb mu0 ‖x x_1 - x x_2‖ + ∑ x_1, ∑ x_2 < x_1, ∑ t ∈ range 4, band t (x x_1) (x x_2) + ∑ x_1, ∑ x_2 < x_1, short (x x_1) (x x_2) ≤ ∑ i, ∑ i_1 < i, 1 / ‖x i - x i_1‖
  --> M : … ≤ 46 * ∑ a ∈ range 10, NZ a * nD a + ∑ x_1, ∑ a ∈ range 10, NZ a * softCoulomb mu0 ‖x x_1 - RN a‖ + ∑ x_1, (lc nT nucV term).f (x x_1) + ∑ x_1, ∑ a ∈ range 10, NZ a * nY a * (1 / ‖x x_1 - RN a‖ ^ 2)
  --> on : ∑ x_1, ∑ a ∈ range 10, NZ a * softCoulomb mu0 ‖x x_1 - RN a‖ - 46 * (2 * mu0 / √π / 2) - … ≤ …
  --> pot : (molecule 46 23 nuclei).potential x = ∑ x_1, ∑ j < x_1, 1 / ‖x x_1 - x j‖ - ∑ x_1, ∑ a ∈ range 10, NZ a / ‖x x_1 - RN a‖ + Enn
  simp only [radE, s, long]; /-> ⊢ Enn + 1035 * consts 1 - 46 * (∑ a ∈ range 10, NZ a * nD a + 2 * mu0 / √π / 2) - (∑ x ∈ range 10, ∑ x_1 ∈ range 10, NZ x * softCoulomb mu0 ‖RN x - RN x_1‖ * NZ x_1) / 2 + ∑ i, ∑ j < i, ∑ t ∈ range 4, band t (x i) (x j) + ∑ i, ∑ j < i, short (x i) (x j) - ∑ i, (lc nT nucV term).f (x i) - … ≤ (molecule 46 23 nuclei).potential x -/ linarith
theorem energy_ge (S : St) : radE + lamT * S.T - S.mean (fun x => ∑ i, (lc nT nucV term).f (x i)) + S.mean long +
    ∑ i, ∑ j ∈ Iio i, S.mean (fun x => short (x i) (x j)) ≤ (molecule 46 23 nuclei).energy S.ψ := by
  have W := (regular_molecule 46 23 nuclei).weight
  --> W : Weight (molecule 46 23 nuclei).potential
  have l := long_slow F (N := 46); have s := short_slow F (N := 46)
  --> l : Slow long;  s : ∀ (i j : Fin 46), Slow fun x => short (x i) (x j)
  rw [energy_eq W S.test.trial]
  --> ⊢ … ≤ ∑ i, (∫ (x : Config 46), gradSqOf i S.ψ x) / (2 * (molecule 46 23 nuclei).mass i) + ∫ (x : Fin 46 → Space), (molecule 46 23 nuclei).potential x * S.ψ x ^ 2
  generalize hv : lc nT nucV term = v
  --> v : Orb;  hv : lc nT nucV term = v
  --> ⊢ ((radE + lamT * S.T - S.mean fun x => ∑ i, v.f (x i)) + S.mean long + …) ≤ …
  have h : S.mean (fun x => radE + long x + ∑ i, ∑ j ∈ Iio i, short (x i) (x j) - ∑ i, v.f (x i) -
      ∑ i, ∑ a ∈ range 10, NZ a * nY a * (1 / ‖x i - RN a‖ ^ 2)) ≤ ∫ x, (molecule 46 23 nuclei).potential x * S.ψ x ^ 2 := by
    refine integral_mono_ae (by fun_prop) (W.mul_rapid (by fun_prop)).integrable ?_
    --> ⊢ (fun x => (fun x => …) x * S.ψ x ^ 2) ≤ᵐ[volume] fun x => …
    filter_upwards [ae_distinct, ae_all_iff.2 fun i : Fin 46 => ae_all_iff.2 fun a => ae_particle (volume.ae_ne (RN a)) i] with x d o
    --> x : Config 46;  d : ∀ (i j : Fin 46), i ≠ j → x i ≠ x j;  o : ∀ (i : Fin 46) (i_1 : ℕ), x i ≠ RN i_1
    --> ⊢ (… - …) * S.ψ x ^ 2 ≤ …
    exact mul_le_mul_of_nonneg_right (hv ▸ potential_ge T F d o) (sq_nonneg _)
  have H : ∑ i, ∑ a ∈ range 10, NZ a * nY a * ∫ x, 1 / ‖x i - RN a‖ ^ 2 * S.ψ x ^ 2 ≤ (8 * ∑ a ∈ range 10, NZ a * nY a) * S.T := by
    rw [St.T, mul_sum]; refine sum_le_sum fun i _ => ?_
    --> i : Fin 46;  x✝ : i ∈ univ
    --> ⊢ … ≤ (8 * ∑ a ∈ range 10, NZ a * nY a) * ((∫ (x : Config 46), gradSqOf i S.ψ x) / 2)
    rw [mul_sum, sum_mul]; refine sle fun a ha => ?_
    --> a : ℕ;  ha : a < 10  ⊢ … ≤ 8 * (NZ a * nY a) * …
    linarith [mul_le_mul_of_nonneg_left (hardy_nucleus S.test i (RN a)) (mul_pos (NZ_pos a) (F.2.2.1 a ha).1).le]
  have t : ∑ i, (∫ x, gradSqOf i S.ψ x) / (2 * (molecule 46 23 nuclei).mass i) = S.T := by simp only [molecule, mul_one, St.T]
  simp only [St.mean, sub_mul, add_mul, sum_mul, mul_assoc (NZ _ * _)] at h
  --> h : ∫ (x : Config 46), radE * S.ψ x ^ 2 + long x * S.ψ x ^ 2 + ∑ x_1, ∑ i < x_1, short (x x_1) (x i) * S.ψ x ^ 2 - ∑ i, v.f (x i) * S.ψ x ^ 2 - ∑ x_1, ∑ x_2 ∈ range 10, NZ x_2 * nY x_2 * (1 / ‖x x_1 - RN x_2‖ ^ 2 * S.ψ x ^ 2) ≤ …
  simp (disch := fun_prop) only [integral_add, integral_sub, integral_finsetSum, integral_const_mul, S.norm] at h
  --> h : (((radE * 1 + ∫ (a : Config 46), long a * S.ψ a ^ 2) + ∑ x, ∑ i < x, ∫ (a : Config 46), short (a x) (a i) * S.ψ a ^ 2) - ∑ i, ∫ (a : Config 46), v.f (a i) * S.ψ a ^ 2) - ∑ x, ∑ x_1 ∈ range 10, NZ x_1 * nY x_1 * ∫ (a : Config 46), 1 / ‖a x - RN x_1‖ ^ 2 * S.ψ a ^ 2 ≤ …
  simp only [t, lamT, St.mean, sum_mul _ _ (S.ψ _ ^ 2)]
  --> ⊢ ((radE + (1 - 8 * ∑ a ∈ range 10, NZ a * nY a) * S.T - ∫ (x : Config 46), ∑ i, v.f (x i) * S.ψ x ^ 2) + ∫ (x : Config 46), long x * S.ψ x ^ 2) + ∑ i, ∑ j < i, ∫ (x : Config 46), short (x i) (x j) * S.ψ x ^ 2 ≤ S.T + …
  rw [integral_finsetSum _ fun _ _ => by fun_prop]; /-> ⊢ ((… - ∑ i, ∫ (a : Config 46), v.f (a i) * S.ψ a ^ 2) + …) + … ≤ … -/ linarith
end PA
end
end

-- Module Tee
section
/-! The T2 condition, and the conditions on a small active space, summed over spin. -/
noncomputable section
namespace PA
open QM Finset Real Fock
open Numerics (dl psd)
local notation "⟪" x ", " y "⟫" => inner ℝ x y
variable (S : St)

def St.e (s t : ℕ) (f : Orb) : Orb →ₗ[ℝ] Fock := cr s f ∘ₗ (an t).flip S.Ψ
theorem e_eq (s t f g) : S.e s t f g = cr s f (an t g S.Ψ) := rfl
theorem t2_one (a b c d : ℕ) (p q r s t u : Orb) :
    ⟪cr b r (an b q (an a p S.Ψ)), cr d u (an d t (an c s S.Ψ))⟫ + ⟪cr a p (S.e b b q r), cr c s (S.e d d t u)⟫ =
      (if b = d then ip r u else 0) * ⟪an b q (an a p S.Ψ), an d t (an c s S.Ψ)⟫ +
      (if a = c then ip p s else 0) * ⟪S.e b b q r, S.e d d t u⟫ + (if b = d then ip q t else 0) * ⟪S.e a b p r, S.e c d s u⟫ -
      (if a = d then ip p t else 0) * ⟪S.e b b q r, S.e c d s u⟫ - (if b = c then ip q s else 0) * ⟪S.e a b p r, S.e d d t u⟫ -
      ((if a = c then ip p s else 0) * (if b = d then ip q t else 0) - (if a = d then ip p t else 0) * (if b = c then ip q s else 0)) *
        ⟪an b r S.Ψ, an d u S.Ψ⟫ := by
  have h : ⟪an d u (an b q (an a p S.Ψ)), an b r (an d t (an c s S.Ψ))⟫ = ⟪an d t (an c s (an b r S.Ψ)), an b q (an a p (an d u S.Ψ))⟫ := by
    rw [real_inner_comm, aa b d r t, aa b c r s, aa d b u q, aa d a u p]; /-> ⊢ ⟪-((an d) t) (-((an c) s) (((an b) r) S.Ψ)), -((an b) q) (-((an a) p) (((an d) u) S.Ψ))⟫ = … -/ simp
  have k : (if c = b then ip s q else 0) = if b = c then ip q s else 0 := by simp only [eq_comm, ip_comm s]
  simp only [e_eq, icc]
  simp only [ac, inner_sub_left, inner_sub_right, real_inner_smul_left, real_inner_smul_right, icc]
  simp only [adj, adj', h, k]; ring
theorem t2_lin (a b : ℕ) (p q r s : Orb) :
    ⟪cr b r (an b q (an a p S.Ψ)), an a s S.Ψ⟫ + ⟪cr a p (S.e b b q r), cr a s S.Ψ⟫ =
      ip p s * ⟪S.e b b q r, S.Ψ⟫ - (if a = b then ip q s else 0) * ⟪S.e a b p r, S.Ψ⟫ := by
  rw [icc, e_eq, ac, e_eq]
  --> ⊢ … + ((if a = a then (ip p) s else 0) * ⟪((cr b) q) (((an b) r) S.Ψ), S.Ψ⟫ - ⟪(if a = b then (ip s) q else 0) • ((an b) r) S.Ψ - ((cr b) q) (((an a) s) (((an b) r) S.Ψ)), ((an a) p) S.Ψ⟫) = (ip p) s * ⟪((cr b) q) (((an b) r) S.Ψ), S.Ψ⟫ - (if a = b then (ip q) s else 0) * ⟪((cr a) p) (((an b) r) S.Ψ), S.Ψ⟫
  simp only [inner_sub_left, real_inner_smul_left, adj, if_true, ip_comm s]
  --> ⊢ ⟪((an b) q) (((an a) p) S.Ψ), ((an b) r) (((an a) s) S.Ψ)⟫ + ((ip p) s * ⟪((an b) r) S.Ψ, ((an b) q) S.Ψ⟫ - ((if a = b then (ip q) s else 0) * ⟪((an b) r) S.Ψ, ((an a) p) S.Ψ⟫ - ⟪((an a) s) (((an b) r) S.Ψ), ((an b) q) (((an a) p) S.Ψ)⟫)) = (ip p) s * ⟪((an b) r) S.Ψ, ((an b) q) S.Ψ⟫ - (if a = b then (ip q) s else 0) * ⟪((an b) r) S.Ψ, ((an a) p) S.Ψ⟫
  rw [aa a b s r, inner_neg_left, real_inner_comm (an b q (an a p _))]; /-> ⊢ … + (… - (… - -⟪((an b) q) (((an a) p) S.Ψ), ((an b) r) (((an a) s) S.Ψ)⟫)) = … -/ ring

def S4 (n : ℕ) (f : ℕ → ℕ → ℕ → ℕ → ℝ) : ℝ := ∑ p ∈ range n, ∑ q ∈ range n, ∑ r ∈ range n, ∑ s ∈ range n, f p q r s
section
variable {n : ℕ} (f g : ℕ → ℕ → ℕ → ℕ → ℝ)
theorem S4_congr {f g : ℕ → ℕ → ℕ → ℕ → ℝ} (h : ∀ p < n, ∀ q < n, ∀ r < n, ∀ s < n, f p q r s = g p q r s) : S4 n f = S4 n g :=
  sc fun p a => sc fun q b => sc fun r c => sc fun s d => h p a q b r c s d
theorem S4_add : S4 n (fun p q r s => f p q r s + g p q r s) = S4 n f + S4 n g := by simp only [S4, sum_add_distrib]
theorem S4_sub : S4 n (fun p q r s => f p q r s - g p q r s) = S4 n f - S4 n g := by simp only [S4, sum_sub_distrib]
theorem S4_mul (c : ℝ) : S4 n (fun p q r s => c * f p q r s) = c * S4 n f := by simp only [S4, mul_sum]
theorem S4_12 : S4 n f = S4 n fun p q r s => f q p r s := sum_comm
theorem S4_23 : S4 n f = S4 n fun p q r s => f p r q s := sc fun _ _ => sum_comm
theorem S4_34 : S4 n f = S4 n fun p q r s => f p q s r := sc fun _ _ => sc fun _ _ => sum_comm
theorem S4_sum (m) (f : ℕ → ℕ → ℕ → ℕ → ℕ → ℝ) : ∑ j ∈ range m, S4 n (f j) = S4 n fun p q r s => ∑ j ∈ range m, f j p q r s := by
  induction m with
  | zero => simp [S4]
  | succ m ih => simp only [sum_range_succ, S4_add, ih]
theorem S4_13 : S4 n (fun p q r s => dl p r * f p q r s) = ∑ p ∈ range n, ∑ q ∈ range n, ∑ s ∈ range n, f p q p s :=
  sc fun p h => sc fun _ _ => by simp [dl_eq, h]
theorem S4_14 : S4 n (fun p q r s => dl p s * f p q r s) = ∑ p ∈ range n, ∑ q ∈ range n, ∑ s ∈ range n, f p q s p := by
  rw [S4_34, S4_13]
theorem S4_d23 : S4 n (fun p q r s => dl q r * f p q r s) = ∑ p ∈ range n, ∑ q ∈ range n, ∑ s ∈ range n, f q p p s := by
  rw [S4_12, S4_13]
theorem S4_24 : S4 n (fun p q r s => dl q s * f p q r s) = ∑ p ∈ range n, ∑ q ∈ range n, ∑ s ∈ range n, f q p s p := by
  rw [S4_12, S4_14]
theorem sum_dl {i} (h : i < n) (f : ℕ → ℝ) : ∑ j ∈ range n, dl i j * f j = f i := by simp [dl_eq, h]
end
theorem iss (n) (a b : ℕ → Fock) : ⟪∑ i ∈ range n, a i, ∑ i ∈ range n, b i⟫ = ∑ i ∈ range n, ∑ j ∈ range n, ⟪a i, b j⟫ := by
  rw [sum_inner]; /-> ⊢ ∑ i ∈ range n, ⟪a i, ∑ i ∈ range n, b i⟫ = ∑ i ∈ range n, ∑ j ∈ range n, ⟪a i, b j⟫ -/ simp only [inner_sum]
theorem iss4 (n) (a b : ℕ → ℕ → Fock) : ⟪∑ i ∈ range n, ∑ j ∈ range n, a i j, ∑ i ∈ range n, ∑ j ∈ range n, b i j⟫ =
    S4 n fun p q r s => ⟪a p q, b r s⟫ := by
  simp only [sum_inner]; /-> ⊢ ∑ x ∈ range n, ∑ i ∈ range n, ⟪a x i, ∑ i ∈ range n, ∑ j ∈ range n, b i j⟫ = S4 n fun p q r s => ⟪a p q, b r s⟫ -/ simp only [inner_sum, S4]

variable (n : ℕ) (o : ℕ → Orb)
def St.Γ (p q r s : ℕ) : ℝ := S.D (o r) (o s) (o p) (o q)
def St.τ (y : ℕ → ℕ → Orb) (m : ℕ → ℝ) (a : ℕ) : Fock :=
  ∑ p ∈ range n, ∑ q ∈ range n, (cr 0 (y p q) (an 0 (o q) (an a (o p) S.Ψ)) + cr 1 (y p q) (an 1 (o q) (an a (o p) S.Ψ))) -
    ∑ p ∈ range n, m p • an a (o p) S.Ψ
def St.X (y : ℕ → Orb) (a b : ℕ) : Fock := ∑ q ∈ range n, S.e a b (o q) (y q)
def St.V (u w : ℕ → Orb) (m : ℝ) (a b : ℕ) : Fock := dl a b • (S.X n o u 0 0 + S.X n o u 1 1 - m • S.Ψ) - S.X n o w a b
def N4 (V W : ℕ → ℕ → Fock) : ℝ := ⟪V 0 0, W 0 0⟫ + ⟪V 0 1, W 0 1⟫ + ⟪V 1 0, W 1 0⟫ + ⟪V 1 1, W 1 1⟫
variable {n o}
theorem t2 (ho : ∀ i < n, ∀ j < n, ip (o i) (o j) = dl i j) (y m) :
    ⟪S.τ n o y m 0, S.τ n o y m 0⟫ + ⟪S.τ n o y m 1, S.τ n o y m 1⟫ ≤ S4 n (fun p q r s => ip (y p q) (y r s) * S.Γ o p q r s) +
      ∑ p ∈ range n, N4 (S.V n o (y p) (y · p) (m p)) (S.V n o (y p) (y · p) (m p)) -
      ∑ p ∈ range n, ∑ q ∈ range n, (2 * S.γ (y p q) (y p q) - S.γ (y p q) (y q p)) := by
  let A (a p q) := cr 0 (y p q) (an 0 (o q) (an a (o p) S.Ψ)) + cr 1 (y p q) (an 1 (o q) (an a (o p) S.Ψ))
  let B (a p q) := cr a (o p) (S.e 0 0 (o q) (y p q)) + cr a (o p) (S.e 1 1 (o q) (y p q))
  let E (q y) := S.e 0 0 (o q) y + S.e 1 1 (o q) y
  have h2 : S4 n (fun p q r s => ⟪A 0 p q, A 0 r s⟫ + ⟪B 0 p q, B 0 r s⟫ + (⟪A 1 p q, A 1 r s⟫ + ⟪B 1 p q, B 1 r s⟫)) =
      S4 n fun p q r s => ip (y p q) (y r s) * S.Γ o p q r s + dl p r * (2 * ⟪E q (y p q), E s (y r s)⟫) +
        dl q s * N4 (S.e · · (o p) (y p q)) (S.e · · (o r) (y r s)) - dl p s * ⟪E q (y p q), E r (y r s)⟫ -
        dl q r * ⟪E p (y p q), E s (y r s)⟫ - dl p r * (dl q s * (2 * S.γ (y p q) (y r s))) + dl p s * (dl q r * S.γ (y p q) (y r s)) := by
    refine S4_congr fun p hp q hq r hr s hs => ?_
    --> p : ℕ;  hp : p < n;  q : ℕ;  hq : q < n;  r : ℕ;  hr : r < n;  s : ℕ;  hs : s < n  ⊢ (long)
    have t (a b d) := eq_sub_of_add_eq (t2_one S a b a d (o p) (o q) (y p q) (o r) (o s) (y r s))
    simp only [A, B, E, N4, inner_add_left, inner_add_right, t, ho p hp r hr, ho p hp s hs, ho q hq r hr, ho q hq s hs,
      St.Γ, D_eq, Ds_eq, γ_eq, γs_eq, if_true, if_false, zero_ne_one, one_ne_zero]
    ring
  have h1 : ∑ a ∈ range 2, (⟪∑ p ∈ range n, ∑ q ∈ range n, A a p q, ∑ p ∈ range n, m p • an a (o p) S.Ψ⟫ +
      ⟪∑ p ∈ range n, ∑ q ∈ range n, B a p q, ∑ p ∈ range n, m p • cr a (o p) S.Ψ⟫) =
      ∑ p ∈ range n, ∑ q ∈ range n, 2 * m p * ⟪E q (y p q), S.Ψ⟫ - ∑ q ∈ range n, ∑ p ∈ range n, m q * ⟪E p (y p q), S.Ψ⟫ := by
    rw [sum_comm (f := fun q p => m q * ⟪E p (y p q), S.Ψ⟫)]
    --> ⊢ … = … - ∑ y_1 ∈ range n, ∑ x ∈ range n, m x * ⟪E y_1 (y y_1 x), S.Ψ⟫
    simp only [sum2, sum_inner]; simp only [inner_sum, ← sum_add_distrib, ← sum_sub_distrib]
    --> ⊢ ∑ x ∈ range n, ∑ x_1 ∈ range n, ∑ x_2 ∈ range n, (⟪A 0 x x_1, m x_2 • ((an 0) (o x_2)) S.Ψ⟫ + ⟪B 0 x x_1, m x_2 • ((cr 0) (o x_2)) S.Ψ⟫ + (⟪A 1 x x_1, m x_2 • ((an 1) (o x_2)) S.Ψ⟫ + ⟪B 1 x x_1, m x_2 • ((cr 1) (o x_2)) S.Ψ⟫)) = ∑ x ∈ range n, ∑ x_1 ∈ range n, (2 * m x * ⟪E x_1 (y x x_1), S.Ψ⟫ - m x_1 * ⟪E x (y x x_1), S.Ψ⟫)
    refine sc fun p hp => sc fun q hq => ?_
    --> p : ℕ;  hp : p < n;  q : ℕ;  hq : q < n
    --> ⊢ ∑ x ∈ range n, (⟪A 0 p q, m x • ((an 0) (o x)) S.Ψ⟫ + ⟪B 0 p q, m x • ((cr 0) (o x)) S.Ψ⟫ + (⟪A 1 p q, m x • ((an 1) (o x)) S.Ψ⟫ + ⟪B 1 p q, m x • ((cr 1) (o x)) S.Ψ⟫)) = 2 * m p * ⟪E q (y p q), S.Ψ⟫ - m q * ⟪E p (y p q), S.Ψ⟫
    rw [← sum_dl hp fun r => 2 * m r * ⟪E q (y p q), S.Ψ⟫, ← sum_dl hq fun r => m r * ⟪E p (y p q), S.Ψ⟫, ← sum_sub_distrib]
    --> ⊢ … = ∑ x ∈ range n, (dl p x * (2 * m x * ⟪E q (y p q), S.Ψ⟫) - dl q x * (m x * ⟪E p (y p q), S.Ψ⟫))
    refine sc fun r hr => ?_
    --> r : ℕ;  hr : r < n
    --> ⊢ ⟪A 0 p q, m r • ((an 0) (o r)) S.Ψ⟫ + ⟪B 0 p q, m r • ((cr 0) (o r)) S.Ψ⟫ + (⟪A 1 p q, m r • ((an 1) (o r)) S.Ψ⟫ + ⟪B 1 p q, m r • ((cr 1) (o r)) S.Ψ⟫) = dl p r * (2 * m r * ⟪E q (y p q), S.Ψ⟫) - dl q r * (m r * ⟪E p (y p q), S.Ψ⟫)
    have t (a b) := eq_sub_of_add_eq (t2_lin S a b (o p) (o q) (y p q) (o r))
    --> t : ∀ (a b : ℕ), ⟪((cr b) (y p q)) (((an b) (o q)) (((an a) (o p)) S.Ψ)), ((an a) (o r)) S.Ψ⟫ = (ip (o p)) (o r) * ⟪(S.e b b (o q)) (y p q), S.Ψ⟫ - (if a = b then (ip (o q)) (o r) else 0) * ⟪(S.e a b (o p)) (y p q), S.Ψ⟫ - ⟪((cr a) (o p)) ((S.e b b (o q)) (y p q)), ((cr a) (o r)) S.Ψ⟫
    simp only [A, B, E, inner_add_left, real_inner_smul_right, t, ho p hp r hr, ho q hq r hr, if_true, if_false, zero_ne_one, one_ne_zero]
    ring
  have h0 : ∑ a ∈ range 2, (⟪∑ p ∈ range n, m p • an a (o p) S.Ψ, ∑ p ∈ range n, m p • an a (o p) S.Ψ⟫ +
      ⟪∑ p ∈ range n, m p • cr a (o p) S.Ψ, ∑ p ∈ range n, m p • cr a (o p) S.Ψ⟫) = ∑ p ∈ range n, 2 * m p * m p := by
    simp only [sum2, iss, ← sum_add_distrib]
    --> ⊢ ∑ x ∈ range n, ∑ x_1 ∈ range n, (⟪m x • ((an 0) (o x)) S.Ψ, m x_1 • ((an 0) (o x_1)) S.Ψ⟫ + ⟪m x • ((cr 0) (o x)) S.Ψ, m x_1 • ((cr 0) (o x_1)) S.Ψ⟫ + (⟪m x • ((an 1) (o x)) S.Ψ, m x_1 • ((an 1) (o x_1)) S.Ψ⟫ + ⟪m x • ((cr 1) (o x)) S.Ψ, m x_1 • ((cr 1) (o x_1)) S.Ψ⟫)) = ∑ p ∈ range n, 2 * m p * m p
    refine sc fun p hp => ?_
    --> p : ℕ;  hp : p < n
    --> ⊢ ∑ x ∈ range n, (⟪m p • ((an 0) (o p)) S.Ψ, m x • ((an 0) (o x)) S.Ψ⟫ + ⟪m p • ((cr 0) (o p)) S.Ψ, m x • ((cr 0) (o x)) S.Ψ⟫ + (⟪m p • ((an 1) (o p)) S.Ψ, m x • ((an 1) (o x)) S.Ψ⟫ + ⟪m p • ((cr 1) (o p)) S.Ψ, m x • ((cr 1) (o x)) S.Ψ⟫)) = 2 * m p * m p
    rw [← sum_dl hp fun r => 2 * m p * m r]; refine sc fun r hr => ?_
    --> r : ℕ;  hr : r < n
    --> ⊢ ⟪m p • ((an 0) (o p)) S.Ψ, m r • ((an 0) (o r)) S.Ψ⟫ + ⟪m p • ((cr 0) (o p)) S.Ψ, m r • ((cr 0) (o r)) S.Ψ⟫ + (⟪m p • ((an 1) (o p)) S.Ψ, m r • ((an 1) (o r)) S.Ψ⟫ + ⟪m p • ((cr 1) (o p)) S.Ψ, m r • ((cr 1) (o r)) S.Ψ⟫) = dl p r * (2 * m p * m r)
    simp only [real_inner_smul_left, real_inner_smul_right, icc, S.one, γs_eq, γs_comm S _ (o r), ho p hp r hr, if_true]; /-> ⊢ m r * (m p * ((S.γs 0) (o p)) (o r)) + m r * (m p * (dl p r * 1 - ((S.γs 0) (o p)) (o r))) + (m r * (m p * ((S.γs 1) (o p)) (o r)) + m r * (m p * (dl p r * 1 - ((S.γs 1) (o p)) (o r)))) = dl p r * (2 * m p * m r) -/ ring
  have hV (p) : N4 (S.V n o (y p) (y · p) (m p)) (S.V n o (y p) (y · p) (m p)) =
      ∑ q ∈ range n, ∑ s ∈ range n, 2 * ⟪E q (y p q), E s (y p s)⟫ +
      ∑ q ∈ range n, ∑ s ∈ range n, N4 (S.e · · (o q) (y q p)) (S.e · · (o s) (y s p)) -
      ∑ q ∈ range n, ∑ s ∈ range n, ⟪E q (y p q), E s (y s p)⟫ - ∑ q ∈ range n, ∑ s ∈ range n, ⟪E q (y q p), E s (y p s)⟫ -
      2 * (∑ q ∈ range n, 2 * m p * ⟪E q (y p q), S.Ψ⟫ - ∑ q ∈ range n, m p * ⟪E q (y q p), S.Ψ⟫) + 2 * m p * m p := by
    simp only [N4, St.V, St.X, E, sum_add_distrib, ← mul_sum, ← inner_sum, ← sum_inner, dl_eq, if_true, if_false, zero_ne_one, one_ne_zero]
    simp only [inner_sub_left, inner_sub_right, inner_add_left, inner_add_right, real_inner_smul_left, real_inner_smul_right, S.one,
      real_inner_comm (∑ _ ∈ _, _) S.Ψ]
    ring
  have d (f : ℕ → ℕ → ℝ) : ∑ q ∈ range n, ∑ s ∈ range n, dl q s * f q s = ∑ q ∈ range n, f q q := sc fun q h => sum_dl h _
  have pos (a) := inn (∑ p ∈ range n, ∑ q ∈ range n, B a p q - ∑ p ∈ range n, m p • cr a (o p) S.Ψ)
  --> pos : ∀ (a : ℕ), 0 ≤ ⟪∑ p ∈ range n, ∑ q ∈ range n, B a p q - ∑ p ∈ range n, m p • ((cr a) (o p)) S.Ψ, ∑ p ∈ range n, ∑ q ∈ range n, B a p q - ∑ p ∈ range n, m p • ((cr a) (o p)) S.Ψ⟫
  have hτ (a) : S.τ n o y m a = ∑ p ∈ range n, ∑ q ∈ range n, A a p q - ∑ p ∈ range n, m p • an a (o p) S.Ψ := rfl
  clear_value A B E
  simp only [S4_add, S4_sub, S4_13, S4_14, S4_d23, S4_24, d] at h2
  simp only [hτ, real_inner_sub_sub_self, iss4, sum2] at pos h1 h0 ⊢
  --> pos : ∀ (a : ℕ), 0 ≤ (S4 n fun p q r s => ⟪B a p q, B a r s⟫) - 2 * ⟪…, …⟫ + ⟪…, ∑ p ∈ range n, m p • ((cr a) (o p)) S.Ψ⟫
  --> h1 : ⟪∑ p ∈ range n, ∑ q ∈ range n, A 0 p q, ∑ p ∈ range n, m p • ((an 0) (o p)) S.Ψ⟫ + ⟪∑ p ∈ range n, ∑ q ∈ range n, B 0 p q, ∑ p ∈ range n, m p • ((cr 0) (o p)) S.Ψ⟫ + (⟪∑ p ∈ range n, ∑ q ∈ range n, A 1 p q, ∑ p ∈ range n, m p • ((an 1) (o p)) S.Ψ⟫ + ⟪∑ p ∈ range n, ∑ q ∈ range n, B 1 p q, ∑ p ∈ range n, m p • ((cr 1) (o p)) S.Ψ⟫) = …
  --> h0 : ⟪∑ p ∈ range n, m p • ((an 0) (o p)) S.Ψ, ∑ p ∈ range n, m p • ((an 0) (o p)) S.Ψ⟫ + ⟪∑ p ∈ range n, m p • ((cr 0) (o p)) S.Ψ, ∑ p ∈ range n, m p • ((cr 0) (o p)) S.Ψ⟫ + (⟪∑ p ∈ range n, m p • ((an 1) (o p)) S.Ψ, ∑ p ∈ range n, m p • ((an 1) (o p)) S.Ψ⟫ + ⟪∑ p ∈ range n, m p • ((cr 1) (o p)) S.Ψ, ∑ p ∈ range n, m p • ((cr 1) (o p)) S.Ψ⟫) = ∑ p ∈ range n, 2 * m p * m p
  --> ⊢ (long)
  simp only [hV, sum_add_distrib, sum_sub_distrib, ← mul_sum _ _ (2 : ℝ)] at h2 ⊢
  linarith [pos 0, pos 1]

theorem N4_add {η : ℝ} (h : 0 < η) {U V W : ℕ → ℕ → Fock} (e : ∀ a b, U a b = V a b + W a b) :
    N4 U U ≤ (1 + η) * N4 V V + (1 + 1 / η) * N4 W W := by
  have k (v w : Fock) : ⟪v + w, v + w⟫ ≤ (1 + η) * ⟪v, v⟫ + (1 + 1 / η) * ⟪w, w⟫ := by
    rw [← sub_nonneg]; refine (div_nonneg (inn (η • v - w)) h.le).trans_eq ?_
    --> ⊢ ⟪η • v - w, η • v - w⟫ / η = (1 + η) * ⟪v, v⟫ + (1 + 1 / η) * ⟪w, w⟫ - ⟪v + w, v + w⟫
    simp only [real_inner_sub_sub_self, real_inner_add_add_self, real_inner_smul_left, real_inner_smul_right]; field_simp; /-> ⊢ η * (η * ⟪v, v⟫ - 2 * ⟪v, w⟫) + ⟪w, w⟫ = η * ⟪v, v⟫ * (1 + η) + ⟪w, w⟫ * (η + 1) - η * (⟪v, v⟫ + 2 * ⟪v, w⟫ + ⟪w, w⟫) -/ ring
  simp only [N4, e]; /-> ⊢ ⟪V 0 0 + W 0 0, V 0 0 + W 0 0⟫ + ⟪V 0 1 + W 0 1, V 0 1 + W 0 1⟫ + ⟪V 1 0 + W 1 0, V 1 0 + W 1 0⟫ + ⟪V 1 1 + W 1 1, V 1 1 + W 1 1⟫ ≤ (1 + η) * (⟪V 0 0, V 0 0⟫ + ⟪V 0 1, V 0 1⟫ + ⟪V 1 0, V 1 0⟫ + ⟪V 1 1, V 1 1⟫) + (1 + 1 / η) * (⟪W 0 0, W 0 0⟫ + ⟪W 0 1, W 0 1⟫ + ⟪W 1 0, W 1 0⟫ + ⟪W 1 1, W 1 1⟫) -/ linarith [k (V 0 0) (W 0 0), k (V 0 1) (W 0 1), k (V 1 0) (W 1 0), k (V 1 1) (W 1 1)]
theorem V_out (ho : ∀ i < n, ∀ j < n, ip (o i) (o j) = dl i j) (u w : ℕ → Orb) {z : ℕ → ℝ} (hz : ∀ q < n, 0 < z q)
    (h : ∑ q ∈ range n, z q ≤ 1) : N4 (S.V n o u w 0) (S.V n o u w 0) ≤
    ∑ q ∈ range n, 1 / z q * (4 * S.γ (u q) (u q) - 4 * S.γ (w q) (u q) + 3 * S.γ (w q) (w q)) := by
  have c (v : ℕ → Fock) := wcs (range n) v (fun _ => 1) z (fun i hi => hz i (mem_range.1 hi)) (by simpa using h)
  --> c : ∀ (v : ℕ → Fock), ⟪∑ i ∈ range n, 1 ^ 2 • v i, ∑ i ∈ range n, 1 ^ 2 • v i⟫ ≤ ∑ i ∈ range n, 1 ^ 2 / z i * ⟪v i, v i⟫
  simp only [one_pow, one_smul] at c
  --> c : ∀ (v : ℕ → Fock), ⟪∑ x ∈ range n, v x, ∑ x ∈ range n, v x⟫ ≤ ∑ x ∈ range n, 1 / z x * ⟪v x, v x⟫
  simp only [N4, St.V, St.X, zero_smul, sub_zero, ← sum_add_distrib, smul_sum, ← sum_sub_distrib]
  refine (add_le_add (add_le_add (add_le_add (c _) (c _)) (c _)) (c _)).trans ?_
  simp only [← sum_add_distrib, ← mul_add]
  refine sle fun q hq => mul_le_mul_of_nonneg_left ?_ (one_div_pos.2 (hz q hq)).le
  --> q : ℕ;  hq : q < n  ⊢ (long)
  have b (a b f) : ⟪S.e a b (o q) f, S.e a b (o q) f⟫ ≤ S.γs b f f :=
    (cr_le ..).trans_eq (by rw [ho q hq q hq, dl_eq, if_pos rfl, one_mul]; /-> a b : ℕ;  f : Orb  ⊢ ⟪((an b).flip S.Ψ) f, ((an b).flip S.Ψ) f⟫ = ((S.γs b) f) f -/ rfl)
  have k (f g) : ⟪S.e 0 0 (o q) f + S.e 1 1 (o q) g, S.e 0 0 (o q) f + S.e 1 1 (o q) g⟫ ≤ 2 * S.γs 0 f f + 2 * S.γs 1 g g := by
    have := inn (S.e 0 0 (o q) f - S.e 1 1 (o q) g)
    --> this : 0 ≤ ⟪(S.e 0 0 (o q)) f - (S.e 1 1 (o q)) g, (S.e 0 0 (o q)) f - (S.e 1 1 (o q)) g⟫
    rw [real_inner_sub_sub_self] at this; rw [real_inner_add_add_self]; /-> this : 0 ≤ ⟪(S.e 0 0 (o q)) f, (S.e 0 0 (o q)) f⟫ - 2 * ⟪(S.e 0 0 (o q)) f, (S.e 1 1 (o q)) g⟫ + ⟪(S.e 1 1 (o q)) g, (S.e 1 1 (o q)) g⟫  ⊢ ⟪(S.e 0 0 (o q)) f, (S.e 0 0 (o q)) f⟫ + 2 * ⟪(S.e 0 0 (o q)) f, (S.e 1 1 (o q)) g⟫ + ⟪(S.e 1 1 (o q)) g, (S.e 1 1 (o q)) g⟫ ≤ … -/ linarith [b 0 0 f, b 1 1 g]
  have k1 := k (u q - w q) (u q); have k2 := k (u q) (u q - w q)
  --> k1 : ⟪(S.e 0 0 (o q)) (u q - w q) + (S.e 1 1 (o q)) (u q), (S.e 0 0 (o q)) (u q - w q) + (S.e 1 1 (o q)) (u q)⟫ ≤ 2 * ((S.γs 0) (u q - w q)) (u q - w q) + 2 * ((S.γs 1) (u q)) (u q)
  --> k2 : ⟪(S.e 0 0 (o q)) (u q) + (S.e 1 1 (o q)) (u q - w q), (S.e 0 0 (o q)) (u q) + (S.e 1 1 (o q)) (u q - w q)⟫ ≤ 2 * ((S.γs 0) (u q)) (u q) + 2 * ((S.γs 1) (u q - w q)) (u q - w q)
  --> ⊢ (long)
  simp only [map_sub, LinearMap.sub_apply, sub_add_eq_add_sub, ← add_sub_assoc, γs_comm S _ (u q) (w q)] at k1 k2
  --> k1 : ⟪(S.e 0 0 (o q)) (u q) + (S.e 1 1 (o q)) (u q) - (S.e 0 0 (o q)) (w q), (S.e 0 0 (o q)) (u q) + (S.e 1 1 (o q)) (u q) - (S.e 0 0 (o q)) (w q)⟫ ≤ 2 * (((S.γs 0) (u q)) (u q) - ((S.γs 0) (w q)) (u q) - (((S.γs 0) (w q)) (u q) - ((S.γs 0) (w q)) (w q))) + 2 * ((S.γs 1) (u q)) (u q)
  --> k2 : ⟪(S.e 0 0 (o q)) (u q) + (S.e 1 1 (o q)) (u q) - (S.e 1 1 (o q)) (w q), (S.e 0 0 (o q)) (u q) + (S.e 1 1 (o q)) (u q) - (S.e 1 1 (o q)) (w q)⟫ ≤ 2 * ((S.γs 0) (u q)) (u q) + 2 * (((S.γs 1) (u q)) (u q) - ((S.γs 1) (w q)) (u q) - (((S.γs 1) (w q)) (u q) - ((S.γs 1) (w q)) (w q)))
  --> ⊢ (long)
  simp only [dl_eq, if_true, if_false, zero_ne_one, one_ne_zero, one_smul, zero_smul, zero_sub, inner_neg_neg, γ_eq]
  linarith [b 0 1 (w q), b 1 0 (w q)]

variable (o) (g0 : ℕ → ℕ → ℝ)
def St.sv (q r : ℕ) : Fock := S.e 0 0 (o q) (o r) + S.e 1 1 (o q) (o r) - g0 q r • S.Ψ
def St.tv (q r a b : ℕ) : Fock := S.e a b (o q) (o r) - (dl a b / 2) • (S.e 0 0 (o q) (o r) + S.e 1 1 (o q) (o r))
def St.Gs (p q r s : ℕ) : ℝ := ⟪S.sv o g0 p q, S.sv o g0 r s⟫
def St.Gt (p q r s : ℕ) : ℝ := N4 (S.tv o p q) (S.tv o r s)
def St.Q (p q r s : ℕ) : ℝ := N4 (fun a b => cr b (o q) (cr a (o p) S.Ψ)) fun a b => cr b (o s) (cr a (o r) S.Ψ)
variable {o}
theorem V_act (u w : ℕ → ℕ → ℝ) {V} (h : V = S.V n o (fun q => lc n (u q) o) (fun q => lc n (w q) o)
    (∑ q ∈ range n, ∑ r ∈ range n, (u q r - w q r / 2) * g0 q r)) :
    N4 V V = S4 n fun p q r s => 2 * ((u p q - w p q / 2) * (u r s - w r s / 2)) * S.Gs o g0 p q r s + w p q * w r s * S.Gt o p q r s := by
  have e (a b) : V a b = ∑ q ∈ range n, ∑ r ∈ range n, ((dl a b * (u q r - w q r / 2)) • S.sv o g0 q r - w q r • S.tv o q r a b) := by
    simp only [h, St.V, St.X, lc, map_sum, map_smul, sum_smul, ← sum_add_distrib, ← sum_sub_distrib, smul_sum]
    --> ⊢ ∑ x ∈ range n, ∑ x_1 ∈ range n, (dl a b • (u x x_1 • (S.e 0 0 (o x)) (o x_1) + u x x_1 • (S.e 1 1 (o x)) (o x_1) - ((u x x_1 - w x x_1 / 2) * g0 x x_1) • S.Ψ) - w x x_1 • (S.e a b (o x)) (o x_1)) = …
    exact sc fun q _ => sc fun r _ => by simp only [St.sv, St.tv]; /-> q : ℕ;  x✝¹ : q < n;  r : ℕ;  x✝ : r < n  ⊢ dl a b • (u q r • (S.e 0 0 (o q)) (o r) + u q r • (S.e 1 1 (o q)) (o r) - ((u q r - w q r / 2) * g0 q r) • S.Ψ) - w q r • (S.e a b (o q)) (o r) = (dl a b * (u q r - w q r / 2)) • ((S.e 0 0 (o q)) (o r) + (S.e 1 1 (o q)) (o r) - g0 q r • S.Ψ) - w q r • ((S.e a b (o q)) (o r) - (dl a b / 2) • ((S.e 0 0 (o q)) (o r) + (S.e 1 1 (o q)) (o r))) -/ module
  have t (q r) : S.tv o q r 1 1 = -S.tv o q r 0 0 := by simp only [St.tv, dl_eq, if_true]; /-> ⊢ (S.e 1 1 (o q)) (o r) - (1 / 2) • ((S.e 0 0 (o q)) (o r) + (S.e 1 1 (o q)) (o r)) = -((S.e 0 0 (o q)) (o r) - (1 / 2) • ((S.e 0 0 (o q)) (o r) + (S.e 1 1 (o q)) (o r))) -/ module
  simp only [N4, e, iss4, ← S4_add, St.Gs, St.Gt]
  refine S4_congr fun p _ q _ r _ s _ => ?_
  --> p : ℕ;  x✝³ : p < n;  q : ℕ;  x✝² : q < n;  r : ℕ;  x✝¹ : r < n;  s : ℕ;  x✝ : s < n  ⊢ (long)
  simp only [t, inner_sub_left, inner_sub_right, real_inner_smul_left, real_inner_smul_right, inner_neg_left, inner_neg_right,
    dl_eq, if_true, if_false, zero_ne_one, one_ne_zero]; ring

theorem psd4 {M : ℕ → ℕ → ℕ → ℕ → ℝ} (h : psd (n * n) fun i j => M (i / n) (i % n) (j / n) (j % n)) (v : ℕ → ℕ → Fock) :
    0 ≤ S4 n fun p q r s => M p q r s * ⟪v p q, v r s⟫ := by
  refine (sum_inner_nonneg h fun i => v (i / n) (i % n)).trans_eq ?_
  rw [S4, ← sum_range_div_mod n n]
  exact sc fun i _ => sum_range_div_mod n n fun r s => M _ _ r s * ⟪v _ _, v r s⟫
theorem psd4' {M : ℕ → ℕ → ℕ → ℕ → ℝ} (h : psd (n * n) fun i j => M (i / n) (i % n) (j / n) (j % n)) (v : ℕ → ℕ → ℕ → ℕ → Fock) :
    0 ≤ S4 n fun p q r s => M p q r s * N4 (v p q) (v r s) := by
  have k (a b) := psd4 h (v · · a b)
  --> k : ∀ (a b : ℕ), 0 ≤ S4 n fun p q r s => M p q r s * ⟪v p q a b, v r s a b⟫
  simp only [N4, mul_add, S4_add]; /-> ⊢ 0 ≤ (((S4 n fun p q r s => M p q r s * ⟪v p q 0 0, v r s 0 0⟫) + S4 n fun p q r s => M p q r s * ⟪v p q 0 1, v r s 0 1⟫) + S4 n fun p q r s => M p q r s * ⟪v p q 1 0, v r s 1 0⟫) + S4 n fun p q r s => M p q r s * ⟪v p q 1 1, v r s 1 1⟫ -/ linarith [k 0 0, k 0 1, k 1 0, k 1 1]
theorem Γ_swap (p q r s) : S.Γ o q p s r = S.Γ o p q r s := D_swap ..
theorem Gs_eq {p r} (h : ip (o p) (o r) = dl p r) (q s) : S.Gs o g0 p q r s = dl p r * S.γ (o q) (o s) + S.Γ o q r p s -
    g0 p q * S.γ (o r) (o s) - g0 r s * S.γ (o p) (o q) + g0 p q * g0 r s := by
  simp only [St.Gs, St.sv, e_eq, inner_sub_left, inner_sub_right, inner_add_left, inner_add_right, real_inner_smul_left, real_inner_smul_right, icc]
  simp only [adj, adj', S.one, γs_eq, γ_eq, h, St.Γ, D_eq, Ds_eq, aa _ _ (o p) (o s), inner_neg_right, if_true, if_false, zero_ne_one, one_ne_zero, γs_comm S _ (o q) (o p)]
  ring
theorem Gt_eq {p r} (h : ip (o p) (o r) = dl p r) (q s) :
    S.Gt o p q r s = 3 / 2 * dl p r * S.γ (o q) (o s) - S.Γ o q r s p - S.Γ o q r p s / 2 := by
  have k : S.Γ o q r p s = -N4 (fun a b => an b (o r) (an a (o q) S.Ψ)) fun a b => an a (o p) (an b (o s) S.Ψ) := by
    simp only [St.Γ, D_eq, Ds_eq, N4, aa _ _ (o p) (o s), inner_neg_right]; ring
  simp only [k, St.Gt, N4, St.tv, e_eq, inner_sub_left, inner_sub_right, inner_add_left, inner_add_right, real_inner_smul_left, real_inner_smul_right, icc, h]
  generalize dl p r = z
  --> z : ℝ  ⊢ (long)
  simp only [γs_eq, γ_eq, St.Γ, D_eq, Ds_eq, dl_eq, if_true, if_false, zero_ne_one, one_ne_zero]
  ring
theorem Q_eq (p q r s) : S.Q o p q r s = S.Γ o p q r s + 4 * ip (o p) (o r) * ip (o q) (o s) - 2 * ip (o p) (o s) * ip (o q) (o r) -
    2 * ip (o p) (o r) * S.γ (o q) (o s) - 2 * ip (o q) (o s) * S.γ (o p) (o r) + ip (o p) (o s) * S.γ (o q) (o r) + ip (o q) (o r) * S.γ (o p) (o s) := by
  simp only [St.Q, N4, icc]
  simp only [ac, inner_sub_left, inner_sub_right, real_inner_smul_left, real_inner_smul_right, icc]
  rw [St.Γ, ← D_comm, ← D_swap]
  simp only [adj, adj', S.one, γs_eq, γ_eq, D_eq, Ds_eq, if_true, if_false, zero_ne_one, one_ne_zero, ip_comm (o s) (o p),
    γs_comm S _ (o s) (o q), γs_comm S _ (o r) (o p), γs_comm S _ (o r) (o q), γs_comm S _ (o s) (o p)]
  ring

/-- The conditions P and Q turn two-body terms into one-body terms. -/
theorem active (ho : ∀ i < n, ∀ j < n, ip (o i) (o j) = dl i j) {H Ms Mt Mq P : ℕ → ℕ → ℕ → ℕ → ℝ}
    (hP : ∀ a b c d, P a b c d = H a b c d - Ms c a b d + Mt d a b c + Mt c a b d / 2 - Mq a b c d)
    (pP : psd (n * n) fun i j => P (i / n) (i % n) (j / n) (j % n) + P (i % n) (i / n) (j % n) (j / n))
    (pQ : psd (n * n) fun i j => Mq (i / n) (i % n) (j / n) (j % n)) :
    S4 n (fun p q r s => Ms p q r s * (g0 p q * g0 r s) + Mq p q r s * (4 * dl p r * dl q s - 2 * dl p s * dl q r)) +
      ∑ q ∈ range n, ∑ s ∈ range n, (∑ p ∈ range n, (Ms p q p s + 3 / 2 * Mt p q p s - 2 * Mq p q p s - 2 * Mq q p s p + Mq p q s p + Mq q p p s -
        ∑ r ∈ range n, (Ms p r q s + Ms q s p r) * g0 p r)) * S.γ (o q) (o s) ≥
    S4 n (fun p q r s => Ms p q r s * S.Gs o g0 p q r s + Mt p q r s * S.Gt o p q r s - H p q r s * S.Γ o p q r s) := by
  have a : 0 ≤ S4 n fun p q r s => (P p q r s + P q p s r) * S.Γ o p q r s :=
    psd4' (M := fun p q r s => P p q r s + P q p s r) pP fun p q a b => an b (o q) (an a (o p) S.Ψ)
  have a' : S4 n (fun p q r s => P q p s r * S.Γ o p q r s) = S4 n fun p q r s => P p q r s * S.Γ o p q r s := by
    rw [S4_12, S4_34]; /-> ⊢ (S4 n fun p q r s => P p q r s * S.Γ o q p s r) = S4 n fun p q r s => P p q r s * S.Γ o p q r s -/ exact S4_congr fun _ _ _ _ _ _ _ _ => by rw [Γ_swap]
  simp only [add_mul, S4_add, a'] at a
  --> a : 0 ≤ (S4 n fun p q r s => P p q r s * S.Γ o p q r s) + S4 n fun p q r s => P p q r s * S.Γ o p q r s
  have b : 0 ≤ S4 n fun p q r s => Mq p q r s * S.Q o p q r s := psd4' pQ _
  have c : S4 n (fun p q r s => P p q r s * S.Γ o p q r s) = S4 n (fun p q r s => (H p q r s - Mq p q r s) * S.Γ o p q r s) +
      S4 n (fun p q r s => (Mt p q r s / 2 - Ms p q r s) * S.Γ o q r p s) + S4 n fun p q r s => Mt p q r s * S.Γ o q r s p := by
    conv_rhs => arg 2; rw [S4_12, S4_23, S4_34]
    --> ⊢ … = … + S4 n fun p q r s => Mt s p q r * S.Γ o p q r s
    conv_rhs => arg 1; arg 2; rw [S4_12, S4_23]
    --> ⊢ … = (… + S4 n fun p q r s => (Mt r p q s / 2 - Ms r p q s) * S.Γ o p q r s) + …
    simp only [← S4_add]; /-> ⊢ … = S4 n fun p q r s => … + … + Mt s p q r * S.Γ o p q r s -/ exact S4_congr fun _ _ _ _ _ _ _ _ => by rw [hP]; /-> x✝⁶ : x✝⁷ < n;  x✝⁴ : x✝⁵ < n;  x✝² : x✝³ < n;  x✝ : x✝¹ < n  ⊢ (H x✝⁷ x✝⁵ x✝³ x✝¹ - Ms x✝³ x✝⁷ x✝⁵ x✝¹ + Mt x✝¹ x✝⁷ x✝⁵ x✝³ + Mt x✝³ x✝⁷ x✝⁵ x✝¹ / 2 - Mq x✝⁷ x✝⁵ x✝³ x✝¹) * S.Γ o x✝⁷ x✝⁵ x✝³ x✝¹ = (H x✝⁷ x✝⁵ x✝³ x✝¹ - Mq x✝⁷ x✝⁵ x✝³ x✝¹) * S.Γ o x✝⁷ x✝⁵ x✝³ x✝¹ + (Mt x✝³ x✝⁷ x✝⁵ x✝¹ / 2 - Ms x✝³ x✝⁷ x✝⁵ x✝¹) * S.Γ o x✝⁷ x✝⁵ x✝³ x✝¹ + Mt x✝¹ x✝⁷ x✝⁵ x✝³ * S.Γ o x✝⁷ x✝⁵ x✝³ x✝¹ -/ ring
  have d : ∑ q ∈ range n, ∑ s ∈ range n, (∑ p ∈ range n, (Ms p q p s + 3 / 2 * Mt p q p s - 2 * Mq p q p s - 2 * Mq q p s p + Mq p q s p + Mq q p p s -
        ∑ r ∈ range n, (Ms p r q s + Ms q s p r) * g0 p r)) * S.γ (o q) (o s) =
      S4 n (fun p q r s => dl p r * ((Ms p q r s + 3 / 2 * Mt p q r s - 2 * Mq p q r s) * S.γ (o q) (o s))) -
      S4 n (fun p q r s => dl q s * (2 * Mq p q r s * S.γ (o p) (o r))) + S4 n (fun p q r s => dl p s * (Mq p q r s * S.γ (o q) (o r))) +
      S4 n (fun p q r s => dl q r * (Mq p q r s * S.γ (o p) (o s))) - S4 n (fun p q r s => Ms p q r s * g0 r s * S.γ (o p) (o q)) -
      S4 n (fun p q r s => Ms p q r s * g0 p q * S.γ (o r) (o s)) := by
    rw [S4_13, S4_24, S4_14, S4_d23]
    --> ⊢ … = (∑ p ∈ range n, ∑ q ∈ range n, ∑ s ∈ range n, (Ms p q p s + 3 / 2 * Mt p q p s - 2 * Mq p q p s) * (S.γ (o q)) (o s) - ∑ p ∈ range n, ∑ q ∈ range n, ∑ s ∈ range n, 2 * Mq q p s p * (S.γ (o q)) (o s) + ∑ p ∈ range n, ∑ q ∈ range n, ∑ s ∈ range n, Mq p q s p * (S.γ (o q)) (o s) + ∑ p ∈ range n, ∑ q ∈ range n, ∑ s ∈ range n, Mq q p p s * (S.γ (o q)) (o s) - …) - …
    conv_rhs => arg 2; rw [S4_23, S4_34]
    --> ⊢ … = … - S4 n fun p q r s => Ms p s q r * g0 p s * (S.γ (o q)) (o r)
    conv_rhs => arg 1; arg 2; rw [S4_23, S4_12]
    --> ⊢ … = (… - S4 n fun p q r s => Ms q r p s * g0 p s * (S.γ (o q)) (o r)) - …
    simp only [sum_mul]; rw [sum_comm_cycle]
    --> ⊢ ∑ z ∈ range n, ∑ x ∈ range n, ∑ y ∈ range n, (Ms z x z y + 3 / 2 * Mt z x z y - 2 * Mq z x z y - 2 * Mq x z y z + Mq z x y z + Mq x z z y - ∑ r ∈ range n, (Ms z r x y + Ms x y z r) * g0 z r) * (S.γ (o x)) (o y) = …
    simp only [S4, ← sum_sub_distrib, ← sum_add_distrib]
    --> ⊢ … = ∑ x ∈ range n, ∑ x_1 ∈ range n, ∑ x_2 ∈ range n, ((Ms x x_1 x x_2 + 3 / 2 * Mt x x_1 x x_2 - 2 * Mq x x_1 x x_2) * (S.γ (o x_1)) (o x_2) - 2 * Mq x_1 x x_2 x * (S.γ (o x_1)) (o x_2) + Mq x x_1 x_2 x * (S.γ (o x_1)) (o x_2) + Mq x_1 x x x_2 * (S.γ (o x_1)) (o x_2) - ∑ x_3 ∈ range n, Ms x_1 x_2 x x_3 * g0 x x_3 * (S.γ (o x_1)) (o x_2) - ∑ x_3 ∈ range n, Ms x x_3 x_1 x_2 * g0 x x_3 * (S.γ (o x_1)) (o x_2))
    refine sc fun _ _ => sc fun _ _ => sc fun _ _ => ?_
    --> x✝⁴ : x✝⁵ < n;  x✝² : x✝³ < n;  x✝ : x✝¹ < n  ⊢ (long)
    simp only [add_mul, sum_add_distrib, ← sum_mul]; ring
  have a : 0 ≤ S4 n fun p q r s => P p q r s * S.Γ o p q r s := by linarith
  rw [ge_iff_le, ← sub_nonneg]; refine (add_nonneg a b).trans_eq ?_
  --> ⊢ ((S4 n fun p q r s => P p q r s * S.Γ o p q r s) + S4 n fun p q r s => Mq p q r s * S.Q o p q r s) = … - …
  rw [c, d]; simp only [← S4_add, ← S4_sub]
  refine S4_congr fun p hp q hq r hr s hs => ?_
  --> p : ℕ;  hp : p < n;  q : ℕ;  hq : q < n;  r : ℕ;  hr : r < n;  s : ℕ;  hs : s < n  ⊢ (long)
  rw [Q_eq, Gs_eq S g0 (ho p hp r hr), Gt_eq S (ho p hp r hr), ho p hp r hr, ho p hp s hs, ho q hq r hr, ho q hq s hs]; ring
end PA
end
end

-- Module Baz
def Baz.Facts : Prop :=
  (∀ «s» : ℕ, «s» < (6 : ℕ) → (((Numerics.«sOm» «s» (0 : ℕ)) = (0 : ℝ)) ∧ (∀ «k» : ℕ, «k» < Numerics.«sL» → (((0 : ℝ) < (Numerics.«sP» «s» «k» (0 : ℕ))) ∧ ((Numerics.«bandA» (4 : ℕ)) < (Numerics.«sP» «s» «k» (0 : ℕ))))))) ∧
  (∀ «s» : ℕ, «s» < (6 : ℕ) → (∀ «b» : ℕ, «b» < Numerics.«sL» → ((∀ «j» : ℕ, «j» < (Numerics.«sEc» «s» «b») → (((Numerics.«sEa» «s» ((Numerics.«sEs» «s» «b») + «j»)) < Numerics.«sL») ∧ ((Numerics.«sEb» «s» ((Numerics.«sEs» «s» «b») + «j»)) = «b»))) ∧ (∀ «a» : ℕ, «a» < Numerics.«sL» → (((∑ «j» ∈ Finset.range (Numerics.«sEc» «s» «b»), (if ((Numerics.«sEa» «s» ((Numerics.«sEs» «s» «b») + «j»)) = «a») then (1 : ℕ) else (0 : ℕ))) = (1 : ℕ)) ∨ (((Numerics.«sId» «s» «a» «b») = (0 : ℕ)) ∧ ((Numerics.«sId» «s» «b» «a») = (0 : ℕ)))))))) ∧
  True
section
/-! Completing the square in the short-range interaction. -/
noncomputable section
namespace PA
open QM Finset Real Numerics

theorem sparse {M} [AddCommMonoid M] {n m : ℕ} {e : ℕ → ℕ} (g : ℕ → M) (he : ∀ a < n, e a < m)
    (h : ∀ p < m, (∑ a ∈ range n, if e a = p then 1 else 0 : ℕ) = 1 ∨ g p = 0) : ∑ a ∈ range n, g (e a) = ∑ p ∈ range m, g p := by
  trans ∑ p ∈ range m, (∑ a ∈ range n, if e a = p then 1 else 0 : ℕ) • g p
  --> ⊢ ∑ a ∈ range n, g (e a) = ∑ p ∈ range m, (∑ a ∈ range n, if e a = p then 1 else 0) • g p
  · simp only [sum_smul]; rw [sum_comm]; /-> ⊢ ∑ a ∈ range n, g (e a) = ∑ y ∈ range n, ∑ x ∈ range m, (if e y = x then 1 else 0) • g x -/ exact sc fun a ha => by simp [he a ha]
  --> ⊢ ∑ p ∈ range m, (∑ a ∈ range n, if e a = p then 1 else 0) • g p = ∑ p ∈ range m, g p
  · exact sc fun p hp => by rcases h p hp with k | k <;> rw [k] <;> simp

/-- `f` is integrable, with the integral `v`. -/
def HasI {X} [MeasureSpace X] (f : X → ℝ) (v : ℝ) : Prop := Integrable f ∧ ∫ x, f x = v
theorem HasI.mul {X} [MeasureSpace X] {f : X → ℝ} {v} (c) (h : HasI f v) : HasI (fun x => c * f x) (c * v) :=
  ⟨h.1.const_mul c, by rw [integral_const_mul, h.2]⟩
theorem HasI.sum {X} [MeasureSpace X] {n} {f : ℕ → X → ℝ} {v : ℕ → ℝ} (h : ∀ i < n, HasI (f i) (v i)) :
    HasI (fun x => ∑ i ∈ range n, f i x) (∑ i ∈ range n, v i) := …  -- left out, as it's much like another proof
theorem HasI.congr {X} [MeasureSpace X] {f g : X → ℝ} {v w} (h : HasI f v) (a : ∀ x, g x = f x) (b : w = v) : HasI g w := by
  rwa [funext a, b]
theorem hasI_gs {P : Par} (h : 0 < P 0) : HasI (gs P) (giP P) := ⟨(gs_trial h).integrable, integral_gs h⟩

theorem ecg_int {P Q : Par} {t : ℝ} (hP : 0 < P 0) (hQ : 0 < Q 0) (h : 0 < 1 + t * (1 / P 0 + 1 / Q 0)) :
    HasI (fun y : Config 2 => gs P (y 0) * gs Q (y 1) * exp (-t * ‖y 0 - y 1‖ ^ 2))
      (giP P * giP Q * ecg t (1 / P 0 + 1 / Q 0) ((P 1 / P 0 - Q 1 / Q 0) ^ 2 + (P 2 / P 0 - Q 2 / Q 0) ^ 2 + (P 3 / P 0 - Q 3 / Q 0) ^ 2)) := by
  have u : 1 + t * (1 / P 0 + 1 / Q 0) = (P 0 * (Q 0 + t) + Q 0 * t) / (P 0 * Q 0) := by field_simp; /-> ⊢ P 0 * Q 0 + t * (Q 0 + P 0) = P 0 * (Q 0 + t) + t * Q 0 -/ ring
  have D : 0 < P 0 * (Q 0 + t) + Q 0 * t := by rw [u] at h; /-> h : 0 < (P 0 * (Q 0 + t) + Q 0 * t) / (P 0 * Q 0) -/ exact (div_pos_iff_of_pos_right (by positivity)).1 h
  have A : 0 < Q 0 + t := by by_contra! k; /-> k : Q 0 + t ≤ 0  ⊢ False -/ nlinarith [mul_pos hQ hQ]
  let R : Par := fun d => if d = 4 then P 4 + Q 4 + (Q 1 * Q 1 + Q 2 * Q 2 + Q 3 * Q 3) / (Q 0 + t) else (P d * (Q 0 + t) + Q d * t) / (Q 0 + t)
  have hR : 0 < R 0 := div_pos D A
  have i1 (x : Space) : HasI (fun y => gs P x * gs Q y * exp (-t * ‖x - y‖ ^ 2)) (pi32 / ((Q 0 + t) * √(Q 0 + t)) * gs R x) := by
    refine ((hasI_gs (P := Q + rad t x) A).mul (gs P x)).congr (fun y => by rw [gs_add, gs_rad, norm_sub_rev, mul_assoc]) ?_
    --> ⊢ pi32 / ((Q 0 + t) * √(Q 0 + t)) * gs R x = gs P x * giP (Q + rad t x)
    have : gs R x = gs P x * peak (Q + rad t x) := by
      simp only [gs, peak, ← exp_add]; congr 1; simp [R, rad]; field_simp; ring
    rw [this, show giP (Q + rad t x) = peak (Q + rad t x) * pi32 / ((Q 0 + t) * √(Q 0 + t)) from rfl]; /-> ⊢ pi32 / ((Q 0 + t) * √(Q 0 + t)) * (gs P x * peak (Q + rad t x)) = gs P x * (peak (Q + rad t x) * pi32 / ((Q 0 + t) * √(Q 0 + t))) -/ ring
  have i2 := (hasI_gs hR).mul (pi32 / ((Q 0 + t) * √(Q 0 + t)))
  --> i2 : HasI (fun x => pi32 / ((Q 0 + t) * √(Q 0 + t)) * gs R x) (pi32 / ((Q 0 + t) * √(Q 0 + t)) * giP R)
  have i : Integrable (fun p : Space × Space => gs P p.1 * gs Q p.2 * exp (-t * ‖p.1 - p.2‖ ^ 2)) (volume.prod volume) := by
    refine (integrable_prod_iff (Continuous.aestronglyMeasurable (by unfold gs; fun_prop))).2 ⟨.of_forall fun x => (i1 x).1, ?_⟩
    --> ⊢ Integrable (fun x => ∫ (y : Space), ‖gs P (x, y).1 * gs Q (x, y).2 * rexp (-t * ‖(x, y).1 - (x, y).2‖ ^ 2)‖) volume
    simpa only [norm_mul, norm_of_nonneg (gs_pos _ _).le, norm_of_nonneg (exp_pos _).le, (i1 _).2] using i2.1
  have m := volume_preserving_finTwoArrow Space
  --> m : MeasurePreserving (⇑MeasurableEquiv.finTwoArrow) volume volume
  refine ⟨m.integrable_comp_of_integrable i, (m.integral_comp' _).trans ((integral_prod _ i).trans ?_)⟩
  --> ⊢ ∫ (x : Space) (y : Space), gs P (x, y).1 * gs Q (x, y).2 * rexp (-t * ‖(x, y).1 - (x, y).2‖ ^ 2) = giP P * giP Q * …
  simp only [(i1 _).2, i2.2]
  --> ⊢ pi32 / ((Q 0 + t) * √(Q 0 + t)) * giP R = …
  have e : peak R = peak P * peak Q * exp (-t * ((P 1 / P 0 - Q 1 / Q 0) ^ 2 + (P 2 / P 0 - Q 2 / Q 0) ^ 2 + (P 3 / P 0 - Q 3 / Q 0) ^ 2) /
      ((P 0 * (Q 0 + t) + Q 0 * t) / (P 0 * Q 0))) := by
    simp only [peak, ← exp_add]; congr 1; simp [R]
    generalize hz : P 0 * (Q 0 + t) + Q 0 * t = z at D ⊢; generalize hy : Q 0 + t = y at A ⊢
    --> z : ℝ;  hz : P 0 * (Q 0 + t) + Q 0 * t = z;  D : 0 < z;  y : ℝ;  hy : Q 0 + t = y;  A : 0 < y
    --> ⊢ ((P 1 * y + Q 1 * t) / y * ((P 1 * y + Q 1 * t) / y) + (P 2 * y + Q 2 * t) / y * ((P 2 * y + Q 2 * t) / y) + (P 3 * y + Q 3 * t) / y * ((P 3 * y + Q 3 * t) / y)) / (z / y) + (P 4 + Q 4 + (Q 1 * Q 1 + Q 2 * Q 2 + Q 3 * Q 3) / y) = (P 1 * P 1 + P 2 * P 2 + P 3 * P 3) / P 0 + P 4 + ((Q 1 * Q 1 + Q 2 * Q 2 + Q 3 * Q 3) / Q 0 + Q 4) + -(t * …) / (z / (P 0 * Q 0))
    field_simp; subst hz hy; /-> D : 0 < P 0 * (Q 0 + t) + Q 0 * t;  A : 0 < Q 0 + t  ⊢ (long) -/ ring
  have g (P : Par) : giP P = peak P * pi32 / (P 0 * √(P 0)) := rfl
  simp only [g, e, ecg, u, show R 0 = (P 0 * (Q 0 + t) + Q 0 * t) / (Q 0 + t) from rfl, sqrt_div D.le, sqrt_mul hP.le]
  generalize exp _ = z; generalize P 0 * (Q 0 + t) + Q 0 * t = w at D ⊢; /-> z w : ℝ;  D : 0 < w  ⊢ pi32 / ((Q 0 + t) * √(Q 0 + t)) * (peak P * peak Q * z * pi32 / (w / (Q 0 + t) * (√w / √(Q 0 + t)))) = peak P * pi32 / (P 0 * √(P 0)) * (peak Q * pi32 / (Q 0 * √(Q 0))) * (z / (w / (P 0 * Q 0) * (√w / (√(P 0) * √(Q 0))))) -/ field_simp

def sγ (s k : ℕ) : Orb := G (sP s k)
def share (s : ℕ) (x y : Space) : ℝ := gs (sOm s) x * gs (sOm s) y / ∑ t ∈ range 6, gs (sOm t) x * gs (sOm t) y
theorem share_den (x y) : 0 < ∑ t ∈ range 6, gs (sOm t) x * gs (sOm t) y :=
  sum_pos (fun _ _ => mul_pos (gs_pos ..) (gs_pos ..)) (by simp)
theorem share_pos (s x y) : 0 < share s x y := div_pos (mul_pos (gs_pos ..) (gs_pos ..)) (share_den ..)
theorem share_sum (x y) : ∑ s ∈ range 6, share s x y = 1 := by simp only [share, ← sum_div, div_self (share_den x y).ne']
theorem sGq_swap (s a b c d) : sGq s b a d c = sGq s a b c d := sc fun _ _ => by congr 1; ring; /-> ⊢ ecgs (sPX s b d x✝¹ 0 + sPX s a c x✝¹ 0) ((sPX s b d x✝¹ 1 - sPX s a c x✝¹ 1) ^ 2 + (sPX s b d x✝¹ 2 - sPX s a c x✝¹ 2) ^ 2 + (sPX s b d x✝¹ 3 - sPX s a c x✝¹ 3) ^ 2) = ecgs (sPX s a c x✝¹ 0 + sPX s b d x✝¹ 0) ((sPX s a c x✝¹ 1 - sPX s b d x✝¹ 1) ^ 2 + (sPX s a c x✝¹ 2 - sPX s b d x✝¹ 2) ^ 2 + (sPX s a c x✝¹ 3 - sPX s b d x✝¹ 3) ^ 2) -/ congr 1 <;> ring
theorem sM3_eq (s a b c d) : sM3 s a b c d = sGq s a b c d := by
  have h0 (a b c d i j x) : sM0 s a b c d i j x = sGq s a b c d := by
    unfold sM0; split_ifs with h
    --> h : j ≤ i ∧ sPa s 0 i = a ∧ sPa s 1 i = b ∧ sPa s x j = c ∧ sPa s (1 - x) j = d
    --> ⊢ sGT s x i j = sGq s a b c d
    · obtain ⟨h, rfl, rfl, rfl, rfl⟩ := h; /-> h : j ≤ i  ⊢ sGT s x i j = sGq s (sPa s 0 i) (sPa s 1 i) (sPa s x j) (sPa s (1 - x) j) -/ exact if_pos h
    --> h : ¬(j ≤ i ∧ sPa s 0 i = a ∧ sPa s 1 i = b ∧ sPa s x j = c ∧ sPa s (1 - x) j = d)
    --> ⊢ sGq s a b c d = sGq s a b c d
    · rfl
  have p (a c t d) : sPX s c a t d = sPX s a c t d := by simp only [sPX, sPP, add_comm (sP s c _)]
  simp only [sM3, sM2, sM1, h0, sGq_swap s a b, sGq_swap s c d, ite_self]
  --> ⊢ (if sUn s c d ≤ sUn s a b then sGq s a b c d else sGq s c d a b) = sGq s a b c d
  simp only [sGq, p a c, p b d, ite_self]
theorem stt_swap (s a b p q) : stt s b a q p = stt s a b p q := add_comm ..

variable (R : Rad.Facts) (F : Baz.Facts) {s : ℕ} (hs : s < 6)
include hs in
theorem share_slow {N} (i j : Fin N) : Slow fun x : Config N => share s (x i) (x j) :=
  .of_bounded (by unfold share gs; fun_prop) 1 fun x => by
    --> ⊢ |share s (x i) (x j)| ≤ 1
    rw [abs_of_pos (share_pos ..), ← share_sum (x i) (x j)]
    --> ⊢ share s (x i) (x j) ≤ ∑ s ∈ range 6, share s (x i) (x j)
    exact single_le_sum (f := fun s => share s _ _) (fun _ _ => (share_pos ..).le) (mem_range.2 hs)
include F hs
theorem col_sum {b} (hb : b < sL) (g : ℕ → ℕ → ℝ) (h : ∀ a, (∀ p q, stt s a b p q = 0) → g a b = 0) :
    ∑ j ∈ range (sEc s b), g (sEa s (sEs s b + j)) (sEb s (sEs s b + j)) = ∑ a ∈ range sL, g a b := by
  obtain ⟨u, v⟩ := F.2.1 s hs b hb
  --> u : ∀ j < sEc s b, sEa s (sEs s b + j) < sL ∧ sEb s (sEs s b + j) = b
  --> v : ∀ a < sL, (∑ j ∈ range (sEc s b), if sEa s (sEs s b + j) = a then 1 else 0) = 1 ∨ sId s a b = 0 ∧ sId s b a = 0
  rw [← sparse (g · b) (fun j hj => (u j hj).1) fun a ha => (v a ha).imp id fun k => h a (by simp [stt, sC1, k])]
  --> ⊢ … = ∑ a ∈ range (sEc s b), g (sEa s (sEs s b + a)) b
  exact sc fun j hj => by rw [(u j hj).2]
theorem col_mul {b} (hb : b < sL) (p q) (g : ℕ → ℕ → ℝ) :
    ∑ j ∈ range (sEc s b), stf s p q (sEs s b + j) * g (sEa s (sEs s b + j)) (sEb s (sEs s b + j)) = ∑ a ∈ range sL, stt s a b p q * g a b :=
  col_sum F hs hb (fun a b => stt s a b p q * g a b) fun a h => by simp [h]
theorem sLam_eq (p q r t) : sLam s p q r t = S4 sL fun a b c d => stt s a b p q * stt s c d r t * sGq s a b c d := by
  have k (p q r t) (h : t ≤ r) : sLam0 s p q r t = S4 sL fun a b c d => stt s a b p q * stt s c d r t * sGq s a b c d := by
    have e (i) : sGC s r t i = ∑ d ∈ range sL, ∑ c ∈ range sL, stt s c d r t * sM3 s (sEa s i) (sEb s i) c d :=
      (if_pos h).trans (sc fun d hd => col_mul F hs hd r t _)
    rw [sLam0, if_pos h, S4_12, S4_34]; refine sc fun b hb => ?_
    --> b : ℕ;  hb : b < sL
    --> ⊢ ∑ j ∈ range (sEc s b), stf s p q (sEs s b + j) * sGC s r t (sEs s b + j) = ∑ q_1 ∈ range sL, ∑ r_1 ∈ range sL, ∑ s_1 ∈ range sL, (fun p_1 q_2 r_2 s_2 => stt s q_2 p_1 p q * stt s s_2 r_2 r t * sGq s q_2 p_1 s_2 r_2) b q_1 r_1 s_1
    simp only [e]; rw [col_mul F hs hb p q fun a b => ∑ d ∈ range sL, ∑ c ∈ range sL, stt s c d r t * sM3 s a b c d]
    --> ⊢ ∑ a ∈ range sL, stt s a b p q * ∑ d ∈ range sL, ∑ c ∈ range sL, stt s c d r t * sM3 s a b c d = ∑ x ∈ range sL, ∑ x_1 ∈ range sL, ∑ x_2 ∈ range sL, stt s x b p q * stt s x_2 x_1 r t * sGq s x b x_2 x_1
    simp only [mul_sum, mul_assoc, sM3_eq]
  unfold sLam; split_ifs with h
  --> h : t ≤ r  ⊢ sLam0 s p q r t = S4 sL fun a b c d => stt s a b p q * stt s c d r t * sGq s a b c d
  · exact k _ _ _ _ h
  --> h : ¬t ≤ r  ⊢ sLam0 s q p t r = S4 sL fun a b c d => stt s a b p q * stt s c d r t * sGq s a b c d
  rw [k _ _ _ _ (by omega), S4_12, S4_34]
  --> ⊢ (S4 sL fun p_1 q_1 r_1 s_1 => stt s q_1 p_1 q p * stt s s_1 r_1 t r * sGq s q_1 p_1 s_1 r_1) = …
  exact S4_congr fun a _ b _ c _ d _ => by rw [stt_swap s a b, stt_swap s c d, sGq_swap]
include R
theorem sGq_int {a b c d} (ha : a < sL) (hb : b < sL) (hc : c < sL) (hd : d < sL) :
    HasI (fun y : Config 2 => ((sγ s a).f (y 0) * (sγ s b).f (y 1)) * ((sγ s c).f (y 0) * (sγ s d).f (y 1)) *
      (invShort (y 0) (y 1) / share s (y 0) (y 1))) (sGq s a b c d) := by
  have P := (F.1 s hs).2
  --> P : ∀ k < sL, 0 < sP s k 0 ∧ bandA 4 < sP s k 0
  have pp {t a c} (ht : t < 6) (ha : a < sL) (hc : c < sL) : 0 < sPP s t a c 0 ∧ bandA 4 * (1 / sPP s t a c 0) < 1 / 2 := by
    have := P a ha; have := P c hc
    --> this✝ : 0 < sP s a 0 ∧ bandA 4 < sP s a 0;  this : 0 < sP s c 0 ∧ bandA 4 < sP s c 0
    have z : 0 < sP s a 0 + sP s c 0 := by linarith
    simp only [sPP, (F.1 s hs).1, (F.1 t ht).1, sub_self, add_zero, mul_one_div]
    --> ⊢ 0 < sP s a 0 + sP s c 0 ∧ bandA 4 / (sP s a 0 + sP s c 0) < 1 / 2
    exact ⟨z, by rw [div_lt_iff₀ z]; /-> ⊢ bandA 4 < 1 / 2 * (sP s a 0 + sP s c 0) -/ linarith⟩
  refine (HasI.sum fun t (ht : t < 6) => HasI.sum fun j (hj : j < nQ) => (ecg_int (t := qA j - bandA 4) (pp ht ha hc).1 (pp ht hb hd).1 (by
    --> t : ℕ;  ht : t < 6;  j : ℕ;  hj : j < nQ
    --> ⊢ 0 < 1 + (qA j - bandA 4) * (1 / sPP s t a c 0 + 1 / sPP s t b d 0)
    have u := pp ht ha hc; have v := pp ht hb hd
    --> u : 0 < sPP s t a c 0 ∧ bandA 4 * (1 / sPP s t a c 0) < 1 / 2
    --> v : 0 < sPP s t b d 0 ∧ bandA 4 * (1 / sPP s t b d 0) < 1 / 2
    linarith [mul_nonneg (R.2.1.2.2 j hj) (add_pos (one_div_pos.2 u.1) (one_div_pos.2 v.1)).le])).mul (qC j)).congr (fun y => ?_) ?_
  --> y : Config 2
  --> ⊢ … = ∑ i ∈ range 6, ∑ i_1 ∈ range nQ, qC i_1 * (gs (sPP s i a c) (y 0) * gs (sPP s i b d) (y 1) * rexp (-(qA i_1 - bandA 4) * ‖y 0 - y 1‖ ^ 2))
  · have e (t a c x) : gs (sPP s t a c) x = gs (sP s a) x * gs (sP s c) x * gs (sOm t) x / gs (sOm s) x := by
      rw [eq_div_iff (gs_pos ..).ne']; simp only [← gs_add]; congr 1; ext; simp [sPP]; /-> ⊢ sP s a x✝ + sP s c x✝ + (sOm t x✝ - sOm s x✝) + sOm s x✝ = sP s a x✝ + sP s c x✝ + sOm t x✝ -/ ring
    simp only [sγ, G_f (P _ ha).1, G_f (P _ hb).1, G_f (P _ hc).1, G_f (P _ hd).1, e, share, div_div_eq_mul_div, mul_sum, sum_div]
    refine sc fun t _ => ?_
    --> t : ℕ;  x✝ : t < 6
    --> ⊢ gs (sP s a) (y 0) * gs (sP s b) (y 1) * (gs (sP s c) (y 0) * gs (sP s d) (y 1)) * (invShort (y 0) (y 1) * (gs (sOm t) (y 0) * gs (sOm t) (y 1)) / (gs (sOm s) (y 0) * gs (sOm s) (y 1))) = ∑ x ∈ range nQ, qC x * (gs (sP s a) (y 0) * gs (sP s c) (y 0) * gs (sOm t) (y 0) / gs (sOm s) (y 0) * (gs (sP s b) (y 1) * gs (sP s d) (y 1) * gs (sOm t) (y 1) / gs (sOm s) (y 1)) * rexp (-(qA x - bandA 4) * ‖y 0 - y 1‖ ^ 2))
    simp only [invShort, sum_mul, sum_div, mul_sum]; /-> ⊢ ∑ i ∈ range nQ, … * (qC i * rexp (-(qA i - bandA 4) * ‖y 0 - y 1‖ ^ 2) * … / …) = … -/ exact sc fun j _ => by ring
  --> ⊢ sGq s a b c d = ∑ i ∈ range 6, ∑ i_1 ∈ range nQ, qC i_1 * (giP (sPP s i a c) * giP (sPP s i b d) * ecg (qA i_1 - bandA 4) (1 / sPP s i a c 0 + 1 / sPP s i b d 0) ((sPP s i a c 1 / sPP s i a c 0 - sPP s i b d 1 / sPP s i b d 0) ^ 2 + (sPP s i a c 2 / sPP s i a c 0 - sPP s i b d 2 / sPP s i b d 0) ^ 2 + (sPP s i a c 3 / sPP s i a c 0 - sPP s i b d 3 / sPP s i b d 0) ^ 2))
  · refine sc fun t _ => ?_
    --> t : ℕ;  x✝ : t < 6  ⊢ (long)
    rw [ecgs, mul_sum]; exact sc fun j _ => mul_left_comm ..

theorem bazley (S : St) (o : ℕ → Orb) :
    2 * (∑ p ∈ range sn, ∑ q ∈ range sn, ∑ a ∈ range sL, ∑ b ∈ range sL, stt s a b p q * S.D (o p) (o q) (sγ s a) (sγ s b)) -
      S4 sn (fun p q r t => sLam s p q r t * S.Γ o p q r t) ≤
    2 * ∑ i, ∑ j ∈ Iio i, S.mean fun x => share s (x i) (x j) * short (x i) (x j) := by
  have w : Slow fun y : Config 2 => share s (y 0) (y 1) * short (y 0) (y 1) := (share_slow hs 0 1).mul (short_slow R 0 1)
  have h (σ τ : ℕ) := lift_pairs (I := (range sL ×ˢ range sL).disjSum (range sn ×ˢ range sn))
    (M := Sum.elim (fun _ _ => 0) fun p => Sum.elim (fun a => 2 * stt s a.1 a.2 p.1 p.2) fun r => -sLam s p.1 p.2 r.1 r.2)
    (f := fun i => (Sum.elim (sγ s ·.1) (o ·.1) i).f) (g := fun i => (Sum.elim (sγ s ·.2) (o ·.2) i).f)
    σ τ S.pauli S.test w.weight (fun _ _ => ⟨Orb.rapid _, Orb.rapid _⟩) (by
      --> σ τ : ℕ  ⊢ (long)
      intro u hu _
      --> u : (Fin 2 → Space) → ℝ;  hu : Test u;  a✝ : σ = τ → Pauli 2 u  ⊢ (long)
      simp only [sum_disjSum, Sum.elim_inl, Sum.elim_inr, zero_mul, sum_const_zero, zero_add, sum_product]
      obtain ⟨A, hA⟩ : ∃ A : ℕ → ℕ → ℝ, ∀ p q, ∫ y, (o p).f (y 0) * (o q).f (y 1) * u y = A p q := ⟨_, fun _ _ => rfl⟩
      let χ (p q) (y : Config 2) := ∑ a ∈ range sL, ∑ b ∈ range sL, stt s a b p q * ((sγ s a).f (y 0) * (sγ s b).f (y 1))
      have sq (n) (f g : ℕ → ℕ → ℝ) (z : ℝ) : (∑ a ∈ range n, ∑ b ∈ range n, f a b) * (∑ a ∈ range n, ∑ b ∈ range n, g a b) * z =
          S4 n fun a b c d => f a b * g c d * z := by simp only [sum_mul]; /-> ⊢ ∑ x ∈ range n, ∑ i ∈ range n, (f x i * ∑ a ∈ range n, ∑ b ∈ range n, g a b) * z = … -/ simp only [mul_sum, sum_mul, S4]
      have i0 (p q r t) : HasI (fun y => χ p q y * χ r t y * (invShort (y 0) (y 1) / share s (y 0) (y 1))) (sLam s p q r t) :=
        (HasI.sum fun a ha => .sum fun b hb => .sum fun c hc => .sum fun d hd =>
          (sGq_int R F hs ha hb hc hd).mul (stt s a b p q * stt s c d r t)).congr
          (fun y => (sq ..).trans (S4_congr fun _ _ _ _ _ _ _ _ => by ring)) (sLam_eq F hs ..)
      let X (y) := ∑ p ∈ range sn, ∑ q ∈ range sn, A p q * χ p q y
      have i1 : HasI (fun y => X y * X y * (invShort (y 0) (y 1) / share s (y 0) (y 1))) _ :=
        (HasI.sum fun p (_ : p < sn) => .sum fun q (_ : q < sn) => .sum fun r (_ : r < sn) => .sum fun t (_ : t < sn) =>
          (i0 p q r t).mul (A p q * A r t)).congr (fun y => (sq ..).trans (S4_congr fun _ _ _ _ _ _ _ _ => by ring)) rfl
      --> i1 : HasI (fun y => X y * X y * (invShort (y 0) (y 1) / share s (y 0) (y 1))) (∑ i ∈ range sn, ∑ i_1 ∈ range sn, ∑ i_2 ∈ range sn, ∑ i_3 ∈ range sn, A i i_1 * A i_2 i_3 * sLam s i i_1 i_2 i_3)
      --> ⊢ (long)
      have i2 : HasI (fun y => X y * u y) _ :=
        (HasI.sum fun p (_ : p < sn) => .sum fun q (_ : q < sn) => .sum fun a (_ : a < sL) => .sum fun b (_ : b < sL) =>
          HasI.mul (f := fun y : Config 2 => (sγ s a).f (y 0) * (sγ s b).f (y 1) * u y) (A p q * stt s a b p q) ⟨by fun_prop, rfl⟩).congr
          (fun y => by simp only [X, χ, sum_mul, mul_sum, mul_assoc]) rfl
      --> i2 : HasI (fun y => X y * u y) (∑ i ∈ range sn, ∑ i_1 ∈ range sn, ∑ i_2 ∈ range sL, ∑ i_3 ∈ range sL, A i i_1 * stt s i_2 i_3 i i_1 * ∫ (x : Config 2), (fun y => (sγ s i_2).f (y 0) * (sγ s i_3).f (y 1) * u y) x)
      --> ⊢ (long)
      refine le_trans ?_ (integral_mono_ae ((i2.mul 2).1.sub i1.1) (w.weight.mul_rapid (by fun_prop)).integrable ?_)
      · rw [integral_sub' (i2.mul 2).1 i1.1, (i2.mul 2).2, i1.2]
        simp only [hA, mul_sum, sum_add_distrib, sub_eq_add_neg, ← sum_neg_distrib]
        apply le_of_eq; congr 1 <;> exact sc fun _ _ => sc fun _ _ => sc fun _ _ => sc fun _ _ => by ring
      --> ⊢ ((fun x => 2 * (X x * u x)) - fun y => X y * X y * (invShort (y 0) (y 1) / share s (y 0) (y 1))) ≤ᵐ[volume] fun y => share s (y 0) (y 1) * short (y 0) (y 1) * u y ^ 2
      filter_upwards [ae_distinct] with y hy
      --> y : Config 2;  hy : ∀ (i j : Fin 2), i ≠ j → y i ≠ y j
      --> ⊢ ((fun x => 2 * (X x * u x)) - fun y => X y * X y * (invShort (y 0) (y 1) / share s (y 0) (y 1))) y ≤ share s (y 0) (y 1) * short (y 0) (y 1) * u y ^ 2
      have a := invShort_ge R (hy 0 1 (by simp))
      --> a : 1 ≤ invShort (y 0) (y 1) * short (y 0) (y 1)
      have b : 0 < short (y 0) (y 1) := (short_nonneg R ..).lt_of_ne fun k => by rw [← k] at a; /-> a : 1 ≤ invShort (y 0) (y 1) * 0;  k : 0 = short (y 0) (y 1)  ⊢ False -/ linarith
      have c := share_pos s (y 0) (y 1)
      --> c : 0 < share s (y 0) (y 1)
      rw [Pi.sub_apply, ← sub_nonneg]; rw [← sub_nonneg] at a
      --> a : 0 ≤ invShort (y 0) (y 1) * short (y 0) (y 1) - 1
      --> ⊢ 0 ≤ … - (2 * (X y * u y) - X y * X y * (invShort (y 0) (y 1) / share s (y 0) (y 1)))
      refine le_of_le_of_eq (b := ((X y - share s (y 0) (y 1) * short (y 0) (y 1) * u y) ^ 2 +
        X y ^ 2 * (invShort (y 0) (y 1) * short (y 0) (y 1) - 1)) / (share s (y 0) (y 1) * short (y 0) (y 1))) (by positivity) ?_
      --> ⊢ ((X y - … * u y) ^ 2 + X y ^ 2 * (invShort (y 0) (y 1) * short (y 0) (y 1) - 1)) / (share s (y 0) (y 1) * short (y 0) (y 1)) = share s (y 0) (y 1) * short (y 0) (y 1) * u y ^ 2 - …
      field_simp; /-> ⊢ … + X y ^ 2 * (short (y 0) (y 1) * invShort (y 0) (y 1) - 1) = short (y 0) (y 1) * (share s (y 0) (y 1) ^ 2 * short (y 0) (y 1) * u y ^ 2 - X y * (share s (y 0) (y 1) * u y * 2 - X y * invShort (y 0) (y 1))) -/ ring)
  have := sle (n := 2) fun σ _ => sle (n := 2) fun τ _ => h σ τ
  rw [← sum_pairs_by_spin] at this
  convert this using 1
  · have d (a b c d : Orb) : S.D c d a b = ∑ σ ∈ range 2, ∑ τ ∈ range 2, spinRdm₂ 23 S.ψ σ τ a.f b.f c.f d.f := by
      simp only [D_eq, Ds_eq, an_eq, St.Ψ, Fock.inner_destroy₂ _ _ S.pauli S.rapid a.rapid b.rapid c.rapid d.rapid, sum2, add_assoc]
    simp only [sum2, ← sum_add_distrib, ← mul_add] at d ⊢
    --> d : ∀ (a b c d : Orb), ((S.D c d) a) b = spinRdm₂ 23 S.ψ 0 0 a.f b.f c.f d.f + spinRdm₂ 23 S.ψ 0 1 a.f b.f c.f d.f + (spinRdm₂ 23 S.ψ 1 0 a.f b.f c.f d.f + spinRdm₂ 23 S.ψ 1 1 a.f b.f c.f d.f)
    --> ⊢ (long)
    have c (p q a b) : S.D (sγ s a) (sγ s b) (o p) (o q) = S.D (o p) (o q) (sγ s a) (sγ s b) := D_comm ..
    simp only [← d]
    simp only [sum_disjSum, Sum.elim_inl, Sum.elim_inr, zero_mul, sum_const_zero, zero_add, sum_product, S4, St.Γ]
    --> ⊢ … - ∑ p ∈ range sn, ∑ q ∈ range sn, ∑ r ∈ range sn, ∑ s_1 ∈ range sn, sLam s p q r s_1 * ((S.D (o r) (o s_1)) (o p)) (o q) = ∑ x ∈ range sn, ∑ x_1 ∈ range sn, (∑ x_2 ∈ range sL, ∑ x_3 ∈ range sL, 2 * stt s x_2 x_3 x x_1 * ((S.D (sγ s x_2) (sγ s x_3)) (o x)) (o x_1) + ∑ x_2 ∈ range sn, ∑ x_3 ∈ range sn, -sLam s x x_1 x_2 x_3 * ((S.D (o x_2) (o x_3)) (o x)) (o x_1))
    simp only [c, mul_sum, mul_assoc, neg_mul, sum_neg_distrib, sum_add_distrib, sub_eq_add_neg]
  --> ⊢ (2 * …) = ∑ i, ∑ j < i, ((∫ (x : Config 46), share s (![x i, x j] 0) (![x i, x j] 1) * short (![x i, x j] 0) (![x i, x j] 1) * S.ψ x ^ 2) + ∫ (x : Config 46), share s (![x j, x i] 0) (![x j, x i] 1) * short (![x j, x i] 0) (![x j, x i] 1) * S.ψ x ^ 2)
  · simp only [mul_sum]; refine sum_congr rfl fun i _ => sum_congr rfl fun j _ => ?_
    --> i : Fin 46;  x✝¹ : i ∈ univ;  j : Fin 46;  x✝ : j ∈ Iio i
    --> ⊢ (2 * S.mean fun x => share s (x i) (x j) * short (x i) (x j)) = (∫ (x : Config 46), share s (![x i, x j] 0) (![x i, x j] 1) * short (![x i, x j] 0) (![x i, x j] 1) * S.ψ x ^ 2) + ∫ (x : Config 46), share s (![x j, x i] 0) (![x j, x i] 1) * short (![x j, x i] 0) (![x j, x i] 1) * S.ψ x ^ 2
    have e (x : Config 46) : share s (x j) (x i) * short (x j) (x i) = share s (x i) (x j) * short (x i) (x j) := by
      simp only [share, short, band, norm_sub_rev (x j), mul_comm (gs _ (x j))]
    simp only [St.mean, Matrix.cons_val, two_mul, e]
end PA
end
end

-- Module Mesh
section
/-! Every point is a mixture of mesh nodes, for the purpose of bounding sums of Gaussians. -/
noncomputable section
namespace PA
open QM Finset Real
open Numerics (mn mx g1 lof hif lon hin nod)

theorem g1_pos (a b x) : 0 < g1 a b x := exp_pos _
theorem lof_nonneg (a b l r) : 0 ≤ lof a b l r := by unfold lof; /-> ⊢ 0 ≤ have d := |(b - a * (l + r) / 2) * (r - l)|; max 0 (1 - d) * rexp (d + min a 0 * (r - l) ^ 2 / 4) -/ positivity
theorem lof_le (a b l r : ℝ) {μ : ℝ} (h0 : 0 ≤ μ) (h1 : μ ≤ 1) :
    (1 - μ) * (g1 a b l * lof a b l r) + μ * (g1 a b r * lof a b l r) ≤ g1 a b ((1 - μ) * l + μ * r) := by
  unfold lof; dsimp only
  --> ⊢ (1 - μ) * (g1 a b l * (max 0 (1 - |(b - a * (l + r) / 2) * (r - l)|) * rexp (|(b - a * (l + r) / 2) * (r - l)| + min a 0 * (r - l) ^ 2 / 4))) + μ * (g1 a b r * (max 0 (1 - |(b - a * (l + r) / 2) * (r - l)|) * rexp (|(b - a * (l + r) / 2) * (r - l)| + min a 0 * (r - l) ^ 2 / 4))) ≤ g1 a b ((1 - μ) * l + μ * r)
  set d := (b - a * (l + r) / 2) * (r - l) with hd
  --> ⊢ (1 - μ) * (g1 a b l * (max 0 (1 - |d|) * rexp (|d| + min a 0 * (r - l) ^ 2 / 4))) + μ * (g1 a b r * (max 0 (1 - |d|) * rexp (|d| + min a 0 * (r - l) ^ 2 / 4))) ≤ g1 a b ((1 - μ) * l + μ * r)
  rcases le_total (1 - |d|) 0 with h | h
  --> h : 1 - |d| ≤ 0
  · simp [max_eq_left h, (g1_pos _ _ _).le]
  --> h : 0 ≤ 1 - |d|
  rw [max_eq_right h]
  --> ⊢ (1 - μ) * (g1 a b l * ((1 - |d|) * …)) + μ * (g1 a b r * ((1 - |d|) * …)) ≤ g1 a b ((1 - μ) * l + μ * r)
  have key (d : ℝ) : (1 - |d|) * exp |d| * exp d ≤ 1 + d := by
    rcases le_total d 0 with k | k
    --> k : d ≤ 0
    · rw [abs_of_nonpos k, mul_assoc, ← exp_add]; /-> ⊢ (1 - -d) * rexp (-d + d) ≤ 1 + d -/ simp
    --> k : 0 ≤ d
    rw [abs_of_nonneg k]
    --> ⊢ (1 - d) * rexp d * rexp d ≤ 1 + d
    have D (x : ℝ) : HasDerivAt (fun x => 1 + x - (1 - x) * exp (2 * x)) (1 - (1 - 2 * x) * exp (2 * x)) x :=
      (((hasDerivAt_id x).const_add 1).sub (((hasDerivAt_id x).const_sub 1).mul ((hasDerivAt_id x).const_mul 2).exp)).congr_deriv
        (by simp; /-> x : ℝ  ⊢ -rexp (2 * x) + (1 - x) * (rexp (2 * x) * 2) = (1 - 2 * x) * rexp (2 * x) -/ ring)
    have := monotone_of_hasDerivAt_nonneg D (fun x => by
      --> x : ℝ  ⊢ 0 x ≤ (fun x => 1 - (1 - 2 * x) * rexp (2 * x)) x
      have := mul_le_mul_of_nonneg_right (add_one_le_exp (-(2 * x))) (exp_pos (2 * x)).le
      --> this : (-(2 * x) + 1) * rexp (2 * x) ≤ rexp (-(2 * x)) * rexp (2 * x)
      rw [← exp_add] at this; simp at this ⊢; linarith) k
    --> this : (fun x => 1 + x - (1 - x) * rexp (2 * x)) 0 ≤ (fun x => 1 + x - (1 - x) * rexp (2 * x)) d
    simp only [two_mul, exp_add] at this; simp at this; /-> this : (1 - d) * (rexp d * rexp d) ≤ 1 + d -/ linarith
  set m := -a * (l ^ 2 + r ^ 2) / 2 + b * (l + r) + min a 0 * (r - l) ^ 2 / 4 with hm
  have e1 : g1 a b l * ((1 - |d|) * exp (|d| + min a 0 * (r - l) ^ 2 / 4)) = exp m * ((1 - |(-d)|) * exp |(-d)| * exp (-d)) := by
    rw [abs_neg, g1, mul_left_comm, mul_assoc _ (exp _), mul_left_comm (exp m)]; simp only [← exp_add]; congr 2; rw [hm, hd]; /-> ⊢ -a * l ^ 2 + 2 * b * l + (|(b - a * (l + r) / 2) * (r - l)| + min a 0 * (r - l) ^ 2 / 4) = -a * (l ^ 2 + r ^ 2) / 2 + b * (l + r) + min a 0 * (r - l) ^ 2 / 4 + (|(b - a * (l + r) / 2) * (r - l)| + -((b - a * (l + r) / 2) * (r - l))) -/ ring
  have e2 : g1 a b r * ((1 - |d|) * exp (|d| + min a 0 * (r - l) ^ 2 / 4)) = exp m * ((1 - |d|) * exp |d| * exp d) := by
    rw [g1, mul_left_comm, mul_assoc _ (exp _), mul_left_comm (exp m)]; simp only [← exp_add]; congr 2; rw [hm, hd]; /-> ⊢ -a * r ^ 2 + 2 * b * r + (|(b - a * (l + r) / 2) * (r - l)| + min a 0 * (r - l) ^ 2 / 4) = -a * (l ^ 2 + r ^ 2) / 2 + b * (l + r) + min a 0 * (r - l) ^ 2 / 4 + (|(b - a * (l + r) / 2) * (r - l)| + (b - a * (l + r) / 2) * (r - l)) -/ ring
  have h2 := sub_nonneg.2 h1
  --> h2 : 0 ≤ 1 - μ
  rw [e1, e2]; grw [key, key]
  --> ⊢ (1 - μ) * (rexp m * (1 + -d)) + μ * (rexp m * (1 + d)) ≤ g1 a b ((1 - μ) * l + μ * r)
  calc _ = exp m * ((2 * μ - 1) * d + 1) := by ring
    _ ≤ exp m * exp ((2 * μ - 1) * d) := by gcongr; /-> ⊢ (2 * μ - 1) * d + 1 ≤ rexp ((2 * μ - 1) * d) -/ exact add_one_le_exp _
    _ ≤ _ := by
      rw [← exp_add, g1, exp_le_exp, hm, hd]
      --> ⊢ -a * (l ^ 2 + r ^ 2) / 2 + b * (l + r) + min a 0 * (r - l) ^ 2 / 4 + (2 * μ - 1) * ((b - a * (l + r) / 2) * (r - l)) ≤ -a * ((1 - μ) * l + μ * r) ^ 2 + 2 * b * ((1 - μ) * l + μ * r)
      have p := mul_nonneg (mul_nonneg (sub_nonneg.2 (min_le_left a 0)) (mul_nonneg h0 h2)) (sq_nonneg (r - l))
      --> p : 0 ≤ (a - min a 0) * (μ * (1 - μ)) * (r - l) ^ 2
      have q := mul_nonneg (sub_nonneg.2 (min_le_right a 0)) (sq_nonneg ((μ - 1 / 2) * (r - l)))
      --> q : 0 ≤ (0 - min a 0) * ((μ - 1 / 2) * (r - l)) ^ 2
      linarith
theorem g1_le {a b x y : ℝ} (ha : 0 < a) (h : |y - b / a| ≤ |x - b / a|) : g1 a b x ≤ g1 a b y := by
  have e (x) : -a * x ^ 2 + 2 * b * x = b ^ 2 / a - a * (x - b / a) ^ 2 := by field_simp; /-> ⊢ a * x * (-(a * x) + 2 * b) = b ^ 2 - (a * x - b) ^ 2 -/ ring
  rw [g1, g1, e, e]; have := sq_le_sq.2 h; /-> this : (y - b / a) ^ 2 ≤ (x - b / a) ^ 2  ⊢ rexp (b ^ 2 / a - a * (x - b / a) ^ 2) ≤ rexp (b ^ 2 / a - a * (y - b / a) ^ 2) -/ gcongr 3
theorem hif_ge {a : ℝ} (ha : 0 < a) (b) {l r μ : ℝ} (lr : l ≤ r) (h0 : 0 ≤ μ) (h1 : μ ≤ 1) :
    g1 a b ((1 - μ) * l + μ * r) ≤ (1 - μ) * hif a b l r l + μ * hif a b l r r := by
  unfold hif; split_ifs
  --> h✝ : 2.001234 < a * (r - l) ^ 2
  --> ⊢ g1 a b ((1 - μ) * l + μ * r) ≤ (1 - μ) * g1 a b (max l (min r (b / a))) + μ * g1 a b (max l (min r (b / a)))
  · rw [← add_mul, sub_add_cancel, one_mul]
    --> ⊢ g1 a b ((1 - μ) * l + μ * r) ≤ g1 a b (max l (min r (b / a)))
    have p : l ≤ (1 - μ) * l + μ * r := by nlinarith
    have q : (1 - μ) * l + μ * r ≤ r := by nlinarith
    refine g1_le ha ?_
    --> ⊢ |max l (min r (b / a)) - b / a| ≤ |(1 - μ) * l + μ * r - b / a|
    generalize (1 - μ) * l + μ * r = x at *; generalize b / a = z; /-> x : ℝ;  p : l ≤ x;  q : x ≤ r;  z : ℝ  ⊢ |max l (min r z) - z| ≤ |x - z| -/ grind
  --> h✝ : ¬2.001234 < a * (r - l) ^ 2
  --> ⊢ g1 a b ((1 - μ) * l + μ * r) ≤ (1 - μ) * (g1 a b l * rexp (a * (r - l) ^ 2 / 4)) + μ * (g1 a b r * rexp (a * (r - l) ^ 2 / 4))
  simp only [g1, ← exp_add]
  --> ⊢ rexp (-a * ((1 - μ) * l + μ * r) ^ 2 + 2 * b * ((1 - μ) * l + μ * r)) ≤ (1 - μ) * rexp (-a * l ^ 2 + 2 * b * l + a * (r - l) ^ 2 / 4) + μ * rexp (-a * r ^ 2 + 2 * b * r + a * (r - l) ^ 2 / 4)
  refine le_trans ?_ (convexOn_exp.2 trivial trivial (sub_nonneg.2 h1) h0 (by ring))
  --> ⊢ … ≤ rexp ((1 - μ) • … + μ • …)
  rw [exp_le_exp, smul_eq_mul, smul_eq_mul]
  --> ⊢ -a * ((1 - μ) * l + μ * r) ^ 2 + 2 * b * ((1 - μ) * l + μ * r) ≤ (1 - μ) * … + μ * …
  linarith [mul_nonneg ha.le (sq_nonneg ((μ - 1 / 2) * (r - l)))]
theorem lon_nonneg (p d a b i) : 0 ≤ lon p d a b i := by
  unfold lon; /-> ⊢ 0 ≤ have x := mx p d i; g1 a b x * min (if i = 0 then if a ≤ 0 ∧ b ≤ a * x then 1 else 0 else lof a b (mx p d (i - 1)) x) (if i = mn p d then if a ≤ 0 ∧ a * x ≤ b then 1 else 0 else lof a b x (mx p d (i + 1))) -/ refine mul_nonneg (g1_pos ..).le (le_min ?_ ?_) <;> split_ifs <;> simp [lof_nonneg]

theorem line_mix (p d : ℕ) (x : ℝ) : ∃ (n : Fin 2 → ℕ) (w : Fin 2 → ℝ), (∀ e, n e < mn p d + 1 ∧ 0 ≤ w e) ∧ ∑ e, w e = 1 ∧
    ∀ a b, ∑ e, w e * lon p d a b (n e) ≤ g1 a b x ∧ (0 < a → g1 a b x ≤ ∑ e, w e * hin p d a b (n e)) := by
  have tri (n : ℕ) : x ≤ mx p d 0 ∨ mx p d n < x ∨ ∃ i < n, mx p d i < x ∧ x ≤ mx p d (i + 1) := by
    induction n with
    --> ⊢ x ≤ mx p d 0 ∨ mx p d 0 < x ∨ ∃ i < 0, mx p d i < x ∧ x ≤ mx p d (i + 1)
    | zero => simpa using le_or_gt _ _
    | succ n ih =>
      --> ih : x ≤ mx p d 0 ∨ mx p d n < x ∨ ∃ i < n, mx p d i < x ∧ x ≤ mx p d (i + 1)
      --> ⊢ x ≤ mx p d 0 ∨ mx p d (n + 1) < x ∨ ∃ i < n + 1, mx p d i < x ∧ x ≤ mx p d (i + 1)
      rcases ih with h | h | ⟨i, hi, h⟩
      --> h : x ≤ mx p d 0
      · exact .inl h
      --> h : mx p d n < x
      · exact .inr ((lt_or_ge _ _).imp id fun k => ⟨n, by omega, h, k⟩)
      --> i : ℕ;  hi : i < n;  h : mx p d i < x ∧ x ≤ mx p d (i + 1)
      · exact .inr (.inr ⟨i, by omega, h⟩)
  rcases tri (mn p d) with h | h | ⟨i, hi, h, k⟩
  --> h : x ≤ mx p d 0
  · refine ⟨fun _ => 0, ![1, 0], by simp [Fin.forall_fin_two], by simp, fun a b => ?_⟩
    --> a b : ℝ
    --> ⊢ ∑ e, ![1, 0] e * lon p d a b ((fun x => 0) e) ≤ g1 a b x ∧ (0 < a → g1 a b x ≤ ∑ e, ![1, 0] e * hin p d a b ((fun x => 0) e))
    simp only [Fin.sum_univ_two, Matrix.cons_val_zero, Matrix.cons_val_one, one_mul, zero_mul, add_zero, lon, hin, if_true]
    --> ⊢ g1 a b (mx p d 0) * min (if a ≤ 0 ∧ b ≤ a * mx p d 0 then 1 else 0) (if 0 = mn p d then if a ≤ 0 ∧ a * mx p d 0 ≤ b then 1 else 0 else lof a b (mx p d 0) (mx p d (0 + 1))) ≤ g1 a b x ∧ (0 < a → g1 a b x ≤ max (g1 a b (min (mx p d 0) (b / a))) (if 0 = mn p d then g1 a b (max (mx p d 0) (b / a)) else hif a b (mx p d 0) (mx p d (0 + 1)) (mx p d 0)))
    refine ⟨(mul_le_mul_of_nonneg_left (min_le_left _ _) (g1_pos ..).le).trans ?_, fun ha => le_max_of_le_left (g1_le ha (by grind))⟩
    --> ⊢ (g1 a b (mx p d 0) * if a ≤ 0 ∧ b ≤ a * mx p d 0 then 1 else 0) ≤ g1 a b x
    split_ifs with c
    --> c : a ≤ 0 ∧ b ≤ a * mx p d 0  ⊢ g1 a b (mx p d 0) * 1 ≤ g1 a b x
    · rw [mul_one, g1, g1, exp_le_exp]
      --> ⊢ -a * mx p d 0 ^ 2 + 2 * b * mx p d 0 ≤ -a * x ^ 2 + 2 * b * x
      linarith [mul_nonneg (sub_nonneg.2 c.2) (sub_nonneg.2 h), mul_nonneg (sub_nonneg.2 c.1) (sq_nonneg (x - mx p d 0))]
    --> c : ¬(a ≤ 0 ∧ b ≤ a * mx p d 0)  ⊢ g1 a b (mx p d 0) * 0 ≤ g1 a b x
    · simp [(g1_pos _ _ _).le]
  --> h : mx p d (mn p d) < x
  · refine ⟨fun _ => mn p d, ![1, 0], by simp [Fin.forall_fin_two], by simp, fun a b => ?_⟩
    --> a b : ℝ
    --> ⊢ ∑ e, ![1, 0] e * lon p d a b ((fun x => mn p d) e) ≤ g1 a b x ∧ (0 < a → g1 a b x ≤ ∑ e, ![1, 0] e * hin p d a b ((fun x => mn p d) e))
    simp only [Fin.sum_univ_two, Matrix.cons_val_zero, Matrix.cons_val_one, one_mul, zero_mul, add_zero, lon, hin, if_true]
    --> ⊢ g1 a b (mx p d (mn p d)) * min (if mn p d = 0 then if a ≤ 0 ∧ b ≤ a * mx p d (mn p d) then 1 else 0 else lof a b (mx p d (mn p d - 1)) (mx p d (mn p d))) (if a ≤ 0 ∧ a * mx p d (mn p d) ≤ b then 1 else 0) ≤ g1 a b x ∧ (0 < a → g1 a b x ≤ max (if mn p d = 0 then g1 a b (min (mx p d (mn p d)) (b / a)) else hif a b (mx p d (mn p d - 1)) (mx p d (mn p d)) (mx p d (mn p d))) (g1 a b (max (mx p d (mn p d)) (b / a))))
    refine ⟨(mul_le_mul_of_nonneg_left (min_le_right _ _) (g1_pos ..).le).trans ?_, fun ha => le_max_of_le_right (g1_le ha (by grind))⟩
    --> ⊢ (g1 a b (mx p d (mn p d)) * if a ≤ 0 ∧ a * mx p d (mn p d) ≤ b then 1 else 0) ≤ g1 a b x
    split_ifs with c
    --> c : a ≤ 0 ∧ a * mx p d (mn p d) ≤ b  ⊢ g1 a b (mx p d (mn p d)) * 1 ≤ g1 a b x
    · rw [mul_one, g1, g1, exp_le_exp]
      --> ⊢ -a * mx p d (mn p d) ^ 2 + 2 * b * mx p d (mn p d) ≤ -a * x ^ 2 + 2 * b * x
      linarith [mul_nonneg (sub_nonneg.2 c.2) (sub_nonneg.2 h.le), mul_nonneg (sub_nonneg.2 c.1) (sq_nonneg (x - mx p d (mn p d)))]
    --> c : ¬(a ≤ 0 ∧ a * mx p d (mn p d) ≤ b)  ⊢ g1 a b (mx p d (mn p d)) * 0 ≤ g1 a b x
    · simp [(g1_pos _ _ _).le]
  --> i : ℕ;  hi : i < mn p d;  h : mx p d i < x;  k : x ≤ mx p d (i + 1)
  obtain ⟨ν, μ, h2, h0, e, rfl⟩ := (Convex.mem_Icc (h.le.trans k)).1 ⟨h.le, k⟩
  --> ν μ : ℝ;  h2 : 0 ≤ ν;  h0 : 0 ≤ μ;  e : ν + μ = 1
  --> tri : ∀ (n : ℕ), ν * mx p d i + μ * mx p d (i + 1) ≤ mx p d 0 ∨ mx p d n < ν * mx p d i + μ * mx p d (i + 1) ∨ ∃ i_1 < n, mx p d i_1 < ν * mx p d i + μ * mx p d (i + 1) ∧ ν * mx p d i + μ * mx p d (i + 1) ≤ mx p d (i_1 + 1)
  --> h : mx p d i < ν * mx p d i + μ * mx p d (i + 1)
  --> k : ν * mx p d i + μ * mx p d (i + 1) ≤ mx p d (i + 1)
  --> ⊢ ∃ n w, … ∧ ∑ e, w e = 1 ∧ ∀ (a b : ℝ), ∑ e, w e * lon p d a b (n e) ≤ g1 a b (ν * mx p d i + μ * mx p d (i + 1)) ∧ (0 < a → g1 a b (ν * mx p d i + μ * mx p d (i + 1)) ≤ ∑ e, w e * hin p d a b (n e))
  obtain rfl : ν = 1 - μ := by linarith
  --> ⊢ ∃ n w, … ∧ ∑ e, w e = 1 ∧ ∀ (a b : ℝ), ∑ e, w e * lon p d a b (n e) ≤ g1 a b ((1 - μ) * mx p d i + μ * mx p d (i + 1)) ∧ (0 < a → g1 a b ((1 - μ) * mx p d i + μ * mx p d (i + 1)) ≤ ∑ e, w e * hin p d a b (n e))
  refine ⟨![i, i + 1], ![1 - μ, μ], Fin.forall_fin_two.2 ⟨⟨by simp; omega, h2⟩, by simp; omega, h0⟩, by simp, fun a b => ?_⟩
  --> a b : ℝ
  --> ⊢ ∑ e, ![1 - μ, μ] e * lon p d a b (![i, i + 1] e) ≤ … ∧ (0 < a → … ≤ ∑ e, ![1 - μ, μ] e * hin p d a b (![i, i + 1] e))
  simp only [Fin.sum_univ_two, Matrix.cons_val_zero, Matrix.cons_val_one]
  --> ⊢ (1 - μ) * lon p d a b i + μ * lon p d a b (i + 1) ≤ … ∧ (0 < a → … ≤ (1 - μ) * hin p d a b i + μ * hin p d a b (i + 1))
  simp only [lon, hin, hi.ne, Nat.add_one_ne_zero, if_false, Nat.add_sub_cancel]
  refine ⟨le_trans ?_ (lof_le _ _ _ _ h0 (by linarith)), fun ha => (hif_ge ha b (h.le.trans k) h0 (by linarith)).trans ?_⟩
  · have := g1_pos a b (mx p d i); have := g1_pos a b (mx p d (i + 1))
    --> this✝ : 0 < g1 a b (mx p d i);  this : 0 < g1 a b (mx p d (i + 1))  ⊢ (long)
    gcongr; /-> ⊢ min (if i = 0 then if a ≤ 0 ∧ b ≤ a * mx p d i then 1 else 0 else lof a b (mx p d (i - 1)) (mx p d i)) (lof a b (mx p d i) (mx p d (i + 1))) ≤ lof a b (mx p d i) (mx p d (i + 1)) -/ exacts [min_le_right _ _, min_le_left _ _]
  --> ha : 0 < a  ⊢ (long)
  · gcongr; /-> ⊢ hif a b (mx p d i) (mx p d (i + 1)) (mx p d i) ≤ max (if i = 0 then g1 a b (min (mx p d i) (b / a)) else hif a b (mx p d (i - 1)) (mx p d i) (mx p d i)) (hif a b (mx p d i) (mx p d (i + 1)) (mx p d i)) -/ exacts [le_max_right _ _, le_max_left _ _]

/-- A term's lower bound at a node. -/
def nodal (p : ℕ) (c : ℝ) (P : Par) (i j k : ℕ) : ℝ :=
  c * exp (P 4) * nod p 1 c (P 0) (P 2) j * nod p 2 c (P 0) (P 3) k * nod p 0 c (P 0) (P 1) i
theorem space_mix (p : ℕ) (x : Space) : ∃ (i j k : Fin 2 × Fin 2 × Fin 2 → ℕ) (w : _ → ℝ),
    (∀ e, i e < mn p 0 + 1 ∧ j e < mn p 1 + 1 ∧ k e < mn p 2 + 1 ∧ 0 ≤ w e) ∧ ∑ e, w e = 1 ∧
    ∀ (n : ℕ) (c : ℕ → ℝ) (P : ℕ → Par), (∀ t < n, c t < 0 → 0 < P t 0) →
      ∑ e, w e * ∑ t ∈ range n, nodal p (c t) (P t) (i e) (j e) (k e) ≤ ∑ t ∈ range n, c t * gs (P t) x := by
  obtain ⟨i, u, hu, su, bu⟩ := line_mix p 0 (x 0)
  --> i : Fin 2 → ℕ;  u : Fin 2 → ℝ;  hu : ∀ (e : Fin 2), i e < mn p 0 + 1 ∧ 0 ≤ u e;  su : ∑ e, u e = 1
  --> bu : ∀ (a b : ℝ), ∑ e, u e * lon p 0 a b (i e) ≤ g1 a b (x.ofLp 0) ∧ (0 < a → g1 a b (x.ofLp 0) ≤ ∑ e, u e * hin p 0 a b (i e))
  obtain ⟨j, v, hv, sv, bv⟩ := line_mix p 1 (x 1)
  --> j : Fin 2 → ℕ;  v : Fin 2 → ℝ;  hv : ∀ (e : Fin 2), j e < mn p 1 + 1 ∧ 0 ≤ v e;  sv : ∑ e, v e = 1
  --> bv : ∀ (a b : ℝ), ∑ e, v e * lon p 1 a b (j e) ≤ g1 a b (x.ofLp 1) ∧ (0 < a → g1 a b (x.ofLp 1) ≤ ∑ e, v e * hin p 1 a b (j e))
  obtain ⟨k, w, hw, sw, bw⟩ := line_mix p 2 (x 2)
  --> k : Fin 2 → ℕ;  w : Fin 2 → ℝ;  hw : ∀ (e : Fin 2), k e < mn p 2 + 1 ∧ 0 ≤ w e;  sw : ∑ e, w e = 1
  --> bw : ∀ (a b : ℝ), ∑ e, w e * lon p 2 a b (k e) ≤ g1 a b (x.ofLp 2) ∧ (0 < a → g1 a b (x.ofLp 2) ≤ ∑ e, w e * hin p 2 a b (k e))
  refine ⟨(i ·.1), (j ·.2.1), (k ·.2.2), fun e => u e.1 * (v e.2.1 * w e.2.2),
    fun e => ⟨(hu _).1, (hv _).1, (hw _).1, mul_nonneg (hu _).2 (mul_nonneg (hv _).2 (hw _).2)⟩,
    by simp only [Fintype.sum_prod_type, ← mul_sum, su, sv, sw, mul_one], fun n c P h => ?_⟩
  --> n : ℕ;  c : ℕ → ℝ;  P : ℕ → Par;  h : ∀ t < n, c t < 0 → 0 < P t 0
  --> ⊢ ∑ e, (fun e => u e.1 * (v e.2.1 * w e.2.2)) e * ∑ t ∈ range n, nodal p (c t) (P t) ((fun x => i x.1) e) ((fun x => j x.2.1) e) ((fun x => k x.2.2) e) ≤ ∑ t ∈ range n, c t * gs (P t) x
  simp only [mul_sum]; rw [sum_comm]; refine sle fun t ht => ?_
  --> t : ℕ;  ht : t < n
  --> ⊢ ∑ x, u x.1 * (v x.2.1 * w x.2.2) * nodal p (c t) (P t) (i x.1) (j x.2.1) (k x.2.2) ≤ c t * gs (P t) x
  have h := h t ht; generalize c t = c at *; generalize P t = P at *
  --> h✝ : ∀ t < n, c✝ t < 0 → 0 < P✝ t 0;  c : ℝ;  P : Par;  h : c < 0 → 0 < P 0
  --> ⊢ ∑ x, u x.1 * (v x.2.1 * w x.2.2) * nodal p c P (i x.1) (j x.2.1) (k x.2.2) ≤ c * gs P x
  have e1 : gs P x = exp (P 4) * (g1 (P 0) (P 1) (x 0) * g1 (P 0) (P 2) (x 1) * g1 (P 0) (P 3) (x 2)) := by
    simp only [gs, g1, ← exp_add]; congr 1; /-> ⊢ -P 0 * (x.ofLp 0 ^ 2 + x.ofLp 1 ^ 2 + x.ofLp 2 ^ 2) + 2 * (P 1 * x.ofLp 0 + P 2 * x.ofLp 1 + P 3 * x.ofLp 2) + P 4 = P 4 + (-P 0 * x.ofLp 0 ^ 2 + 2 * P 1 * x.ofLp 0 + (-P 0 * x.ofLp 1 ^ 2 + 2 * P 2 * x.ofLp 1) + (-P 0 * x.ofLp 2 ^ 2 + 2 * P 3 * x.ofLp 2)) -/ ring
  trans c * (exp (P 4) * ((∑ e, u e * nod p 0 c (P 0) (P 1) (i e)) * (∑ e, v e * nod p 1 c (P 0) (P 2) (j e)) *
    ∑ e, w e * nod p 2 c (P 0) (P 3) (k e)))
  --> ⊢ … ≤ c * (rexp (P 4) * (((∑ e, u e * nod p 0 c (P 0) (P 1) (i e)) * ∑ e, v e * nod p 1 c (P 0) (P 2) (j e)) * ∑ e, w e * nod p 2 c (P 0) (P 3) (k e)))
  · simp only [Fintype.sum_prod_type, Fin.sum_univ_two, nodal]; apply le_of_eq; ring
  --> ⊢ c * (rexp (P 4) * (((∑ e, u e * nod p 0 c (P 0) (P 1) (i e)) * ∑ e, v e * nod p 1 c (P 0) (P 2) (j e)) * ∑ e, w e * nod p 2 c (P 0) (P 3) (k e))) ≤ c * gs P x
  have m3 {a b c A B C : ℝ} (p : a ≤ A) (q : b ≤ B) (r : c ≤ C) (a0 : 0 ≤ a) (b0 : 0 ≤ b) (c0 : 0 ≤ c) :
      exp (P 4) * (a * b * c) ≤ exp (P 4) * (A * B * C) := by have := a0.trans p; have := b0.trans q; /-> this✝ : 0 ≤ A;  this : 0 ≤ B -/ gcongr
  rw [e1]; unfold nod; split_ifs with s
  --> s : c < 0
  --> ⊢ c * (rexp (P 4) * (((∑ x, u x * hin p 0 (P 0) (P 1) (i x)) * ∑ x, v x * hin p 1 (P 0) (P 2) (j x)) * ∑ x, w x * hin p 2 (P 0) (P 3) (k x))) ≤ c * (rexp (P 4) * (g1 (P 0) (P 1) (x.ofLp 0) * g1 (P 0) (P 2) (x.ofLp 1) * g1 (P 0) (P 3) (x.ofLp 2)))
  · exact mul_le_mul_of_nonpos_left (m3 ((bu _ _).2 (h s)) ((bv _ _).2 (h s)) ((bw _ _).2 (h s))
      (g1_pos ..).le (g1_pos ..).le (g1_pos ..).le) s.le
  --> s : ¬c < 0
  --> ⊢ c * (rexp (P 4) * (((∑ x, u x * lon p 0 (P 0) (P 1) (i x)) * ∑ x, v x * lon p 1 (P 0) (P 2) (j x)) * ∑ x, w x * lon p 2 (P 0) (P 3) (k x))) ≤ c * (rexp (P 4) * (g1 (P 0) (P 1) (x.ofLp 0) * g1 (P 0) (P 2) (x.ofLp 1) * g1 (P 0) (P 3) (x.ofLp 2)))
  · exact mul_le_mul_of_nonneg_left (m3 (bu _ _).1 (bv _ _).1 (bw _ _).1
      (sum_nonneg fun _ _ => mul_nonneg (hu _).2 (lon_nonneg ..)) (sum_nonneg fun _ _ => mul_nonneg (hv _).2 (lon_nonneg ..))
      (sum_nonneg fun _ _ => mul_nonneg (hw _).2 (lon_nonneg ..))) (not_lt.1 s)
theorem mix_ge {ι} [Fintype ι] {w f : ι → ℝ} {B : ℝ} (h0 : ∀ e, 0 ≤ w e) (h1 : ∑ e, w e = 1) (h : ∀ e, B ≤ f e) : B ≤ ∑ e, w e * f e :=
  le_trans (by rw [← sum_mul, h1, one_mul]) (sum_le_sum fun e _ => mul_le_mul_of_nonneg_left (h e) (h0 e))
end PA
end
end

-- Module Env
def Env.Facts : Prop :=
  (∀ «t» : ℕ, «t» < (4 : ℕ) → (((0 : ℕ) < (Numerics.«eN» «t»)) ∧ ((∀ «d» : ℕ, «d» < (5 : ℕ) → ((Numerics.«eP» «t» (0 : ℕ) «d») = (0 : ℝ))) ∧ (((0 : ℝ) < (Numerics.«eW» «t»)) ∧ ((∀ «j» : ℕ, «j» < (Numerics.«eN» «t») → ((0 : ℝ) < ((Numerics.«eP» «t» «j» (0 : ℕ)) + ((2 : ℝ) * (Numerics.«eW» «t»))))) ∧ (∀ «j» : ℕ, «j» < (Numerics.«mN» «t») → (((Numerics.«mI» «t» «j») < Numerics.«nT») ∧ ((Numerics.«TP» (Numerics.«mI» «t» «j») (0 : ℕ)) < ((4 : ℝ) * (Numerics.«bandA» «t»)))))))))) ∧
  (∀ «t» : ℕ, «t» < (4 : ℕ) → (∀ «y» : ℕ, «y» < ((Numerics.«mn» «t» (1 : ℕ)) + (1 : ℕ)) → (∀ «z» : ℕ, «z» < ((Numerics.«mn» «t» (2 : ℕ)) + (1 : ℕ)) → ((Numerics.«eBad» «t» «y» «z») = (0 : ℕ))))) ∧
  True
section
/-! Onsager's inequality for the long bands, with position-dependent weights. -/
noncomputable section
set_option maxHeartbeats 200000
namespace PA
open QM Finset Real Numerics

theorem HasI.add {X} [MeasureSpace X] {f g : X → ℝ} {v w} (h : HasI f v) (k : HasI g w) : HasI (fun x => f x + g x) (v + w) :=
  ⟨h.1.add k.1, by rw [integral_add h.1 k.1, h.2, k.2]⟩
theorem HasI.fsum {X ι} [MeasureSpace X] (I : Finset ι) {f : ι → X → ℝ} {v : ι → ℝ} (h : ∀ i, HasI (f i) (v i)) :
    HasI (fun x => ∑ i ∈ I, f i x) (∑ i ∈ I, v i) :=
  ⟨integrable_finsetSum _ fun i _ => (h i).1, (integral_finsetSum _ fun i _ => (h i).1).trans (sum_congr rfl fun i _ => (h i).2)⟩
theorem pi32_pos : 0 < pi32 := by unfold pi32; positivity
def decP (t : ℝ) (P : Par) : Par := dec t (P 0) (P 1) (P 2) (P 3) (P 4)
theorem dec_int {t : ℝ} {P : Par} (ht : 0 < t) (h : P 0 < t) (x) : HasI (fun z => gs (decP t P) z * gs (rad t x) z) (gs P x) := by
  have d := sub_pos.2 h
  --> d : 0 < t - P 0
  have := pi32_pos
  --> this : 0 < pi32
  have a : (decP t P + rad t x) 0 = t * (t / (t - P 0)) := by simp [decP, dec, rad]; field_simp; /-> ⊢ P 0 + (t - P 0) = t -/ ring
  refine (hasI_gs (P := decP t P + rad t x) (by rw [a]; positivity)).congr (fun z => (gs_add ..).symm) ?_
  --> ⊢ gs P x = giP (decP t P + rad t x)
  rw [giP, a, gi, eq_div_iff (by positivity), ← div_eq_iff this.ne', mul_div_assoc, ← exp_log (x := _ / pi32) (by positivity), gs, ← exp_add]
  --> ⊢ rexp (-P 0 * (x.ofLp 0 ^ 2 + x.ofLp 1 ^ 2 + x.ofLp 2 ^ 2) + 2 * (P 1 * x.ofLp 0 + P 2 * x.ofLp 1 + P 3 * x.ofLp 2) + P 4 + log (t * (t / (t - P 0)) * √(t * (t / (t - P 0))) / pi32)) = rexp (((decP t P + rad t x) 1 * (decP t P + rad t x) 1 + (decP t P + rad t x) 2 * (decP t P + rad t x) 2 + (decP t P + rad t x) 3 * (decP t P + rad t x) 3) / (t * (t / (t - P 0))) + (decP t P + rad t x) 4)
  congr 1
  --> ⊢ … + … = … + (decP t P + rad t x) 4
  simp only [Pi.add_apply, decP, dec, rad, OfNat.ofNat_ne_zero, OfNat.ofNat_ne_one, one_ne_zero, if_true, if_false, Nat.reduceEqDiff]
  generalize log _ = l; field_simp; /-> l : ℝ  ⊢ (-(P 0 * …) + 2 * (x.ofLp 0 * P 1 + x.ofLp 1 * P 2 + x.ofLp 2 * P 3) + P 4 + l) * (t - P 0) = (P 1 + x.ofLp 0 * (t - P 0)) ^ 2 + (P 2 + x.ofLp 1 * (t - P 0)) ^ 2 + (P 3 + x.ofLp 2 * (t - P 0)) ^ 2 + (P 4 * (t - P 0) - (P 1 ^ 2 + P 2 ^ 2 + P 3 ^ 2) + l * (t - P 0) + -((x.ofLp 0 ^ 2 + x.ofLp 1 ^ 2 + x.ofLp 2 ^ 2) * t * (t - P 0))) -/ ring
theorem rad_int {t : ℝ} (ht : 0 < t) (x y) :
    HasI (fun z => gs (rad (2 * t) x) z * gs (rad (2 * t) y) z) (gi (4 * t) 0 0 0 0 * exp (-t * ‖x - y‖ ^ 2)) := by
  have a : (rad (2 * t) x + rad (2 * t) y) 0 = 4 * t := by simp [rad]; /-> ⊢ 2 * t + 2 * t = 4 * t -/ ring
  refine (hasI_gs (P := rad (2 * t) x + rad (2 * t) y) (by rw [a]; positivity)).congr (fun z => (gs_add ..).symm) ?_
  --> ⊢ gi (4 * t) 0 0 0 0 * rexp (-t * ‖x - y‖ ^ 2) = giP (rad (2 * t) x + rad (2 * t) y)
  rw [giP, a, gi, gi, div_mul_eq_mul_div, mul_right_comm, ← exp_add]; congr 3; simp [rad, nsq]; field_simp; /-> ⊢ -(((x.ofLp 0 - y.ofLp 0) ^ 2 + (x.ofLp 1 - y.ofLp 1) ^ 2 + (x.ofLp 2 - y.ofLp 2) ^ 2) * 4) = 2 * (2 * ((x.ofLp 0 + y.ofLp 0) ^ 2 + (x.ofLp 1 + y.ofLp 1) ^ 2 + (x.ofLp 2 + y.ofLp 2) ^ 2) + 4 * (-(x.ofLp 0 ^ 2 + x.ofLp 1 ^ 2 + x.ofLp 2 ^ 2) + -(y.ofLp 0 ^ 2 + y.ofLp 1 ^ 2 + y.ofLp 2 ^ 2))) -/ ring

def wP (w : ℝ) : Par := fun d => if d = 0 then w else 0
def eQ (t : ℕ) : Orb := ∑ j ∈ range (eN t), G (eP t j + wP (2 * eW t))
abbrev Source := ℕ → Orb
/-- The energy of two sources. -/
def NB : Source →ₗ[ℝ] Source →ₗ[ℝ] ℝ := ∑ t ∈ range 4, (1 / k0 t) • ip.compl₁₂ (.proj t) (mul (eQ t) ∘ₗ .proj t)
theorem NB_eq (a b : Source) : NB a b = ∑ t ∈ range 4, 1 / k0 t * ip (a t) (mul (eQ t) (b t)) := by simp [NB]
theorem NB_comm (a b) : NB a b = NB b a := by simp only [NB_eq]; /-> ⊢ ∑ t ∈ range 4, 1 / k0 t * (ip (a t)) ((mul (eQ t)) (b t)) = ∑ t ∈ range 4, 1 / k0 t * (ip (b t)) ((mul (eQ t)) (a t)) -/ exact sc fun _ _ => by rw [← ip_mul, ip_comm]
/-- `g` is the potential of the source `a`. -/
def Src (a : Source) (g : Orb) : Prop := ∀ x, g.f x = ∑ t ∈ range 4, ip (a t) (G (wP (eW t) + rad (2 * bandA t) x))
theorem Src.add {a b g h} (p : Src a g) (q : Src b h) : Src (a + b) (g + h) := fun x => by simp [p x, q x, sum_add_distrib]
theorem Src.smul {a g} (c : ℝ) (p : Src a g) : Src (c • a) (c • g) := fun x => by simp [p x, mul_sum]
theorem Src.lc {n} {a : ℕ → Source} {g : ℕ → Orb} (c) (p : ∀ i < n, Src (a i) (g i)) : Src (PA.lc n c a) (PA.lc n c g) := by
  unfold PA.lc
  --> ⊢ Src (∑ i ∈ range n, c i • a i) (∑ i ∈ range n, c i • g i)
  induction n with
  --> p : ∀ i < 0, Src (a i) (g i)  ⊢ Src (∑ i ∈ range 0, c i • a i) (∑ i ∈ range 0, c i • g i)
  | zero => simp [Src]
  --> ih : (∀ i < n, Src (a i) (g i)) → Src (∑ i ∈ range n, c i • a i) (∑ i ∈ range n, c i • g i)
  --> p : ∀ i < n + 1, Src (a i) (g i)
  --> ⊢ Src (∑ i ∈ range (n + 1), c i • a i) (∑ i ∈ range (n + 1), c i • g i)
  | succ n ih => simp only [sum_range_succ]; /-> ⊢ Src (∑ i ∈ range n, c i • a i + c n • a n) (∑ i ∈ range n, c i • g i + c n • g n) -/ exact (ih fun i hi => p i (by omega)).add ((p n (by omega)).smul _)

variable (T : Tab.Facts) (R : Rad.Facts) (F : Env.Facts)
include T R F
theorem envelope {t} (ht : t < 4) (z) : 1 ≤ (m0 t + ∑ j ∈ range (mN t), mC t j * gs (mP t j) z) * ∑ j ∈ range (eN t), gs (eP t j) z := by
  obtain ⟨i, j, k, w, h, s, b⟩ := space_mix t z
  --> i j k : Fin 2 × Fin 2 × Fin 2 → ℕ;  w : Fin 2 × Fin 2 × Fin 2 → ℝ
  --> h : ∀ (e : Fin 2 × Fin 2 × Fin 2), i e < mn t 0 + 1 ∧ j e < mn t 1 + 1 ∧ k e < mn t 2 + 1 ∧ 0 ≤ w e
  --> s : ∑ e, w e = 1
  --> b : ∀ (n : ℕ) (c : ℕ → ℝ) (P : ℕ → Par), (∀ t < n, c t < 0 → 0 < P t 0) → ∑ e, w e * ∑ t_1 ∈ range n, nodal t (c t_1) (P t_1) (i e) (j e) (k e) ≤ ∑ t ∈ range n, c t * gs (P t) z
  have b1 := b (mN t) (mC t) (mP t) fun j hj _ => by
    --> h : ∀ (e : Fin 2 × Fin 2 × Fin 2), i e < mn t 0 + 1 ∧ j✝ e < mn t 1 + 1 ∧ k e < mn t 2 + 1 ∧ 0 ≤ w e
    --> b : ∀ (n : ℕ) (c : ℕ → ℝ) (P : ℕ → Par), (∀ t < n, c t < 0 → 0 < P t 0) → ∑ e, w e * ∑ t_1 ∈ range n, nodal t (c t_1) (P t_1) (i e) (j✝ e) (k e) ≤ ∑ t ∈ range n, c t * gs (P t) z
    --> j : ℕ;  hj : j < mN t;  x✝ : mC t j < 0  ⊢ 0 < mP t j 0
    obtain ⟨u, v⟩ := (F.1 t ht).2.2.2.2 j hj
    --> u : mI t j < nT;  v : TP (mI t j) 0 < 4 * bandA t
    have := T.2.1 _ u
    --> this : 0 < TP (mI t j) 0
    simp only [mP, hj, if_true, dec]; /-> ⊢ 0 < TP (mI t j) 0 * (4 * bandA t / (4 * bandA t - TP (mI t j) 0)) -/ exact mul_pos this (div_pos (this.trans v) (sub_pos.2 v))
  --> b1 : ∑ e, w e * ∑ t_1 ∈ range (mN t), nodal t (mC t t_1) (mP t t_1) (i e) (j e) (k e) ≤ ∑ t_1 ∈ range (mN t), mC t t_1 * gs (mP t t_1) z
  have b2 := b (eN t) (fun _ => 1) (eP t) (by intros; /-> a✝¹ : t✝ < eN t;  a✝ : 1 < 0  ⊢ 0 < eP t t✝ 0 -/ linarith)
  --> b2 : ∑ e, w e * ∑ t_1 ∈ range (eN t), nodal t 1 (eP t t_1) (i e) (j e) (k e) ≤ ∑ t_1 ∈ range (eN t), 1 * gs (eP t t_1) z
  simp only [one_mul] at b2
  --> b2 : ∑ e, w e * ∑ t_1 ∈ range (eN t), nodal t 1 (eP t t_1) (i e) (j e) (k e) ≤ ∑ x ∈ range (eN t), gs (eP t x) z
  have Q : 0 < ∑ j ∈ range (eN t), gs (eP t j) z := sum_pos (fun _ _ => gs_pos ..) (nonempty_range_iff.2 (F.1 t ht).1.ne')
  generalize ∑ j ∈ range (eN t), gs (eP t j) z = q at *
  --> q : ℝ;  b2 : ∑ e, w e * ∑ t_1 ∈ range (eN t), nodal t 1 (eP t t_1) (i e) (j e) (k e) ≤ q;  Q : 0 < q
  --> ⊢ 1 ≤ (m0 t + ∑ j ∈ range (mN t), mC t j * gs (mP t j) z) * q
  have n := mix_ge (B := 2 * q - q ^ 2 * m0 t) (f := fun e => q ^ 2 * ∑ l ∈ range (mN t), nodal t (mC t l) (mP t l) (i e) (j e) (k e) +
      ∑ l ∈ range (eN t), nodal t 1 (eP t l) (i e) (j e) (k e)) (fun e => (h e).2.2.2) s fun e => by
    --> e : Fin 2 × Fin 2 × Fin 2
    --> ⊢ 2 * q - q ^ 2 * m0 t ≤ q ^ 2 * ∑ l ∈ range (mN t), nodal t (mC t l) (mP t l) (i e) (j e) (k e) + ∑ l ∈ range (eN t), nodal t 1 (eP t l) (i e) (j e) (k e)
    obtain ⟨hi, hj, hk, _⟩ := h e
    --> hi : i e < mn t 0 + 1;  hj : j e < mn t 1 + 1;  hk : k e < mn t 2 + 1;  right✝ : 0 ≤ w e
    have := sum_eq_zero_iff.1 (F.2.1 t ht _ hj _ hk) _ (mem_range.2 hi)
    --> this : eOK (m0 t + ∑ j_1 ∈ range (mN t), (fun j_2 => mC t j_2 * rexp (mP t j_2 4) * mT t 1 (j e) j_2 * mT t 2 (k e) j_2) j_1 * mT t 0 (i e) j_1) (∑ j_1 ∈ range (eN t), (fun j_2 => 1 * rexp (eP t j_2 4) * eT t 1 (j e) j_2 * eT t 2 (k e) j_2) j_1 * eT t 0 (i e) j_1) = 0
    have ok : eOK (m0 t + ∑ l ∈ range (mN t), nodal t (mC t l) (mP t l) (i e) (j e) (k e)) (∑ l ∈ range (eN t), nodal t 1 (eP t l) (i e) (j e) (k e)) = 0 := by
      refine (congrArg₂ eOK (congrArg _ (sc fun l hl => ?_)) (sc fun l hl => ?_)).trans this <;>
        simp only [nodal, mT, eT, hi, hj, hk, hl, and_self, if_true]
    generalize ∑ l ∈ range (mN t), nodal t (mC t l) (mP t l) (i e) (j e) (k e) = a at ok ⊢
    --> a : ℝ;  ok : eOK (m0 t + a) (∑ l ∈ range (eN t), nodal t 1 (eP t l) (i e) (j e) (k e)) = 0
    --> ⊢ 2 * q - q ^ 2 * m0 t ≤ q ^ 2 * a + ∑ l ∈ range (eN t), nodal t 1 (eP t l) (i e) (j e) (k e)
    generalize ∑ l ∈ range (eN t), nodal t 1 (eP t l) (i e) (j e) (k e) = c at ok ⊢
    --> c : ℝ;  ok : eOK (m0 t + a) c = 0  ⊢ 2 * q - q ^ 2 * m0 t ≤ q ^ 2 * a + c
    obtain ⟨u, v⟩ : 0 < c ∧ 1 ≤ (m0 t + a) * c := by by_contra k; simp [eOK, k] at ok
    refine le_of_mul_le_mul_right ?_ u
    --> ⊢ (2 * q - q ^ 2 * m0 t) * c ≤ (q ^ 2 * a + c) * c
    linarith [sq_nonneg (q - c), mul_le_mul_of_nonneg_left v (sq_nonneg q)]
  --> n : 2 * q - q ^ 2 * m0 t ≤ ∑ e, w e * (q ^ 2 * ∑ l ∈ range (mN t), nodal t (mC t l) (mP t l) (i e) (j e) (k e) + ∑ l ∈ range (eN t), nodal t 1 (eP t l) (i e) (j e) (k e))
  simp only [mul_add, sum_add_distrib, mul_left_comm (w _) (q ^ 2), ← mul_sum univ] at n
  --> n : 2 * q - q ^ 2 * m0 t ≤ q ^ 2 * ∑ i_1, w i_1 * ∑ l ∈ range (mN t), nodal t (mC t l) (mP t l) (i i_1) (j i_1) (k i_1) + ∑ x, w x * ∑ l ∈ range (eN t), nodal t 1 (eP t l) (i x) (j x) (k x)
  refine le_of_mul_le_mul_right ?_ Q
  --> ⊢ 1 * q ≤ (m0 t + ∑ j ∈ range (mN t), mC t j * gs (mP t j) z) * q * q
  linarith [mul_le_mul_of_nonneg_left b1 (sq_nonneg q)]

theorem onsager_band {t} (ht : t < 4) {N} (x : Config N) (c : ℝ) (a : Orb) :
    0 ≤ c ^ 2 * (2 * ∑ i, ∑ j ∈ Iio i, band t (x i) (x j) + ∑ i, (bandC t * m0 t + k0 t * ∑ j ∈ range (mN t), mC t j * (term (mI t j)).f (x i))) +
      -(2 * c) * ∑ i, ip a (G (wP (eW t) + rad (2 * bandA t) (x i))) + 1 / k0 t * ip a (mul (eQ t) a) := by
  obtain ⟨A, C⟩ := R.2.1.1 t (by omega)
  --> A : 0 < bandA t;  C : 0 < bandC t
  obtain ⟨n0, z0, W, P, M⟩ := F.1 t ht
  --> n0 : 0 < eN t;  z0 : ∀ d < 5, eP t 0 d = 0;  W : 0 < eW t;  P : ∀ j < eN t, 0 < eP t j 0 + 2 * eW t
  --> M : ∀ j < mN t, mI t j < nT ∧ TP (mI t j) 0 < 4 * bandA t
  have := pi32_pos
  --> this : 0 < pi32
  have gp : 0 < gi (4 * bandA t) 0 0 0 0 := by unfold gi; /-> ⊢ 0 < rexp ((0 * 0 + 0 * 0 + 0 * 0) / (4 * bandA t) + 0) * pi32 / (4 * bandA t * √(4 * bandA t)) -/ positivity
  have K : 0 < k0 t := div_pos C gp
  have kg : k0 t * gi (4 * bandA t) 0 0 0 0 = bandC t := div_mul_cancel₀ _ gp.ne'
  let g (i z) := gs (rad (2 * bandA t) (x i)) z
  have i1 (i j) : HasI (fun z => k0 t * (g i z * g j z)) (band t (x i) (x j)) :=
    ((rad_int A _ _).mul (k0 t)).congr (fun _ => rfl) (by rw [← mul_assoc, kg, band])
  have i2 (i) : HasI (fun z => k0 t * (m0 t + ∑ j ∈ range (mN t), mC t j * gs (mP t j) z) * (g i z * g i z))
      (bandC t * m0 t + k0 t * ∑ j ∈ range (mN t), mC t j * (term (mI t j)).f (x i)) := by
    refine (((i1 i i).mul (m0 t)).add ((HasI.sum fun j hj => (dec_int (by positivity) (M j hj).2 (x i)).mul (mC t j)).mul (k0 t))).congr (fun z => ?_) ?_
    --> z : Space
    --> ⊢ … = m0 t * (k0 t * (g i z * g i z)) + k0 t * ∑ i_1 ∈ range (mN t), mC t i_1 * (gs (decP (4 * bandA t) (TP (mI t i_1))) z * gs (rad (4 * bandA t) (x i)) z)
    · have : gs (rad (4 * bandA t) (x i)) z = g i z * g i z := by simp only [g, gs_rad, ← exp_add]; congr 1; /-> ⊢ -(4 * bandA t) * ‖z - x i‖ ^ 2 = -(2 * bandA t) * ‖z - x i‖ ^ 2 + -(2 * bandA t) * ‖z - x i‖ ^ 2 -/ ring
      rw [sc (g := fun j => mC t j * gs (decP (4 * bandA t) (TP (mI t j))) z) fun j hj => by congr 2; ext; /-> j : ℕ;  hj : j < mN t  ⊢ mP t j x✝ = decP (4 * bandA t) (TP (mI t j)) x✝ -/ exact if_pos hj]
      --> ⊢ k0 t * (m0 t + ∑ i ∈ range (mN t), mC t i * gs (decP (4 * bandA t) (TP (mI t i))) z) * (g i z * g i z) = …
      simp only [← mul_assoc (mC ..), ← sum_mul]; rw [this]; /-> ⊢ … = m0 t * (k0 t * (g i z * g i z)) + k0 t * ((∑ i ∈ range (mN t), mC t i * gs (decP (4 * bandA t) (TP (mI t i))) z) * (g i z * g i z)) -/ ring
    --> ⊢ bandC t * m0 t + … = m0 t * band t (x i) (x i) + k0 t * ∑ i_1 ∈ range (mN t), mC t i_1 * gs (TP (mI t i_1)) (x i)
    · congr 1; simp [band, mul_comm]; congr 1; /-> ⊢ ∑ j ∈ range (mN t), mC t j * (term (mI t j)).f (x i) = ∑ i_1 ∈ range (mN t), mC t i_1 * gs (TP (mI t i_1)) (x i) -/ exact sc fun j hj => by rw [term, G_f (T.2.1 _ (M j hj).1)]
  have i3 (i) : HasI (fun z => a.f z * gs (wP (eW t)) z * g i z) (ip a (G (wP (eW t) + rad (2 * bandA t) (x i)))) :=
    HasI.congr ⟨by fun_prop, (ip_eq a (G (wP (eW t) + rad (2 * bandA t) (x i)))).symm⟩
      (fun z => by rw [G_f (show 0 < eW t + 2 * bandA t by positivity), gs_add, mul_assoc]) rfl
  have i4 : HasI (fun z => (a.f z * gs (wP (eW t)) z) ^ 2 * ∑ j ∈ range (eN t), gs (eP t j) z) (ip a (mul (eQ t) a)) :=
    HasI.congr ⟨by fun_prop, (ip_eq a (mul (eQ t) a)).symm⟩ (fun z => by
      --> z : Space
      --> ⊢ (a.f z * gs (wP (eW t)) z) ^ 2 * ∑ j ∈ range (eN t), gs (eP t j) z = a.f z * ((mul (eQ t)) a).f z
      simp only [mul_f, eQ, Orb.sum_f, mul_sum, sum_mul]; refine sc fun j hj => ?_
      --> j : ℕ;  hj : j < eN t
      --> ⊢ (a.f z * gs (wP (eW t)) z) ^ 2 * gs (eP t j) z = a.f z * ((G (eP t j + wP (2 * eW t))).f z * a.f z)
      rw [G_f (P j hj), show wP (2 * eW t) = wP (eW t) + wP (eW t) by ext; simp only [wP, Pi.add_apply]; /-> ⊢ (if x✝ = 0 then 2 * eW t else 0) = (if x✝ = 0 then eW t else 0) + if x✝ = 0 then eW t else 0 -/ split_ifs <;> ring]
      --> ⊢ (a.f z * gs (wP (eW t)) z) ^ 2 * gs (eP t j) z = a.f z * (gs (eP t j + (wP (eW t) + wP (eW t))) z * a.f z)
      simp only [gs_add]; ring) rfl
  rw [← (((((HasI.fsum univ fun i => .fsum (Iio i) (i1 i)).mul 2).add (.fsum univ i2)).mul (c ^ 2)).add ((HasI.fsum univ i3).mul (-(2 * c))) |>.add (i4.mul (1 / k0 t))).2]
  --> ⊢ 0 ≤ ∫ (x : Space), (fun x => c ^ 2 * (2 * ∑ i, ∑ i_1 < i, k0 t * (g i x * g i_1 x) + ∑ i, k0 t * (m0 t + ∑ j ∈ range (mN t), mC t j * gs (mP t j) x) * (g i x * g i x)) + -(2 * c) * ∑ i, a.f x * gs (wP (eW t)) x * g i x + 1 / k0 t * ((a.f x * gs (wP (eW t)) x) ^ 2 * ∑ j ∈ range (eN t), gs (eP t j) x)) x
  refine integral_nonneg fun z => ?_
  --> z : Space
  --> ⊢ 0 z ≤ c ^ 2 * (2 * ∑ i, ∑ i_1 < i, k0 t * (g i z * g i_1 z) + ∑ i, k0 t * (m0 t + ∑ j ∈ range (mN t), mC t j * gs (mP t j) z) * (g i z * g i z)) + -(2 * c) * ∑ i, a.f z * gs (wP (eW t)) z * g i z + 1 / k0 t * ((a.f z * gs (wP (eW t)) z) ^ 2 * ∑ j ∈ range (eN t), gs (eP t j) z)
  have e := envelope T R F ht z
  --> e : 1 ≤ (m0 t + ∑ j ∈ range (mN t), mC t j * gs (mP t j) z) * ∑ j ∈ range (eN t), gs (eP t j) z
  have q1 : 1 ≤ ∑ j ∈ range (eN t), gs (eP t j) z := le_trans (by simp [gs, z0])
    (single_le_sum (f := fun j => gs (eP t j) z) (fun _ _ => (gs_pos ..).le) (mem_range.2 n0))
  have sq : (∑ i, g i z) ^ 2 = 2 * ∑ i, ∑ j ∈ Iio i, g i z * g j z + ∑ i, g i z * g i z := by
    have o (i) : ∑ j ∈ Iio i, g i z * g j z = ∑ j, if j < i then g i z * g j z else 0 := by rw [← sum_filter]; congr 1; ext; /-> ⊢ a✝ ∈ Iio i ↔ a✝ ∈ {a | a < i} -/ simp
    have d : ∑ i, g i z * g i z = ∑ i, ∑ j, if i = j then g i z * g j z else 0 := by simp
    simp only [o]; rw [d, two_mul, sq, sum_mul_sum]; nth_rw 2 [sum_comm]
    --> ⊢ ∑ i, ∑ j, g i z * g j z = ((∑ y, ∑ x, if y < x then g x z * g y z else 0) + ∑ x, ∑ j, if j < x then g x z * g j z else 0) + ∑ i, ∑ j, if i = j then g i z * g j z else 0
    simp only [← sum_add_distrib]; refine sum_congr rfl fun i _ => sum_congr rfl fun j _ => ?_
    --> i : Fin N;  x✝¹ : i ∈ univ;  j : Fin N;  x✝ : j ∈ univ
    --> ⊢ g i z * g j z = ((if i < j then g j z * g i z else 0) + if j < i then g i z * g j z else 0) + if i = j then g i z * g j z else 0
    split_ifs <;> first | omega | ring
  have p1 : 0 ≤ ∑ i, ∑ j ∈ Iio i, g i z * g j z := sum_nonneg fun _ _ => sum_nonneg fun _ _ => (mul_pos (gs_pos ..) (gs_pos ..)).le
  have p2 : 0 ≤ ∑ i, g i z * g i z := sum_nonneg fun _ _ => mul_self_nonneg _
  simp only [Pi.zero_apply, ← mul_sum _ _ (k0 t), ← mul_sum _ _ (k0 t * _), ← mul_sum _ _ (a.f z * _)]
  --> ⊢ 0 ≤ c ^ 2 * (2 * (k0 t * ∑ i, ∑ i_1 < i, g i z * g i_1 z) + … * ∑ i, g i z * g i z) + -(2 * c) * (a.f z * gs (wP (eW t)) z * ∑ i, g i z) + …
  generalize ∑ j ∈ range (eN t), gs (eP t j) z = q at *
  --> q : ℝ;  e : 1 ≤ (m0 t + ∑ j ∈ range (mN t), mC t j * gs (mP t j) z) * q;  q1 : 1 ≤ q
  --> ⊢ 0 ≤ … + 1 / k0 t * ((a.f z * gs (wP (eW t)) z) ^ 2 * q)
  generalize m0 t + ∑ j ∈ range (mN t), mC t j * gs (mP t j) z = m at *
  --> m : ℝ;  e : 1 ≤ m * q  ⊢ 0 ≤ c ^ 2 * (… + k0 t * m * ∑ i, g i z * g i z) + … + …
  generalize ∑ i, ∑ j ∈ Iio i, g i z * g j z = O at *
  --> O : ℝ;  sq : (∑ i, g i z) ^ 2 = 2 * O + ∑ i, g i z * g i z;  p1 : 0 ≤ O
  --> ⊢ 0 ≤ c ^ 2 * (2 * (k0 t * O) + k0 t * m * ∑ i, g i z * g i z) + … + …
  generalize ∑ i, g i z * g i z = D at *
  --> D : ℝ;  p2 : 0 ≤ D;  sq : (∑ i, g i z) ^ 2 = 2 * O + D
  --> ⊢ 0 ≤ c ^ 2 * (2 * (k0 t * O) + k0 t * m * D) + … + …
  generalize ∑ i, g i z = S at *
  --> S : ℝ;  sq : S ^ 2 = 2 * O + D  ⊢ 0 ≤ … + -(2 * c) * (a.f z * gs (wP (eW t)) z * S) + …
  generalize a.f z * gs (wP (eW t)) z = B
  --> B : ℝ  ⊢ 0 ≤ c ^ 2 * (2 * (k0 t * O) + k0 t * m * D) + -(2 * c) * (B * S) + 1 / k0 t * (B ^ 2 * q)
  have q0 : 0 < q := by linarith
  rw [← sub_nonneg] at e q1
  --> q1 : 0 ≤ q - 1;  e : 0 ≤ m * q - 1
  refine le_of_le_of_eq (b := ((k0 t * c * S - q * B) ^ 2 + (k0 t * c) ^ 2 * (2 * O * (q - 1) + D * (m * q - 1))) / (k0 t * q)) (by positivity) ?_
  --> ⊢ ((k0 t * c * S - q * B) ^ 2 + (k0 t * c) ^ 2 * (2 * O * (q - 1) + D * (m * q - 1))) / (k0 t * q) = …
  field_simp; /-> ⊢ (k0 t * c * S - q * B) ^ 2 + k0 t ^ 2 * c ^ 2 * (2 * O * (q - 1) + D * (q * m - 1)) = q * (k0 t * c * (k0 t * c * (2 * O + D * m) + -(S * B * 2)) + q * B ^ 2) -/ linear_combination (k0 t * c) ^ 2 * sq

theorem onsager {N} (x : Config N) (c : ℝ) {a g} (h : Src a g) :
    0 ≤ c ^ 2 * (2 * long x + ∑ i, (self0 + (lc nT selfV term).f (x i))) - 2 * c * ∑ i, g.f (x i) + NB a a := by
  refine (snn fun t ht => onsager_band T R F ht x c (a t)).trans_eq ?_
  --> ⊢ ∑ i ∈ range 4, (c ^ 2 * (2 * ∑ i_1, ∑ j < i_1, band i (x i_1) (x j) + ∑ i_1, (bandC i * m0 i + k0 i * ∑ j ∈ range (mN i), mC i j * (term (mI i j)).f (x i_1))) + -(2 * c) * ∑ i_1, (ip (a i)) (G (wP (eW i) + rad (2 * bandA i) (x i_1))) + 1 / k0 i * (ip (a i)) ((mul (eQ i)) (a i))) = …
  have : lc nT selfV term = lc 4 k0 fun t => lc (mN t) (mC t) fun j => term (mI t j) :=
    (lc_lc ..).symm.trans (lc_congr (fun _ _ => rfl) fun t ht => lc_scatter _ _ fun j hj => ((F.1 t ht).2.2.2.2 j hj).1)
  rw [this, sum_add_distrib, sum_add_distrib, ← mul_sum, ← mul_sum, sum_add_distrib, ← mul_sum, ← NB_eq, neg_mul, ← sub_eq_add_neg]
  --> ⊢ c ^ 2 * (2 * ∑ i ∈ range 4, … + ∑ x_1 ∈ range 4, ∑ i, (bandC x_1 * m0 x_1 + k0 x_1 * ∑ j ∈ range (mN x_1), mC x_1 j * (term (mI x_1 j)).f (x i))) - 2 * c * ∑ i ∈ range 4, … + (NB a) a = c ^ 2 * (2 * long x + ∑ i, (self0 + (lc 4 k0 fun t => lc (mN t) (mC t) fun j => term (mI t j)).f (x i))) - 2 * c * ∑ i, g.f (x i) + (NB a) a
  congr 3
  --> ⊢ … + … = 2 * long x + …
  · congr 1
    --> ⊢ 2 * ∑ i ∈ range 4, ∑ i_1, ∑ j < i_1, band i (x i_1) (x j) = 2 * long x
    · congr 1; /-> ⊢ ∑ i ∈ range 4, ∑ i_1, ∑ j < i_1, band i (x i_1) (x j) = long x -/ exact sum_comm.trans (sum_congr rfl fun _ _ => sum_comm)
    --> ⊢ ∑ x_1 ∈ range 4, ∑ i, (bandC x_1 * m0 x_1 + k0 x_1 * ∑ j ∈ range (mN x_1), mC x_1 j * (term (mI x_1 j)).f (x i)) = ∑ i, (self0 + (lc 4 k0 fun t => lc (mN t) (mC t) fun j => term (mI t j)).f (x i))
    · rw [sum_comm]; /-> ⊢ ∑ y, ∑ x_1 ∈ range 4, (bandC x_1 * m0 x_1 + k0 x_1 * ∑ j ∈ range (mN x_1), mC x_1 j * (term (mI x_1 j)).f (x y)) = … -/ simp only [lc, Orb.sum_f, Orb.smul_f, self0, sum_add_distrib]
  --> ⊢ ∑ i ∈ range 4, ∑ i_1, (ip (a i)) (G (wP (eW i) + rad (2 * bandA i) (x i_1))) = ∑ i, g.f (x i)
  · rw [sum_comm]; /-> ⊢ ∑ y, ∑ x_1 ∈ range 4, (ip (a x_1)) (G (wP (eW x_1) + rad (2 * bandA x_1) (x y))) = ∑ i, g.f (x i) -/ simp only [h _]
end PA
end
end

-- Module Act
def Act.Facts : Prop :=
  (∀ «s» : ℕ, «s» < (6 : ℕ) → (∀ «p» : ℕ, «p» < Numerics.«sn» → (((0 : ℝ) < (Numerics.«sEta» «s» «p»)) ∧ ((∀ «q» : ℕ, «q» < Numerics.«sn» → ((0 : ℝ) < (Numerics.«sWt» «s» «p» «q»))) ∧ ((∑ «q» ∈ Finset.range Numerics.«sn», (Numerics.«sWt» «s» «p» «q»)) ≤ (1 : ℝ)))))) ∧
  (∀ … (the rest restates the numerics in Lean)
section
/-! Each site's share of the short-range interaction lies above a one-body operator. -/
noncomputable section
namespace PA
open QM Finset Real Numerics
local notation "⟪" x ", " y "⟫" => inner ℝ x y

/-- A matrix, paired with the values of a form on two families. -/
def pairing (n m : ℕ) (B : ℕ → ℕ → ℝ) (A : ℕ → ℕ → ℝ) : ℝ := ∑ i ∈ range n, ∑ j ∈ range m, A i j * B i j
section
variable {n m : ℕ} (B A A' : ℕ → ℕ → ℝ)
theorem pairing_add : pairing n m B (fun i j => A i j + A' i j) = pairing n m B A + pairing n m B A' := by
  simp only [pairing, add_mul, sum_add_distrib]
theorem pairing_sub : pairing n m B (fun i j => A i j - A' i j) = pairing n m B A - pairing n m B A' := by
  simp only [pairing, sub_mul, sum_sub_distrib]
theorem pairing_mul (c : ℝ) : pairing n m B (fun i j => c * A i j) = c * pairing n m B A := by simp only [pairing, mul_sum, mul_assoc]
theorem pairing_sum (k) (A : ℕ → ℕ → ℕ → ℝ) : pairing n m B (fun i j => ∑ l ∈ range k, A l i j) = ∑ l ∈ range k, pairing n m B (A l) := by
  induction k with
  --> ⊢ (pairing n m B fun i j => ∑ l ∈ range 0, A l i j) = ∑ l ∈ range 0, pairing n m B (A l)
  | zero => simp [pairing]
  --> ih : (pairing n m B fun i j => ∑ l ∈ range k, A l i j) = ∑ l ∈ range k, pairing n m B (A l)
  --> ⊢ (pairing n m B fun i j => ∑ l ∈ range (k + 1), A l i j) = ∑ l ∈ range (k + 1), pairing n m B (A l)
  | succ k ih => simp only [sum_range_succ, pairing_add, ih]
theorem pairing_congr {B A A' : ℕ → ℕ → ℝ} (h : ∀ i < n, ∀ j < m, A i j = A' i j) : pairing n m B A = pairing n m B A' :=
  sc fun i hi => sc fun j hj => by rw [h i hi j hj]
theorem pairing_lc (B : BF) (u w : ℕ → Orb) (c d) : B (lc n c u) (lc m d w) = pairing n m (fun i j => B (u i) (w j)) fun i j => c i * d j := by
  rw [lcL]; /-> ⊢ ∑ i ∈ range n, c i * (B (u i)) (lc m d w) = pairing n m (fun i j => (B (u i)) (w j)) fun i j => c i * d j -/ simp only [lcR, pairing, mul_sum, mul_assoc]
theorem Ex.pairing (S : St) (u w : ℕ → Orb) :
    Ex S (pairing n m (fun i j => S.γ (u i) (w j)) A) fun x => bil n m A (fun i => ip (u i) x) fun j => ip (w j) x := by
  convert Ex.sum n fun i => .sum m fun j => (Ex.γ S (u i) (w j)).mul (A i j) using 2 <;> exact sc fun _ _ => sc fun _ _ => by ring
end

def so (s p : ℕ) : Orb := lc nB (sU s p) φ
def sg (s k : ℕ) : Orb := sγ s k - lc sn (sAl s k) (so s)
namespace Site
def yo (s j p q : ℕ) : Orb := lc sL (fun b => 1 / 2 * ∑ a ∈ range sL, sZ s j a * stt s a b p q) (sg s)
def ya (s j p q : ℕ) : Orb := lc sn (sW s j p q) (so s)
def y0 (s a p q : ℕ) : Orb := lc sL (fun b => 1 / 2 * stt s a b p q) (sg s) + lc sn (sW0 s p q · a) (so s)
def m0 (s a p : ℕ) : ℝ := ∑ q ∈ range sn, ∑ r ∈ range sn, (sW0 s p q r a - sW0 s q p r a / 2) * sG0 s q r
def m1 (s j p : ℕ) : ℝ := ∑ q ∈ range sn, ∑ r ∈ range sn, (sW s j p q r - sW s j q p r / 2) * sG0 s q r
theorem τ_lc (S : St) (s j σ) : lc sL (sZ s j) (fun a => S.τ sn (so s) (y0 s a) (m0 s a) σ) =
    S.τ sn (so s) (fun p q => ya s j p q + yo s j p q) (m1 s j) σ := by
  have l (L) (z) (y : ℕ → ℕ → ℕ → Orb) (m : ℕ → ℕ → ℝ) : lc L z (fun a => S.τ sn (so s) (y a) (m a) σ) =
      S.τ sn (so s) (fun p q => lc L z (y · p q)) (fun p => ∑ a ∈ range L, z a * m a p) σ := by
    unfold lc
    --> ⊢ ∑ i ∈ range L, z i • (fun a => S.τ sn (so s) (y a) (m a) σ) i = S.τ sn (so s) (fun p q => ∑ i ∈ range L, z i • (fun x => y x p q) i) … σ
    induction L with
    --> ⊢ ∑ i ∈ range 0, … = S.τ sn (so s) (fun p q => ∑ i ∈ range 0, z i • (fun x => y x p q) i) (fun p => ∑ a ∈ range 0, z a * m a p) σ
    | zero => simp [St.τ]
    | succ L ih =>
      --> ih : ∑ i ∈ range L, z i • (fun a => S.τ sn (so s) (y a) (m a) σ) i = S.τ sn (so s) (fun p q => ∑ i ∈ range L, z i • (fun x => y x p q) i) (fun p => ∑ a ∈ range L, z a * m a p) σ
      --> ⊢ ∑ i ∈ range (L + 1), … = S.τ sn (so s) (fun p q => ∑ i ∈ range (L + 1), z i • (fun x => y x p q) i) (fun p => ∑ a ∈ range (L + 1), z a * m a p) σ
      simp only [sum_range_succ, ih]
      --> ⊢ S.τ sn (so s) (fun p q => ∑ x ∈ range L, z x • y x p q) (fun p => ∑ a ∈ range L, z a * m a p) σ + z L • S.τ sn (so s) (y L) (m L) σ = S.τ sn (so s) (fun p q => ∑ x ∈ range L, z x • y x p q + z L • y L p q) (fun p => ∑ a ∈ range L, z a * m a p + z L * m L p) σ
      simp only [St.τ, map_add, map_smul, LinearMap.add_apply, LinearMap.smul_apply, add_smul, mul_smul, sum_add_distrib, ← smul_sum]; module
  rw [l]; congr 1
  --> ⊢ (fun p q => lc sL (sZ s j) fun x => y0 s x p q) = fun p q => ya s j p q + yo s j p q
  · funext p q
    --> p q : ℕ  ⊢ (lc sL (sZ s j) fun x => y0 s x p q) = ya s j p q + yo s j p q
    have : lc sL (sZ s j) (y0 s · p q) = lc sL (sZ s j) (fun a => lc sn (sW0 s p q · a) (so s)) +
        lc sL (sZ s j) fun a => lc sL (fun b => 1 / 2 * stt s a b p q) (sg s) := by
      rw [lc, lc, lc, ← sum_add_distrib]; /-> ⊢ ∑ i ∈ range sL, sZ s j i • y0 s i p q = ∑ x ∈ range sL, (sZ s j x • lc sn (fun x_1 => sW0 s p q x_1 x) (so s) + sZ s j x • lc sL (fun b => 1 / 2 * stt s x b p q) (sg s)) -/ exact sc fun _ _ => by rw [y0, smul_add, add_comm]
    rw [this, lc_lc, lc_lc]; simp only [yo, mul_sum, mul_left_comm (sZ ..)]; /-> ⊢ lc sn (fun j_1 => ∑ i ∈ range sL, sZ s j i * sW0 s p q j_1 i) (so s) + lc sL (fun j_1 => ∑ x ∈ range sL, 1 / 2 * (sZ s j x * stt s x j_1 p q)) (sg s) = ya s j p q + lc sL (fun b => ∑ i ∈ range sL, 1 / 2 * (sZ s j i * stt s i b p q)) (sg s) -/ rfl
  --> ⊢ (fun p => ∑ a ∈ range sL, sZ s j a * m0 s a p) = m1 s j
  · funext p
    --> p : ℕ  ⊢ ∑ a ∈ range sL, sZ s j a * m0 s a p = m1 s j p
    simp only [m0, m1, sW, mul_sum, sum_div, ← sum_sub_distrib, sum_mul]
    --> ⊢ ∑ a ∈ range sL, ∑ x ∈ range sn, ∑ i ∈ range sn, sZ s j a * ((sW0 s p x i a - sW0 s x p i a / 2) * sG0 s x i) = ∑ x ∈ range sn, ∑ x_1 ∈ range sn, ∑ i ∈ range sL, (sZ s j i * sW0 s p x x_1 i - sZ s j i * sW0 s x p x_1 i / 2) * sG0 s x x_1
    rw [← sum_comm_cycle]; /-> ⊢ ∑ x ∈ range sn, ∑ y ∈ range sn, ∑ z ∈ range sL, sZ s j z * ((sW0 s p x y z - sW0 s x p y z / 2) * sG0 s x y) = … -/ exact sc fun _ _ => sc fun _ _ => sc fun _ _ => by ring

variable (T : Tab.Facts) (B : Baz.Facts) (F : Act.Facts) {s : ℕ} (hs : s < 6)
include B hs
theorem W0_eq {a} (ha : a < sL) (p q r) : sW0 s p q r a = ∑ b ∈ range sL, stt s a b p q * sAl s b r :=
  (col_mul B hs ha q p fun b _ => sAl s b r).trans (sc fun b _ => by rw [stt_swap])
theorem yo_sum (Q : BF) (p q r t) : ∑ j ∈ range sL, Q (yo s j p q) (yo s j r t) =
    pairing sL sL (fun b d => Q (sg s b) (sg s d)) fun b d => 1 / 4 * ∑ a ∈ range sL, stt s a b p q * sU2 s a d r t := by
  simp only [yo, pairing_lc, ← pairing_sum]
  --> ⊢ (pairing sL sL (fun i j => (Q (sg s i)) (sg s j)) fun i j => ∑ l ∈ range sL, (1 / 2 * ∑ a ∈ range sL, sZ s l a * stt s a i p q) * (1 / 2 * ∑ a ∈ range sL, sZ s l a * stt s a j r t)) = pairing sL sL (fun i j => (Q (sg s i)) (sg s j)) …
  refine pairing_congr fun b _ d hd => ?_
  --> b : ℕ;  x✝ : b < sL;  d : ℕ;  hd : d < sL
  --> ⊢ ∑ l ∈ range sL, (1 / 2 * ∑ a ∈ range sL, sZ s l a * stt s a b p q) * (1 / 2 * ∑ a ∈ range sL, sZ s l a * stt s a d r t) = …
  have this (a) : sU2 s a d r t = _ := col_mul B hs hd r t fun c _ => sGx s a c
  --> this : ∀ (a : ℕ), sU2 s a d r t = ∑ a_1 ∈ range sL, stt s a_1 d r t * sGx s a a_1
  simp only [this, sGx, mul_sum, sum_mul]
  --> ⊢ ∑ x ∈ range sL, ∑ x_1 ∈ range sL, ∑ i ∈ range sL, 1 / 2 * (sZ s x i * stt s i b p q) * (1 / 2 * (sZ s x x_1 * stt s x_1 d r t)) = ∑ x ∈ range sL, ∑ x_1 ∈ range sL, ∑ i ∈ range sL, 1 / 4 * (stt s x b p q * (stt s x_1 d r t * (sZ s i x * sZ s i x_1)))
  rw [sum_comm_cycle]; refine sc fun _ _ => ?_
  --> x✝ : x✝¹ < sL
  --> ⊢ ∑ x ∈ range sL, ∑ y ∈ range sL, 1 / 2 * (sZ s x x✝¹ * stt s x✝¹ b p q) * (1 / 2 * (sZ s x y * stt s y d r t)) = ∑ x ∈ range sL, ∑ i ∈ range sL, 1 / 4 * (stt s x✝¹ b p q * (stt s x d r t * (sZ s i x✝¹ * sZ s i x)))
  rw [sum_comm]; /-> ⊢ ∑ y ∈ range sL, ∑ x ∈ range sL, … = … -/ exact sc fun _ _ => sc fun _ _ => by ring
include T
theorem GB_eq {k p} (hk : k < sL) (hp : p < nB) : sGB s k p = ip (sγ s k) (φ p) := (ip_G ((B.1 s hs).2 k hk).1 (T.1 p hp)).symm
theorem Al_eq {k} (hk : k < sL) (r) : sAl s k r = ip (sγ s k) (so s r) := toR fun _ hp => GB_eq T B hs hk hp
include F
omit B in
theorem ortho : ∀ i < sn, ∀ j < sn, ip (so s i) (so s j) = dl i j := fun i hi j hj => by
  --> ⊢ (ip (so s i)) (so s j) = dl i j
  have := (orbitals_of_gramSchmidt (n := sn) (M := nB) (b := fun p => (φ p).f) (U := sU s) (fun _ _ => Orb.trial _) Sm (sO s) (sGS s)
    (fun p hp q hq => (Sm_eq T hp hq).symm) (fun j _ i _ => by rw [sGS]; rfl) (fun i p => by rw [sU]) (F.2.1 s hs)).overlap i hi j hj
  --> this : ∫ (y : Space), combine nB (fun p => (φ p).f) (sU s) i y * combine nB (fun p => (φ p).f) (sU s) j y = if i = j then 1 else 0
  simp only [ip_eq, so, lc, Orb.sum_f, Orb.smul_f]; /-> ⊢ ∫ (x : Space), (∑ i_1 ∈ range nB, sU s i i_1 * (φ i_1).f x) * ∑ i ∈ range nB, sU s j i * (φ i).f x = dl i j -/ exact this
theorem ip_act (c) {r} (hr : r < sn) : ip (lc sn c (so s)) (so s r) = c r := by
  rw [← toL fun i hi => (ortho T F hs i hi r hr).symm]; /-> ⊢ ∑ i ∈ range sn, c i * dl i r = c r -/ simp [dl_eq, hr]
theorem g_perp {k} (hk : k < sL) (c) : ip (sg s k) (lc sn c (so s)) = 0 := by
  rw [← toR (t := fun _ => 0) fun r hr => by rw [sg, map_sub, LinearMap.sub_apply, ip_act T B F hs _ hr, Al_eq T B hs hk, sub_self]]; /-> ⊢ ∑ i ∈ range sn, c i * 0 = 0 -/ simp
theorem S_eq {k l} (hk : k < sL) (hl : l < sL) : sS s k l = ip (sg s k) (sg s l) := by
  rw [sg.eq_def s l, map_sub, g_perp T B F hs hk, sub_zero, sg, map_sub, LinearMap.sub_apply, sS]; congr 1
  --> ⊢ gi (sP s k 0 + sP s l 0) (sP s k 1 + sP s l 1) (sP s k 2 + sP s l 2) (sP s k 3 + sP s l 3) (sP s k 4 + sP s l 4) = (ip (sγ s k)) (sγ s l)
  · exact (ip_G ((B.1 s hs).2 k hk).1 ((B.1 s hs).2 l hl).1).symm
  --> ⊢ ∑ r ∈ range sn, sAl s k r * sAl s l r = (ip (lc sn (sAl s k) (so s))) (sγ s l)
  · exact toL fun r _ => by rw [Al_eq T B hs hl, ip_comm]
theorem H_eq (p q r t) : sH s p q r t = ∑ a ∈ range sL, sAl s a p * sW0 s r t q a - 1 / 2 * sLam s p q r t -
    ∑ j ∈ range sL, ip (ya s j p q + yo s j p q) (ya s j r t + yo s j r t) := by
  have z (j p q r t) : ip (yo s j p q) (ya s j r t) = 0 := by
    rw [yo, ya, ← toL (t := fun _ => 0) fun k hk => (g_perp T B F hs hk _).symm]; /-> ⊢ ∑ i ∈ range sL, (1 / 2 * ∑ a ∈ range sL, sZ s j a * stt s a i p q) * 0 = 0 -/ simp
  simp only [map_add, LinearMap.add_apply, ip_comm (ya ..) (yo ..), z, add_zero, zero_add, sum_add_distrib]
  --> ⊢ sH s p q r t = … - (∑ x ∈ range sL, (ip (ya s x p q)) (ya s x r t) + ∑ x ∈ range sL, (ip (yo s x p q)) (yo s x r t))
  rw [sH, add_comm]; congr 2
  --> ⊢ ∑ j ∈ range sL, ∑ k ∈ range sn, sW s j p q k * sW s j r t k = ∑ x ∈ range sL, (ip (ya s x p q)) (ya s x r t)
  · exact sc fun j _ => toL fun k hk => by rw [ip_comm, ya, ip_act T B F hs _ hk]
  --> ⊢ 1 / 4 * ∑ b ∈ range sL, ∑ j ∈ range (sEc s b), stf s p q (sEs s b + j) * sU3 s r t (sEs s b + j) = …
  rw [yo_sum B hs, pairing_mul]; congr 1; refine sc fun b hb => ?_
  --> b : ℕ;  hb : b < sL
  --> ⊢ … = ∑ j ∈ range sL, (fun b d => ∑ a ∈ range sL, stt s a b p q * sU2 s a d r t) b j * (fun b d => (ip (sg s b)) (sg s d)) b j
  refine (col_mul B hs hb p q fun a b => ∑ d ∈ range sL, sU2 s a d r t * sS s b d).trans ?_
  --> ⊢ ∑ a ∈ range sL, stt s a b p q * ∑ d ∈ range sL, sU2 s a d r t * sS s b d = …
  simp only [mul_sum, sum_mul]; rw [sum_comm]
  --> ⊢ ∑ y ∈ range sL, ∑ x ∈ range sL, stt s x b p q * (sU2 s x y r t * sS s b y) = ∑ x ∈ range sL, ∑ i ∈ range sL, stt s i b p q * sU2 s i x r t * (ip (sg s b)) (sg s x)
  exact sc fun d hd => sc fun _ _ => by rw [S_eq T B F hs hb hd, mul_assoc]

variable (S : St)
omit T F in
theorem split : ∑ p ∈ range sn, ∑ q ∈ range sn, ∑ a ∈ range sL, ∑ b ∈ range sL, stt s a b p q * S.D (so s p) (so s q) (sγ s a) (sγ s b) =
    S4 sn (fun p q r t => (∑ a ∈ range sL, sAl s a p * sW0 s r t q a) * S.Γ (so s) p q r t) +
    2 * (∑ a ∈ range sL, (⟪an 0 (sg s a) S.Ψ, S.τ sn (so s) (y0 s a) (m0 s a) 0⟫ + ⟪an 1 (sg s a) S.Ψ, S.τ sn (so s) (y0 s a) (m0 s a) 1⟫) +
      pairing sL sn (fun a p => S.γ (sg s a) (so s p)) (m0 s)) := by
  let X (u w : ℕ → Orb) := ∑ p ∈ range sn, ∑ q ∈ range sn, ∑ a ∈ range sL, ∑ b ∈ range sL, stt s a b p q * S.D (so s p) (so s q) (u a) (w b)
  obtain ⟨h, hh⟩ : ∃ h : ℕ → Orb, ∀ b, h b = lc sn (sAl s b) (so s) := ⟨_, fun _ => rfl⟩
  have g (a) : sγ s a = sg s a + h a := by rw [hh, sg, sub_add_cancel]
  have e1 : X h (sg s) = X (sg s) h := sum_comm.trans (sc fun p _ => sc fun q _ => sum_comm.trans
    (sc fun a _ => sc fun b _ => by rw [stt_swap, D_swap]))
  have w {a} (ha : a < sL) (p q) : lc sn (sW0 s p q · a) (so s) = lc sL (stt s a · p q) h := by
    rw [funext hh, lc_lc]; /-> ⊢ lc sn (fun x => sW0 s p q x a) (so s) = lc sn (fun j => ∑ i ∈ range sL, stt s a i p q * sAl s i j) (so s) -/ simp only [W0_eq B hs ha]
  have e2 : S4 sn (fun p q r t => (∑ a ∈ range sL, sAl s a p * sW0 s r t q a) * S.Γ (so s) p q r t) = X h h := by
    rw [S4_23, S4_12, S4_34, S4_23]; refine sc fun p _ => sc fun q _ => (pairing_sum ..).trans (sc fun a ha => ?_)
    --> p : ℕ;  x✝¹ : p < sn;  q : ℕ;  x✝ : q < sn;  a : ℕ;  ha : a < sL
    --> ⊢ (pairing sn sn (fun r s_1 => S.Γ (so s) r s_1 p q) fun r s_1 => sAl s a r * sW0 s p q s_1 a) = ∑ b ∈ range sL, stt s a b p q * ((S.D (so s p) (so s q)) (h a)) (h b)
    rw [← lcR, ← w ha, hh, pairing_lc]; /-> ⊢ … = pairing sn sn (fun i j => ((S.D (so s p) (so s q)) (so s i)) (so s j)) fun i j => sAl s a i * sW0 s p q j a -/ rfl
  have e3 : ∑ a ∈ range sL, (⟪an 0 (sg s a) S.Ψ, S.τ sn (so s) (y0 s a) (m0 s a) 0⟫ + ⟪an 1 (sg s a) S.Ψ, S.τ sn (so s) (y0 s a) (m0 s a) 1⟫) +
      pairing sL sn (fun a p => S.γ (sg s a) (so s p)) (m0 s) = 1 / 2 * X (sg s) (sg s) + X (sg s) h := by
    trans ∑ a ∈ range sL, ∑ p ∈ range sn, ∑ q ∈ range sn, S.D (so s p) (so s q) (sg s a) (y0 s a p q)
    --> ⊢ … = ∑ a ∈ range sL, ∑ p ∈ range sn, ∑ q ∈ range sn, ((S.D (so s p) (so s q)) (sg s a)) (y0 s a p q)
    · simp only [pairing, St.τ, inner_sub_right, inner_sum, inner_add_right, real_inner_smul_right, adj', γs_eq, γ_eq, D_eq, Ds_eq, mul_add,
        sum_add_distrib, sum_sub_distrib]; ring
    --> ⊢ ∑ a ∈ range sL, ∑ p ∈ range sn, ∑ q ∈ range sn, ((S.D (so s p) (so s q)) (sg s a)) (y0 s a p q) = …
    rw [← sum_comm_cycle]; simp only [X, mul_sum (range sn), ← sum_add_distrib (s := range sn)]
    --> ⊢ ∑ x ∈ range sn, ∑ y ∈ range sn, ∑ z ∈ range sL, ((S.D (so s x) (so s y)) (sg s z)) (y0 s z x y) = ∑ x ∈ range sn, ∑ x_1 ∈ range sn, (1 / 2 * ∑ a ∈ range sL, ∑ b ∈ range sL, stt s a b x x_1 * ((S.D (so s x) (so s x_1)) (sg s a)) (sg s b) + ∑ a ∈ range sL, ∑ b ∈ range sL, stt s a b x x_1 * ((S.D (so s x) (so s x_1)) (sg s a)) (h b))
    refine sc fun p _ => sc fun q _ => ?_
    --> p : ℕ;  x✝¹ : p < sn;  q : ℕ;  x✝ : q < sn
    --> ⊢ ∑ z ∈ range sL, ((S.D (so s p) (so s q)) (sg s z)) (y0 s z p q) = 1 / 2 * ∑ a ∈ range sL, ∑ b ∈ range sL, stt s a b p q * ((S.D (so s p) (so s q)) (sg s a)) (sg s b) + ∑ a ∈ range sL, ∑ b ∈ range sL, stt s a b p q * ((S.D (so s p) (so s q)) (sg s a)) (h b)
    rw [mul_sum, ← sum_add_distrib]; refine sc fun a ha => ?_
    --> a : ℕ;  ha : a < sL  ⊢ ((S.D (so s p) (so s q)) (sg s a)) (y0 s a p q) = 1 / 2 * … + …
    rw [y0, w ha, map_add]; /-> ⊢ ((S.D (so s p) (so s q)) (sg s a)) (lc sL (fun b => 1 / 2 * stt s a b p q) (sg s)) + ((S.D (so s p) (so s q)) (sg s a)) (lc sL (fun x => stt s a x p q) h) = … -/ simp only [lcR, mul_sum, mul_assoc]
  have e0 : X (sγ s) (sγ s) = X (sg s) (sg s) + X h (sg s) + (X (sg s) h + X h h) := by
    simp only [X, g, map_add, LinearMap.add_apply, mul_add, sum_add_distrib]
  rw [e2, e3]; refine e0.trans ?_; rw [e1]; /-> ⊢ X (sg s) (sg s) + X (sg s) h + (X (sg s) h + X h h) = X h h + 2 * (1 / 2 * X (sg s) (sg s) + X (sg s) h) -/ ring

theorem τ_le : ∑ j ∈ range sL, (⟪S.τ sn (so s) (fun p q => ya s j p q + yo s j p q) (m1 s j) 0, S.τ sn (so s) (fun p q => ya s j p q + yo s j p q) (m1 s j) 0⟫ +
      ⟪S.τ sn (so s) (fun p q => ya s j p q + yo s j p q) (m1 s j) 1, S.τ sn (so s) (fun p q => ya s j p q + yo s j p q) (m1 s j) 1⟫) ≤
    S4 sn (fun p q r t => (∑ j ∈ range sL, ip (ya s j p q + yo s j p q) (ya s j r t + yo s j r t)) * S.Γ (so s) p q r t) +
    S4 sn (fun p q r t => (sMs s p q r t - sD s 0 p q r t) * S.Gs (so s) (sG0 s) p q r t + (sMt s p q r t - sD s 1 p q r t) * S.Gt (so s) p q r t) +
    pairing sL sL (fun b d => S.γ (sg s b) (sg s d)) (sPH s) -
    pairing sn sn (fun q t => S.γ (so s q) (so s t)) (fun q t => 2 * ∑ p ∈ range sn, ∑ r ∈ range sn, ∑ j ∈ range sL, sW s j p r q * sWd s j p r t) -
    pairing sL sn (fun a p => S.γ (sg s a) (so s p)) (fun b k => 2 * (sMf s b k - m0 s b k)) := by
  have ho := ortho T F hs
  --> ho : ∀ i < sn, ∀ j < sn, (ip (so s i)) (so s j) = dl i j
  let act (j k) := S4 sn fun p q r t => 2 * (sWd s j k p q * sWd s j k r t) * S.Gs (so s) (sG0 s) p q r t + sW s j p k q * sW s j r k t * S.Gt (so s) p q r t
  let out (j p q) := (4 * sKa s p q + 3 * sKa s q p - 2) * S.γ (yo s j p q) (yo s j p q) + (1 - 4 * sKa s p q) * S.γ (yo s j q p) (yo s j p q)
  let yd (j p q) := lc sn (sWd s j p q) (so s)
  trans ∑ j ∈ range sL, (S4 sn (fun p q r t => ip (ya s j p q + yo s j p q) (ya s j r t + yo s j r t) * S.Γ (so s) p q r t) +
    ∑ k ∈ range sn, (1 + sEta s k) * act j k + ∑ p ∈ range sn, ∑ q ∈ range sn, out j p q -
    2 * ∑ p ∈ range sn, ∑ q ∈ range sn, S.γ (ya s j p q) (yd j p q) - 4 * ∑ p ∈ range sn, ∑ q ∈ range sn, S.γ (yo s j p q) (yd j p q))
  --> ⊢ … ≤ ∑ j ∈ range sL, ((S4 sn fun p q r t => … * S.Γ (so s) p q r t) + ∑ k ∈ range sn, (1 + sEta s k) * act j k + ∑ p ∈ range sn, ∑ q ∈ range sn, out j p q - 2 * ∑ p ∈ range sn, ∑ q ∈ range sn, (S.γ (ya s j p q)) (yd j p q) - 4 * ∑ p ∈ range sn, ∑ q ∈ range sn, (S.γ (yo s j p q)) (yd j p q))
  · refine sle fun j _ => (t2 S ho _ _).trans ?_
    --> j : ℕ;  x✝ : j < sL  ⊢ (long)
    have v := sle (n := sn) fun p hp => (N4_add (F.1 s hs p hp).1
      (U := S.V sn (so s) (fun q => ya s j p q + yo s j p q) (fun q => ya s j q p + yo s j q p) (m1 s j p))
      (V := S.V sn (so s) (ya s j p) (ya s j · p) (m1 s j p)) (W := S.V sn (so s) (yo s j p) (yo s j · p) 0)
      (fun a b => by simp only [St.V, St.X, map_add, sum_add_distrib]; module)).trans (add_le_add
      (congrArg ((1 + sEta s p) * ·) (show _ = act j p from V_act S (sG0 s) (sW s j p) (sW s j · p) rfl)).le
      (mul_le_mul_of_nonneg_left (V_out S ho _ _ (F.1 s hs p hp).2.1 (F.1 s hs p hp).2.2) (by have := (F.1 s hs p hp).1; /-> p : ℕ;  hp : p < sn;  this : 0 < sEta s p  ⊢ 0 ≤ 1 + 1 / sEta s p -/ positivity)))
    let z (p q) := 3 * sKa s p q * S.γ (yo s j q p) (yo s j q p) + S.γ (yo s j q p) (ya s j p q)
    have sw : ∑ p ∈ range sn, ∑ q ∈ range sn, (z p q - z q p) = 0 := by
      simp only [sum_sub_distrib]; /-> ⊢ ∑ x ∈ range sn, ∑ x_1 ∈ range sn, z x x_1 - ∑ x ∈ range sn, ∑ x_1 ∈ range sn, z x_1 x = 0 -/ rw [sum_comm, sub_self]
    have d (p q) : yd j p q = ya s j p q - (1 / 2 : ℝ) • ya s j q p := by
      simp only [yd, ya, lc, sWd, smul_sum, ← sum_sub_distrib]; /-> ⊢ ∑ i ∈ range sn, (sW s j p q i - sW s j q p i / 2) • so s i = ∑ x ∈ range sn, (sW s j p q x • so s x - (1 / 2) • sW s j q p x • so s x) -/ exact sc fun _ _ => by module
    have e : ∑ p ∈ range sn, (1 + 1 / sEta s p) * ∑ q ∈ range sn, 1 / sWt s p q *
        (4 * S.γ (yo s j p q) (yo s j p q) - 4 * S.γ (yo s j q p) (yo s j p q) + 3 * S.γ (yo s j q p) (yo s j q p)) -
        ∑ p ∈ range sn, ∑ q ∈ range sn, (2 * S.γ (ya s j p q + yo s j p q) (ya s j p q + yo s j p q) - S.γ (ya s j p q + yo s j p q) (ya s j q p + yo s j q p)) =
        ∑ p ∈ range sn, ∑ q ∈ range sn, out j p q - 2 * ∑ p ∈ range sn, ∑ q ∈ range sn, S.γ (ya s j p q) (yd j p q) -
        4 * ∑ p ∈ range sn, ∑ q ∈ range sn, S.γ (yo s j p q) (yd j p q) +
        ∑ p ∈ range sn, ∑ q ∈ range sn, (z p q - z q p) := by
      simp only [mul_sum, ← sum_sub_distrib, ← sum_add_distrib]
      refine sc fun p _ => sc fun q _ => ?_
      --> p : ℕ;  x✝¹ : p < sn;  q : ℕ;  x✝ : q < sn
      --> ⊢ (1 + 1 / sEta s p) * (1 / sWt s p q * …) - … = out j p q - 2 * (S.γ (ya s j p q)) (yd j p q) - 4 * (S.γ (yo s j p q)) (yd j p q) + (z p q - z q p)
      simp only [d, z, out, sKa, map_add, map_sub, map_smul, LinearMap.add_apply, smul_eq_mul, γ_comm S (ya ..) (yo ..)]
      rw [γ_comm S (yo s j p q) (yo s j q p)]; ring
    rw [sum_add_distrib] at v; linarith
  simp only [sum_add_distrib, sum_sub_distrib, ← mul_sum _ _ (2 : ℝ), ← mul_sum _ _ (4 : ℝ)]
  --> ⊢ (∑ x ∈ range sL, S4 sn fun p q r t => (ip (ya s x p q + yo s x p q)) (ya s x r t + yo s x r t) * S.Γ (so s) p q r t) + ∑ x ∈ range sL, ∑ k ∈ range sn, (1 + sEta s k) * act x k + ∑ x ∈ range sL, ∑ p ∈ range sn, ∑ q ∈ range sn, out x p q - 2 * ∑ i ∈ range sL, ∑ p ∈ range sn, ∑ q ∈ range sn, (S.γ (ya s i p q)) (yd i p q) - 4 * ∑ i ∈ range sL, ∑ p ∈ range sn, ∑ q ∈ range sn, (S.γ (yo s i p q)) (yd i p q) ≤ …
  refine le_of_eq (congrArg₂ _ (congrArg₂ _ (congrArg₂ _ (congrArg₂ _ ?_ ?_) ?_) ?_) ?_)
  --> ⊢ (∑ x ∈ range sL, S4 sn fun p q r t => (ip (ya s x p q + yo s x p q)) (ya s x r t + yo s x r t) * S.Γ (so s) p q r t) = S4 sn fun p q r t => (∑ j ∈ range sL, (ip (ya s j p q + yo s j p q)) (ya s j r t + yo s j r t)) * S.Γ (so s) p q r t
  · simp only [S4_sum, sum_mul]
  --> ⊢ ∑ x ∈ range sL, ∑ k ∈ range sn, (1 + sEta s k) * act x k = S4 sn fun p q r t => (sMs s p q r t - sD s 0 p q r t) * S.Gs (so s) (sG0 s) p q r t + (sMt s p q r t - sD s 1 p q r t) * S.Gt (so s) p q r t
  · rw [sum_comm]; simp only [act, ← S4_mul, S4_sum]
    --> ⊢ (S4 sn fun p q r s_1 => ∑ j ∈ range sn, ∑ j_1 ∈ range sL, (1 + sEta s j) * (2 * (sWd s j_1 j p q * sWd s j_1 j r s_1) * S.Gs (so s) (sG0 s) p q r s_1 + sW s j_1 p j q * sW s j_1 r j s_1 * S.Gt (so s) p q r s_1)) = …
    refine S4_congr fun p _ q _ r _ t _ => ?_
    --> p : ℕ;  x✝³ : p < sn;  q : ℕ;  x✝² : q < sn;  r : ℕ;  x✝¹ : r < sn;  t : ℕ;  x✝ : t < sn
    --> ⊢ ∑ j ∈ range sn, ∑ j_1 ∈ range sL, (1 + sEta s j) * (2 * (sWd s j_1 j p q * sWd s j_1 j r t) * S.Gs (so s) (sG0 s) p q r t + sW s j_1 p j q * sW s j_1 r j t * S.Gt (so s) p q r t) = …
    simp only [sMs, sMt, add_sub_cancel_right, mul_sum, sum_mul, ← sum_add_distrib]
    --> ⊢ … = ∑ x ∈ range sn, ∑ x_1 ∈ range sL, ((1 + sEta s x) * (2 * (sWd s x_1 x p q * sWd s x_1 x r t)) * S.Gs (so s) (sG0 s) p q r t + (1 + sEta s x) * (sW s x_1 p x q * sW s x_1 r x t) * S.Gt (so s) p q r t)
    exact sc fun _ _ => sc fun _ _ => by ring
  --> ⊢ ∑ x ∈ range sL, ∑ p ∈ range sn, ∑ q ∈ range sn, out x p q = pairing sL sL (fun b d => (S.γ (sg s b)) (sg s d)) (sPH s)
  · rw [← sum_comm_cycle]
    --> ⊢ ∑ x ∈ range sn, ∑ y ∈ range sn, ∑ z ∈ range sL, out z x y = …
    simp only [out, sum_add_distrib (s := range sL), ← mul_sum (range sL), yo_sum B hs]
    --> ⊢ ∑ x ∈ range sn, ∑ x_1 ∈ range sn, (((4 * sKa s x x_1 + 3 * sKa s x_1 x - 2) * pairing sL sL … fun b d => 1 / 4 * ∑ a ∈ range sL, stt s a b x x_1 * sU2 s a d x x_1) + (1 - 4 * sKa s x x_1) * pairing sL sL (fun b d => (S.γ (sg s b)) (sg s d)) fun b d => 1 / 4 * ∑ a ∈ range sL, stt s a b x_1 x * sU2 s a d x x_1) = pairing sL sL (fun b d => (S.γ (sg s b)) (sg s d)) (sPH s)
    simp only [← pairing_mul, ← pairing_add, ← pairing_sum]
    --> ⊢ (pairing sL sL … fun i j => ∑ l ∈ range sn, ∑ l_1 ∈ range sn, ((4 * sKa s l l_1 + 3 * sKa s l_1 l - 2) * (1 / 4 * ∑ a ∈ range sL, stt s a i l l_1 * sU2 s a j l l_1) + (1 - 4 * sKa s l l_1) * (1 / 4 * ∑ a ∈ range sL, stt s a i l_1 l * sU2 s a j l l_1))) = …
    refine pairing_congr fun b hb d _ => .symm ((col_sum B hs hb (fun a b => ∑ p ∈ range sn, ∑ q ∈ range sn,
      ((4 * sKa s p q + 3 * sKa s q p - 2) * stt s a b p q + (1 - 4 * sKa s p q) * stt s a b q p) / 4 * sU2 s a d p q) fun a h => by simp [h]).trans ?_)
    --> b : ℕ;  hb : b < sL;  d : ℕ;  x✝ : d < sL
    --> ⊢ ∑ a ∈ range sL, ∑ p ∈ range sn, ∑ q ∈ range sn, ((4 * sKa s p q + 3 * sKa s q p - 2) * stt s a b p q + (1 - 4 * sKa s p q) * stt s a b q p) / 4 * sU2 s a d p q = ∑ l ∈ range sn, ∑ l_1 ∈ range sn, (… * (1 / 4 * ∑ a ∈ range sL, stt s a b l l_1 * sU2 s a d l l_1) + (1 - 4 * sKa s l l_1) * (1 / 4 * ∑ a ∈ range sL, stt s a b l_1 l * sU2 s a d l l_1))
    rw [← sum_comm_cycle]; simp only [mul_sum, ← sum_add_distrib]
    --> ⊢ ∑ x ∈ range sn, ∑ y ∈ range sn, ∑ z ∈ range sL, ((4 * sKa s x y + 3 * sKa s y x - 2) * stt s z b x y + (1 - 4 * sKa s x y) * stt s z b y x) / 4 * sU2 s z d x y = ∑ x ∈ range sn, ∑ x_1 ∈ range sn, ∑ x_2 ∈ range sL, ((4 * sKa s x x_1 + 3 * sKa s x_1 x - 2) * (1 / 4 * (stt s x_2 b x x_1 * sU2 s x_2 d x x_1)) + (1 - 4 * sKa s x x_1) * (1 / 4 * (stt s x_2 b x_1 x * sU2 s x_2 d x x_1)))
    exact sc fun _ _ => sc fun _ _ => sc fun _ _ => by ring
  --> ⊢ 2 * ∑ i ∈ range sL, ∑ p ∈ range sn, ∑ q ∈ range sn, (S.γ (ya s i p q)) (yd i p q) = pairing sn sn (fun q t => (S.γ (so s q)) (so s t)) fun q t => 2 * ∑ p ∈ range sn, ∑ r ∈ range sn, ∑ j ∈ range sL, sW s j p r q * sWd s j p r t
  · rw [← sum_comm_cycle, pairing_mul]; /-> ⊢ 2 * ∑ x ∈ range sn, ∑ y ∈ range sn, ∑ z ∈ range sL, (S.γ (ya s z x y)) (yd z x y) = 2 * pairing sn sn … fun q t => … -/ simp only [pairing_sum, ya, yd, pairing_lc]
  --> ⊢ 4 * ∑ i ∈ range sL, ∑ p ∈ range sn, ∑ q ∈ range sn, (S.γ (yo s i p q)) (yd i p q) = pairing sL sn (fun a p => (S.γ (sg s a)) (so s p)) fun b k => 2 * (sMf s b k - m0 s b k)
  · rw [← sum_comm_cycle]; simp only [yo, yd, pairing_lc, ← pairing_sum, ← pairing_mul]
    --> ⊢ (pairing sL sn (fun i j => (S.γ (sg s i)) (so s j)) fun i j => 4 * ∑ l ∈ range sn, ∑ l_1 ∈ range sn, ∑ l_2 ∈ range sL, (1 / 2 * ∑ a ∈ range sL, sZ s l_2 a * stt s a i l l_1) * sWd s l_2 l l_1 j) = pairing sL sn (fun i j => (S.γ (sg s i)) (so s j)) …
    refine pairing_congr fun b hb k _ => ?_
    --> b : ℕ;  hb : b < sL;  k : ℕ;  x✝ : k < sn
    --> ⊢ 4 * ∑ l ∈ range sn, ∑ l_1 ∈ range sn, ∑ l_2 ∈ range sL, (1 / 2 * ∑ a ∈ range sL, sZ s l_2 a * stt s a b l l_1) * sWd s l_2 l l_1 k = 2 * (sMf s b k - m0 s b k)
    rw [sMf, m0, add_sub_cancel_left]
    --> ⊢ … = 2 * ∑ p ∈ range sn, ∑ q ∈ range sn, ∑ j ∈ range (sEc s b), stf s p q (sEs s b + j) * sW2 s (sEa s (sEs s b + j)) p q k
    simp only [fun p q => col_mul B hs hb p q fun a _ => sW2 s a p q k]
    --> ⊢ … = 2 * ∑ x ∈ range sn, ∑ x_1 ∈ range sn, ∑ a ∈ range sL, stt s a b x x_1 * sW2 s a x x_1 k
    simp only [sW2, mul_sum, sum_mul]; refine sc fun _ _ => sc fun _ _ => ?_
    --> x✝² : x✝³ < sn;  x✝ : x✝¹ < sn
    --> ⊢ ∑ x ∈ range sL, ∑ i ∈ range sL, 4 * (1 / 2 * (sZ s x i * stt s i b x✝³ x✝¹) * sWd s x x✝³ x✝¹ k) = ∑ x ∈ range sL, ∑ i ∈ range sL, 2 * (stt s x b x✝³ x✝¹ * (sZ s i x * sWd s i x✝³ x✝¹ k))
    rw [sum_comm]; /-> ⊢ ∑ y ∈ range sL, ∑ x ∈ range sL, 4 * (1 / 2 * (sZ s x y * stt s y b x✝³ x✝¹) * sWd s x x✝³ x✝¹ k) = … -/ exact sc fun _ _ => sc fun _ _ => by ring

theorem bound (R : Rad.Facts) : pairing sn sn (fun q t => S.γ (so s q) (so s t)) (sH1 s) +
    2 * pairing sL sn (fun a p => S.γ (sg s a) (so s p)) (sMf s) - pairing sL sL (fun b d => S.γ (sg s b) (sg s d)) (sN s) ≤
      sConst s + ∑ i, ∑ j ∈ Iio i, S.mean fun x => share s (x i) (x j) * short (x i) (x j) := by
  have b := bazley R B hs S (so s)
  --> b : (2 * ∑ p ∈ range sn, ∑ q ∈ range sn, ∑ a ∈ range sL, ∑ b ∈ range sL, stt s a b p q * ((S.D (so s p) (so s q)) (sγ s a)) (sγ s b) - S4 sn fun p q r t => sLam s p q r t * S.Γ (so s) p q r t) ≤ 2 * ∑ i, ∑ j < i, S.mean fun x => share s (x i) (x j) * short (x i) (x j)
  rw [split B hs] at b
  --> b : (2 * ((S4 sn fun p q r t => (∑ a ∈ range sL, sAl s a p * sW0 s r t q a) * S.Γ (so s) p q r t) + 2 * (∑ a ∈ range sL, (⟪((an 0) (sg s a)) S.Ψ, S.τ sn (so s) (y0 s a) (m0 s a) 0⟫ + ⟪((an 1) (sg s a)) S.Ψ, S.τ sn (so s) (y0 s a) (m0 s a) 1⟫) + pairing sL sn (fun a p => (S.γ (sg s a)) (so s p)) (m0 s))) - …) ≤ …
  have t := τ_le T B F hs S
  have x (σ) : 0 ≤ pairing sL sL (fun b d => S.γs σ (sg s b) (sg s d)) (fun k l => sN s k l - sPH s k l) +
      2 * ∑ a ∈ range sL, ⟪an σ (sg s a) S.Ψ, S.τ sn (so s) (y0 s a) (m0 s a) σ⟫ + ∑ j ∈ range sL,
      ⟪S.τ sn (so s) (fun p q => ya s j p q + yo s j p q) (m1 s j) σ, S.τ sn (so s) (fun p q => ya s j p q + yo s j p q) (m1 s j) σ⟫ := by
    refine (block_inner (A := fun k l => sN s k l - sPH s k l) (B := fun k l => 2 * dl k l) (C := sGx s) (F.2.2.2.1 s hs)
      (fun a => an σ (sg s a) S.Ψ) fun a => S.τ sn (so s) (y0 s a) (m0 s a) σ).trans_eq ?_
    --> ⊢ ∑ i ∈ range sL, ∑ j ∈ range sL, ((sN s i j - sPH s i j) * ⟪((an σ) (sg s i)) S.Ψ, ((an σ) (sg s j)) S.Ψ⟫ + 2 * dl i j * ⟪((an σ) (sg s i)) S.Ψ, S.τ sn (so s) (y0 s j) (m0 s j) σ⟫ + sGx s i j * ⟪S.τ sn (so s) (y0 s i) (m0 s i) σ, S.τ sn (so s) (y0 s j) (m0 s j) σ⟫) = …
    have gs := gram_sum IN sL sL (fun _ => 1)
    --> gs : ∀ (X : ℕ → ℕ → ℝ) (u : ℕ → Fock), ∑ k ∈ range sL, ∑ l ∈ range sL, (∑ j ∈ range sL, 1 * (X j k * X j l)) * (IN (u k)) (u l) = ∑ j ∈ range sL, 1 * (IN (lc sL (X j) u)) (lc sL (X j) u)
    simp only [one_mul, IN_eq] at gs
    --> gs : ∀ (X : ℕ → ℕ → ℝ) (u : ℕ → Fock), ∑ x ∈ range sL, ∑ l ∈ range sL, (∑ x_1 ∈ range sL, X x_1 x * X x_1 l) * ⟪u x, u l⟫ = ∑ j ∈ range sL, ⟪lc sL (X j) u, lc sL (X j) u⟫
    simp only [sum_add_distrib, sGx, gs, τ_lc, γs_eq, pairing]; congr 2
    --> ⊢ ∑ x ∈ range sL, ∑ x_1 ∈ range sL, 2 * dl x x_1 * ⟪((an σ) (sg s x)) S.Ψ, S.τ sn (so s) (y0 s x_1) (m0 s x_1) σ⟫ = …
    rw [mul_sum]; /-> ⊢ … = ∑ i ∈ range sL, 2 * ⟪((an σ) (sg s i)) S.Ψ, S.τ sn (so s) (y0 s i) (m0 s i) σ⟫ -/ exact sc fun k hk => by simp [dl_eq, hk]
  have xx (A) : pairing sL sL (fun b d => S.γ (sg s b) (sg s d)) A =
      pairing sL sL (fun b d => S.γs 0 (sg s b) (sg s d)) A + pairing sL sL (fun b d => S.γs 1 (sg s b) (sg s d)) A := by
    simp only [pairing, γ_eq, mul_add, sum_add_distrib]
  have d (x) : psd (sn * sn) fun i j => sD s x (i / sn) (i % sn) (j / sn) (j % sn) := psd_gram _ (range sRk) fun i => sF s x (i / sn) (i % sn)
  have a := active S (sG0 s) (ortho T F hs) (H := sH s) (Ms := sMs s) (Mt := sMt s) (Mq := sD s 2) (P := sPm s)
    (fun _ _ _ _ => rfl) (F.2.2.1 s hs) (d 2)
  have d0 : 0 ≤ S4 sn fun p q r t => sD s 0 p q r t * S.Gs (so s) (sG0 s) p q r t := psd4 (d 0) _
  have d1 : 0 ≤ S4 sn fun p q r t => sD s 1 p q r t * S.Gt (so s) p q r t := psd4' (d 1) _
  change sConst s + pairing sn sn (fun q t => S.γ (so s q) (so s t)) _ ≥ _ at a
  unfold sH1; rw [pairing_sub]
  --> ⊢ ((pairing sn sn … fun q t => 2 * ∑ p ∈ range sn, ∑ r ∈ range sn, ∑ j ∈ range sL, sW s j p r q * sWd s j p r t) - pairing sn sn (fun q t => (S.γ (so s q)) (so s t)) fun q t => ∑ p ∈ range sn, (sMs s p q p t + 3 / 2 * sMt s p q p t - 2 * sD s 2 p q p t - 2 * sD s 2 q p t p + sD s 2 p q t p + sD s 2 q p p t - ∑ r ∈ range sn, (sMs s p r q t + sMs s q t p r) * sG0 s p r)) + … - … ≤ …
  rw [pairing_mul _ fun b k => sMf s b k - m0 s b k, pairing_sub] at t
  simp only [H_eq T B F hs, sub_mul, mul_assoc (1 / 2 : ℝ), S4_add, S4_sub, S4_mul] at a t
  simp only [pairing_sub] at x
  --> x : ∀ (σ : ℕ), 0 ≤ pairing sL sL … (sN s) - pairing sL sL (fun b d => ((S.γs σ) (sg s b)) (sg s d)) (sPH s) + … + …
  rw [sum_add_distrib] at b t
  --> b : (2 * (… + 2 * (∑ x ∈ range sL, ⟪((an 0) (sg s x)) S.Ψ, S.τ sn (so s) (y0 s x) (m0 s x) 0⟫ + ∑ x ∈ range sL, ⟪((an 1) (sg s x)) S.Ψ, S.τ sn (so s) (y0 s x) (m0 s x) 1⟫ + …)) - …) ≤ …
  linarith [x 0, x 1, xx (sN s), xx (sPH s)]
end Site
end PA
end
end

-- Module Kay
def Kay.Facts : Prop :=
  (((0 : ℝ) < Numerics.«omega») ∧ (((0 : ℕ) < Numerics.«km») ∧ ((Numerics.«nH» ≤ Numerics.«nG») ∧ ((∀ «g» : ℕ, «g» < Numerics.«nH» → ((Numerics.«hI» «g») < Numerics.«nT»)) ∧ (∀ «i» : ℕ, «i» < Numerics.«nMo» → (((0 : ℝ) ≤ (Numerics.«kTh» «i»)) ∧ ((Numerics.«kTh» «i») ≤ (1 : … (the rest restates the numerics in Lean)
section
/-! The long bands lie above a one-body operator, which includes a commutator bound on their fluctuations. -/
noncomputable section
set_option maxHeartbeats 200000
namespace PA
open QM Finset Real Numerics
local notation "⟪" x ", " y "⟫" => inner ℝ x y
def ov (u : Orb) (p : ℕ) : ℝ := ip (φ p) u
theorem sum_blk {M} [AddCommMonoid M] (n m : ℕ) (f : ℕ → M) : ∑ p ∈ range (n * m), f p = ∑ i ∈ range n, ∑ a ∈ range m, f (i * m + a) :=
  sum_blocks (· * m) (fun _ => m) n (by simp) (fun _ _ => by ring) f
theorem ov_sum (u c) : ∑ p ∈ range nB, ov u p * c p = ip (lc nB c φ) u := by simp only [lcL, ov, mul_comm]
namespace Kay
def ax (g : ℕ) : Orb := G (aP g)
def xi (g : ℕ) : Source := fun t => if aB g = t then G (aX g) else 0
def pot (s m : ℕ) : Orb := lc (kNg s) (kC s m) fun g => ax (kS s + g)
def src (s m : ℕ) : Source := lc (kNg s) (kC s m) fun g => xi (kS s + g)
def vec (w s m : ℕ) : Orb := lc nB (kV w s m) φ
def V (w i : ℕ) : Orb := vec w (i / km) (i % km)
def P (i : ℕ) : Orb := pot (i / km) (i % km)
def ph (s i : ℕ) : Orb := lc nB (kP s i) φ
def ah (s g : ℕ) : Orb := G (kAH s g)
def rr (a : ℕ → Orb) (s i : ℕ) : Orb := ∑ g ∈ range (kNg s), lc (kNf s) (kK s g · i) fun b => mul (a g) (φ (kI s b))
def r (s i : ℕ) : Orb := rr (fun g => ax (kS s + g)) s i
theorem rr_eq (L : Orb →ₗ[ℝ] ℝ) (a s i) : L (rr a s i) = ∑ g ∈ range (kNg s), ∑ b ∈ range (kNf s), kK s g b i * L (mul (a g) (φ (kI s b))) := by
  simp only [rr, map_sum, lcR]
theorem vec1 (s m) : vec 1 s m = lc (kNo s) (kU s m) (ph s) := (lc_lc ..).symm
theorem dlt {i} (h : i < nMo) : i / km < nK := Nat.div_lt_of_lt_mul (mul_comm nK km ▸ h)

variable (T : Tab.Facts) (R : Rad.Facts) (E : Env.Facts) (F : _root_.Kay.Facts)
include F
theorem idx {s g} (hs : s < nK) (hg : g < kNg s) : kS s + g < nG := by have := (F.2.2.1 s hs).1; /-> this : kS s + kNg s ≤ nG -/ omega
theorem V_zero {s p} (hs : s < nK) (hp : p < nB) : kCnt s p = 1 ∨ ∀ w, ∀ m < km, kV w s m p = 0 :=
  ((F.2.2.1 s hs).2.2.2.2.2 p hp).imp id fun h w m hm => by
    --> ⊢ kV w s m p = 0
    unfold kV; split_ifs; /-> h✝ : w = 0  ⊢ kF s m p = 0 -/ exacts [h.1 m hm, sum_eq_zero fun i hi => by rw [h.2 i (mem_range.1 hi), mul_zero]]
theorem vec_eq {s m} (hs : s < nK) (hm : m < km) (w) : vec w s m = lc (kNf s) (fun a => kV w s m (kI s a)) fun a => φ (kI s a) :=
  (sparse (fun p => kV w s m p • φ p) (F.2.2.1 s hs).2.2.2.1 fun p hp => (V_zero F hs hp).imp id fun h => by simp [h w m hm]).symm
theorem ph_eq {s i} (hs : s < nK) (hi : i < kNo s) : ph s i = lc (kNf s) (fun a => kP s i (kI s a)) fun a => φ (kI s a) :=
  (sparse (fun p => kP s i p • φ p) (F.2.2.1 s hs).2.2.2.1 fun p hp => ((F.2.2.1 s hs).2.2.2.2.2 p hp).imp id fun h => by simp [h.2 i hi]).symm
theorem skip {p} (hp : p < nB) (w) (f : ℕ → ℕ → ℝ) : ∑ s ∈ range nK, (if kCnt s p = 1 then ∑ m ∈ range km, kV w s m p * f s m else 0) =
    ∑ i ∈ range nMo, kV w (i / km) (i % km) p * f (i / km) (i % km) := by
  rw [nMo, sum_range_div_mod nK km fun s m => kV w s m p * f s m]
  --> ⊢ … = ∑ i ∈ range nK, ∑ j ∈ range km, kV w i j p * f i j
  refine sc fun s hs => ?_
  --> s : ℕ;  hs : s < nK
  --> ⊢ (if kCnt s p = 1 then ∑ m ∈ range km, kV w s m p * f s m else 0) = ∑ j ∈ range km, kV w s j p * f s j
  split_ifs with h; /-> h : kCnt s p = 1  ⊢ ∑ m ∈ range km, kV w s m p * f s m = ∑ m ∈ range km, kV w s m p * f s m -/ rfl
  --> h : ¬kCnt s p = 1  ⊢ 0 = ∑ m ∈ range km, kV w s m p * f s m
  exact (sum_eq_zero fun m hm => by rw [(V_zero F hs hp).resolve_left h w m (mem_range.1 hm), zero_mul]).symm
include T
theorem Gm_eq {i j} (hi : i < nMo) (hj : j < nMo) (w v) : kGm w v i j = ip (V w i) (V v j) := by
  rw [V, V, vec_eq F (dlt hi) (Nat.mod_lt _ F.1.2.1), vec_eq F (dlt hj) (Nat.mod_lt _ F.1.2.1)]
  --> ⊢ kGm w v i j = (ip (lc (kNf (i / km)) (fun a => kV w (i / km) (i % km) (kI (i / km) a)) fun a => φ (kI (i / km) a))) (lc (kNf (j / km)) (fun a => kV v (j / km) (j % km) (kI (j / km) a)) fun a => φ (kI (j / km) a))
  exact toL fun a ha => toR fun b hb => Sm_eq T ((F.2.2.1 _ (dlt hi)).2.2.2.1 a ha) ((F.2.2.1 _ (dlt hj)).2.2.2.1 b hb)
omit T in
theorem A_eq (u) : bil nB nB kA (ov u) (ov u) = ∑ w ∈ range 2, ∑ i ∈ range nMo, ip (V w i) u *
    (∑ j ∈ range nMo, kM w i j * ip (V w j) u - dl w 1 * kOv i * ip (V 0 i) u) := by
  rw [bil_congr (A := kA) (B := fun p q => ∑ w ∈ range 2, ∑ i ∈ range nMo, kV w (i / km) (i % km) p * kT w i q) fun p hp q _ =>
    sc fun w _ => (skip F hp w _).trans (by simp only [Nat.div_add_mod'])]
  --> ⊢ bil nB nB (fun p q => ∑ w ∈ range 2, ∑ i ∈ range nMo, kV w (i / km) (i % km) p * kT w i q) (ov u) (ov u) = …
  simp only [bil_sum, bil_outer]
  --> ⊢ ∑ x ∈ range 2, ∑ x_1 ∈ range nMo, (∑ i ∈ range nB, ov u i * kV x (x_1 / km) (x_1 % km) i) * ∑ j ∈ range nB, ov u j * kT x x_1 j = …
  refine sc fun w _ => sc fun i _ => congrArg₂ _ (ov_sum ..) ?_
  --> w : ℕ;  x✝¹ : w < 2;  i : ℕ;  x✝ : i < nMo
  --> ⊢ ∑ j ∈ range nB, ov u j * kT w i j = … - dl w 1 * kOv i * (ip (V 0 i)) u
  simp only [V, vec, ← ov_sum, mul_sum]
  --> ⊢ ∑ j ∈ range nB, ov u j * kT w i j = ∑ x ∈ range nMo, ∑ i_1 ∈ range nB, kM w i x * (ov u i_1 * kV w (x / km) (x % km) i_1) - ∑ i_1 ∈ range nB, dl w 1 * kOv i * (ov u i_1 * kV 0 (i / km) (i % km) i_1)
  rw [sum_comm, ← sum_sub_distrib]; refine sc fun q hq => ?_
  --> q : ℕ;  hq : q < nB
  --> ⊢ ov u q * kT w i q = ∑ x ∈ range nMo, kM w i x * (ov u q * kV w (x / km) (x % km) q) - dl w 1 * kOv i * (ov u q * kV 0 (i / km) (i % km) q)
  rw [kT, skip F hq, mul_sub, mul_sum]; simp only [Nat.div_add_mod']
  --> ⊢ ∑ x ∈ range nMo, ov u q * (kV w (x / km) (x % km) q * kM w i x) - ov u q * (dl w 1 * kOv i * kV 0 (i / km) (i % km) q) = …
  congr 1; /-> ⊢ ∑ x ∈ range nMo, ov u q * (kV w (x / km) (x % km) q * kM w i x) = ∑ x ∈ range nMo, kM w i x * (ov u q * kV w (x / km) (x % km) q) -/ exacts [sc fun _ _ => by ring, by ring]
theorem k3_eq {s p g a} (hs : s < nK) (hp : p < nB) (hg : g < kNg s) (ha : a < kNf s) :
    k3 s p g a = ip (φ p) (mul (ax (kS s + g)) (φ (kI s a))) := by
  rw [ip_comm, ax, φ, φ, ip_G3 (F.2.1 _ (idx F hs hg)).2.1 (T.1 _ ((F.2.2.1 s hs).2.2.2.1 a ha)) (T.1 p hp)]
  --> ⊢ k3 s p g a = giP (aP (kS s + g) + BP (kI s a) + BP p)
  simp only [k3, kPP, hg, ha, and_self, if_true]; /-> ⊢ gi (aP (kS s + g) 0 + BP (kI s a) 0 + BP p 0) (aP (kS s + g) 1 + BP (kI s a) 1 + BP p 1) (aP (kS s + g) 2 + BP (kI s a) 2 + BP p 2) (aP (kS s + g) 3 + BP (kI s a) 3 + BP p 3) (aP (kS s + g) 4 + BP (kI s a) 4 + BP p 4) = … -/ rfl
theorem Avb_eq (c u) : bil nB nB kAvb c (ov u) = ∑ s ∈ range nK, ∑ i ∈ range (kNo s), ip (r s i) (lc nB c φ) * ip (ph s i) u -
    ∑ i ∈ range nMo, ip (mul (P i) (V 1 i)) (lc nB c φ) * ip (V 0 i) u := by
  unfold kAvb; rw [bil_sub]; congr 1
  --> ⊢ bil nB nB (fun p q => ∑ s ∈ range nK, ∑ i ∈ range (kNo s), kO1 s p i * kP s i q) c (ov u) = …
  · simp only [bil_sum, bil_outer]
    --> ⊢ ∑ x ∈ range nK, ∑ x_1 ∈ range (kNo x), (∑ i ∈ range nB, c i * kO1 x i x_1) * ∑ j ∈ range nB, ov u j * kP x x_1 j = …
    refine sc fun s hs => sc fun i _ => congrArg₂ _ ?_ (ov_sum ..)
    --> s : ℕ;  hs : s < nK;  i : ℕ;  x✝ : i < kNo s
    --> ⊢ ∑ i_1 ∈ range nB, c i_1 * kO1 s i_1 i = (ip (r s i)) (lc nB c φ)
    rw [ip_comm]; refine toL fun p hp => ?_
    --> p : ℕ;  hp : p < nB  ⊢ kO1 s p i = (ip (φ p)) (r s i)
    rw [r, rr_eq]; /-> ⊢ kO1 s p i = ∑ g ∈ range (kNg s), ∑ b ∈ range (kNf s), kK s g b i * (ip (φ p)) ((mul (ax (kS s + g))) (φ (kI s b))) -/ exact sc fun g hg => sc fun a ha => by rw [k3_eq T F hs hp hg ha]
  --> ⊢ bil nB nB (fun p q => ∑ s ∈ range nK, if kCnt s q = 1 then ∑ m ∈ range km, kV 0 s m q * kO3 s p m else 0) c (ov u) = …
  rw [bil_congr fun p _ q hq => skip F hq 0 fun s m => kO3 s p m]
  --> ⊢ bil nB nB (fun p q => ∑ i ∈ range nMo, kV 0 (i / km) (i % km) q * kO3 (i / km) p (i % km)) c (ov u) = …
  simp only [mul_comm (kV ..), bil_sum, bil_outer]
  --> ⊢ ∑ x ∈ range nMo, (∑ i ∈ range nB, c i * kO3 (x / km) i (x % km)) * ∑ j ∈ range nB, ov u j * kV 0 (x / km) (x % km) j = …
  refine sc fun i hi => congrArg₂ _ ?_ (ov_sum ..)
  --> i : ℕ;  hi : i < nMo
  --> ⊢ ∑ i_1 ∈ range nB, c i_1 * kO3 (i / km) i_1 (i % km) = (ip ((mul (P i)) (V 1 i))) (lc nB c φ)
  rw [ip_comm]; refine toL fun p hp => ?_
  --> p : ℕ;  hp : p < nB  ⊢ kO3 (i / km) p (i % km) = (ip (φ p)) ((mul (P i)) (V 1 i))
  rw [V, vec1, map_lc]; refine toR fun j hj => ?_
  --> j : ℕ;  hj : j < kNo (i / km)
  --> ⊢ ∑ g ∈ range (kNg (i / km)), kC (i / km) (i % km) g * kO2 (i / km) p g j = (ip (φ p)) ((mul (P i)) (ph (i / km) j))
  rw [ph_eq F (dlt hi) hj]
  --> ⊢ … = (ip (φ p)) ((mul (P i)) (lc (kNf (i / km)) (fun a => kP (i / km) j (kI (i / km) a)) fun a => φ (kI (i / km) a)))
  exact toL (B := mul.compr₂ (ip (φ p))) fun g hg => toR fun a ha => k3_eq T F (dlt hi) hp hg ha
omit T in
theorem regroup (B : BF) : ∑ i ∈ range nMo, B (mul (P i) (V 0 i)) (V 1 i) = ∑ s ∈ range nK, ∑ i ∈ range (kNo s), B (r s i) (ph s i) := by
  refine (sum_range_div_mod nK km fun s m => B (mul (pot s m) (vec 0 s m)) (vec 1 s m)).trans (sc fun s hs => ?_)
  --> s : ℕ;  hs : s < nK
  --> ⊢ ∑ j ∈ range km, (B ((mul (pot s j)) (vec 0 s j))) (vec 1 s j) = ∑ i ∈ range (kNo s), (B (r s i)) (ph s i)
  simp only [vec1, lcR]; rw [sum_comm]; refine sc fun i _ => .symm ((rr_eq (B.flip (ph s i)) ..).trans ?_)
  --> i : ℕ;  x✝ : i < kNo s
  --> ⊢ ∑ g ∈ range (kNg s), ∑ b ∈ range (kNf s), kK s g b i * ((LinearMap.flip B) (ph s i)) ((mul (ax (kS s + g))) (φ (kI s b))) = ∑ x ∈ range km, kU s x i * (B ((mul (pot s x)) (vec 0 s x))) (ph s i)
  refine (pairing_sum ..).trans (sc fun m hm => ?_)
  --> m : ℕ;  hm : m < km
  --> ⊢ (pairing (kNg s) (kNf s) (fun g b => …) fun g b => kU s m i * (kC s m g * kF s m (kI s b))) = kU s m i * (B ((mul (pot s m)) (vec 0 s m))) (ph s i)
  rw [pairing_mul, vec_eq F hs hm]; congr 1
  --> ⊢ (pairing (kNg s) (kNf s) … fun g b => kC s m g * kF s m (kI s b)) = (B ((mul (pot s m)) (lc (kNf s) (fun a => kV 0 s m (kI s a)) fun a => φ (kI s a)))) (ph s i)
  exact (pairing_lc (mul.compr₂ (B.flip (ph s i))) ..).symm

section
variable {s : ℕ} (hs : s < nK)
include hs
omit T in
theorem ah_pos {g} (hg : g < kNg s) : 0 < kAH s g 0 := by rw [kAH, if_pos hg]; /-> ⊢ 0 < aP (kS s + g) 0 - fH (kFr s) 0 -/ exact (F.2.2.1 s hs).2.2.2.2.1 g hg
theorem Be_eq {i j} (hi : i < kNo s) (hj : j < fN (kFr s)) : kBe s i j = ip (fx (kFr s) j) (rr (ah s) s i) := by
  obtain ⟨_, hf, _, I, _⟩ := F.2.2.1 s hs
  --> left✝¹ : kS s + kNg s ≤ nG;  hf : kFr s < nFr;  left✝ : 0 < kE s;  I : ∀ a < kNf s, kI s a < nB
  --> right✝ : (∀ g < kNg s, 0 < aP (kS s + g) 0 - fH (kFr s) 0) ∧ ∀ p < nB, kCnt s p = 1 ∨ (∀ m < km, kF s m p = 0) ∧ ∀ i < kNo s, kP s i p = 0
  refine (if_pos hj).trans (toL fun a ha => (if_pos ⟨hi, by omega⟩).trans ?_)
  --> a : ℕ;  ha : a < j + 1
  --> ⊢ ∑ g ∈ range (kNg s), kF1 s i g (kAH s g 0 + fP (kFr s) a 0) (kAH s g 1 + fP (kFr s) a 1) (kAH s g 2 + fP (kFr s) a 2) (kAH s g 3 + fP (kFr s) a 3) (kAH s g 4 + fP (kFr s) a 4) = (ip (ft (kFr s) a)) (rr (ah s) s i)
  rw [rr_eq]; refine sc fun g hg => sc fun b hb => ?_
  --> g : ℕ;  hg : g < kNg s;  b : ℕ;  hb : b < kNf s
  --> ⊢ kK s g b i * (fun p => gi (kAH s g 0 + fP (kFr s) a 0 + BP p 0) (kAH s g 1 + fP (kFr s) a 1 + BP p 1) (kAH s g 2 + fP (kFr s) a 2 + BP p 2) (kAH s g 3 + fP (kFr s) a 3 + BP p 3) (kAH s g 4 + fP (kFr s) a 4 + BP p 4)) (kI s b) = kK s g b i * (ip (ft (kFr s) a)) ((mul (ah s g)) (φ (kI s b)))
  rw [ip_comm, ah, φ, ft, ip_G3 (ah_pos F hs hg) (T.1 _ (I b hb)) ((T.2.2.1 _ hf).2 a (by omega)).2, add_right_comm]; /-> ⊢ … = kK s g b i * giP (kAH s g + fP (kFr s) a + BP (kI s b)) -/ rfl
theorem Res_ge : ∑ i ∈ range (kNo s), ip (fR (kFr s) (rr (ah s) s i)) (fR (kFr s) (rr (ah s) s i)) ≤ kRes s := by
  obtain ⟨_, hf, _, I, _⟩ := F.2.2.1 s hs
  --> left✝¹ : kS s + kNg s ≤ nG;  hf : kFr s < nFr;  left✝ : 0 < kE s;  I : ∀ a < kNf s, kI s a < nB
  --> right✝ : (∀ g < kNg s, 0 < aP (kS s + g) 0 - fH (kFr s) 0) ∧ ∀ p < nB, kCnt s p = 1 ∨ (∀ m < km, kF s m p = 0) ∧ ∀ i < kNo s, kP s i p = 0
  refine (sle fun i _ => fR_le T hf _).trans_eq ?_
  --> ⊢ ∑ i ∈ range (kNo s), ((ip (rr (ah s) s i)) (rr (ah s) s i) - ∑ j ∈ range (fN (kFr s)), (ip (fx (kFr s) j)) (rr (ah s) s i) * (ip (fx (kFr s) j)) (rr (ah s) s i)) = kRes s
  rw [sum_sub_distrib, kRes]; congr 1; swap
  --> ⊢ ∑ x ∈ range (kNo s), ∑ j ∈ range (fN (kFr s)), (ip (fx (kFr s) j)) (rr (ah s) s x) * (ip (fx (kFr s) j)) (rr (ah s) s x) = ∑ i ∈ range (kNo s), ∑ j ∈ range (fN (kFr s)), kBe s i j * kBe s i j
  · exact sc fun i hi => sc fun j hj => by rw [Be_eq T F hs hi hj]
  --> ⊢ ∑ x ∈ range (kNo s), (ip (rr (ah s) s x)) (rr (ah s) s x) = ∑ g ∈ range (kNg s), (kR2 s g g + 2 * ∑ h ∈ range g, kR2 s g h)
  let X (g i) := lc (kNf s) (kK s g · i) fun b => mul (ah s g) (φ (kI s b))
  have k {g h} (hg : g < kNg s) (hh : h ≤ g) : ∑ i ∈ range (kNo s), ip (X g i) (X h i) = kR2 s g h := by
    simp only [X, pairing_lc, ← pairing_sum]
    --> ⊢ (pairing (kNf s) (kNf s) (fun i j => (ip ((mul (ah s g)) (φ (kI s i)))) ((mul (ah s h)) (φ (kI s j)))) fun i j => ∑ l ∈ range (kNo s), kK s g i l * kK s h j l) = kR2 s g h
    rw [kR2, if_pos ⟨hh, hg⟩, pairing, sum_tri]
    have e {a b} (ha : a < kNf s) (hb : b < kNf s) : ip (mul (ah s g) (φ (kI s a))) (mul (ah s h) (φ (kI s b))) = _ :=
      ip_G4 (ah_pos F hs hg) (ah_pos F hs (hh.trans_lt hg)) (T.1 _ (I a ha)) (T.1 _ (I b hb))
    --> e : ∀ {a b : ℕ}, a < kNf s → b < kNf s → (ip ((mul (ah s g)) (φ (kI s a)))) ((mul (ah s h)) (φ (kI s b))) = giP (kAH s g + kAH s h + (BP (kI s a) + BP (kI s b)))
    --> ⊢ (long)
    refine sc fun a ha => congrArg₂ _ (by rw [e ha ha]; rfl) (sc fun b hb => ?_)
    --> a : ℕ;  ha : a < kNf s;  b : ℕ;  hb : b < a  ⊢ (long)
    rw [e ha (hb.trans ha), e (hb.trans ha) ha, add_comm (BP (kI s b)), ← add_mul]; rfl
  trans ∑ g ∈ range (kNg s), ∑ h ∈ range (kNg s), ∑ i ∈ range (kNo s), ip (X g i) (X h i)
  --> ⊢ … = ∑ g ∈ range (kNg s), ∑ h ∈ range (kNg s), ∑ i ∈ range (kNo s), (ip (X g i)) (X h i)
  · rw [sum_comm_cycle]; refine sc fun i _ => ?_; rw [rr, map_sum ip, LinearMap.sum_apply]; /-> i : ℕ;  x✝ : i < kNo s  ⊢ ∑ d ∈ range (kNg s), (ip (lc (kNf s) (fun x => kK s d x i) fun b => (mul (ah s d)) (φ (kI s b)))) (∑ g ∈ range (kNg s), lc (kNf s) (fun x => kK s g x i) fun b => (mul (ah s g)) (φ (kI s b))) = ∑ x ∈ range (kNg s), ∑ y ∈ range (kNg s), (ip (X x i)) (X y i) -/ simp only [map_sum, X]
  --> ⊢ ∑ g ∈ range (kNg s), ∑ h ∈ range (kNg s), ∑ i ∈ range (kNo s), (ip (X g i)) (X h i) = …
  rw [sum_sym _ _ fun _ _ => sc fun _ _ => ip_comm ..]
  --> ⊢ ∑ i ∈ range (kNg s), (∑ i_1 ∈ range (kNo s), (ip (X i i_1)) (X i i_1) + 2 * ∑ j ∈ range i, ∑ i_1 ∈ range (kNo s), (ip (X i i_1)) (X j i_1)) = …
  exact sc fun g hg => by rw [k hg le_rfl, sc fun h hh => k hg hh.le]
theorem cluster (S : St) : ∃ q, Ab S (∑ i ∈ range (kNo s), S.γ (r s i) (ph s i) + kRes s / (2 * kE s)) q ∧ ∀ v e,
    ∑ i ∈ range (kNo s), (ip (r s i) v + ∑ p ∈ range nB, ov e p * kCf s i p) * ip (ph s i) (v + e) - kE s * fE (kFr s) e ≤ q (v + e) := by
  obtain ⟨_, hf, η, I, A, _⟩ := F.2.2.1 s hs
  --> left✝ : kS s + kNg s ≤ nG;  hf : kFr s < nFr;  η : 0 < kE s;  I : ∀ a < kNf s, kI s a < nB
  --> A : ∀ g < kNg s, 0 < aP (kS s + g) 0 - fH (kFr s) 0
  --> right✝ : ∀ p < nB, kCnt s p = 1 ∨ (∀ m < km, kF s m p = 0) ∧ ∀ i < kNo s, kP s i p = 0
  obtain ⟨Z, hZ⟩ : ∃ Z : ℕ → Orb, ∀ i, fR (kFr s) (rr (ah s) s i) = Z i := ⟨_, fun _ => rfl⟩
  refine ⟨_, ((Ex.sum (kNo s) fun i => Ex.γ S (r s i) (ph s i)).add
    ((Ex.pairing (n := kNo s) (m := kNo s) (fun i j => ip (Z i) (Z j)) S (ph s) (ph s)).mul (1 / (4 * kE s)))).ab.mono ?_ fun _ => le_rfl, fun v e => ?_⟩
  --> ⊢ (… + 1 / (4 * kE s) * pairing (kNo s) (kNo s) (fun i j => (S.γ (ph s i)) (ph s j)) fun i j => (ip (Z i)) (Z j)) ≤ ∑ i ∈ range (kNo s), (S.γ (r s i)) (ph s i) + kRes s / (2 * kE s)
  · have t := trace_le S (gram_le (B := ip) (u := ph s) (d := fun _ => 1) (F.2.2.2.2.1 s hs) fun i hi j hj => by
      --> i : ℕ;  hi : i < kNo s;  j : ℕ;  hj : j < kNo s
      --> ⊢ ∑ a ∈ range (kNf s), kP s i (kI s a) * ∑ b ∈ range (kNf s), kP s j (kI s b) * Sm (kI s a) (kI s b) = (ip (ph s i)) (ph s j)
      rw [ph_eq F hs hi, ph_eq F hs hj]; exact toL fun a ha => toR fun b hb => Sm_eq T (I a ha) (I b hb)) Z
    --> t : ∑ i ∈ range (kNo s), ∑ j ∈ range (kNo s), (ip (Z i)) (Z j) * (S.γ (ph s i)) (ph s j) ≤ 2 * ∑ i ∈ range (kNo s), 1 * (ip (Z i)) (Z i)
    have k := Res_ge T F hs
    --> k : ∑ i ∈ range (kNo s), (ip ((fR (kFr s)) (rr (ah s) s i))) ((fR (kFr s)) (rr (ah s) s i)) ≤ kRes s
    simp only [one_mul, hZ] at t k
    --> t : … ≤ 2 * ∑ x ∈ range (kNo s), (ip (Z x)) (Z x);  k : ∑ x ∈ range (kNo s), (ip (Z x)) (Z x) ≤ kRes s
    unfold pairing; grw [t, k]; apply le_of_eq; field_simp; /-> ⊢ 2 * ((∑ i ∈ range (kNo s), (S.γ (r s i)) (ph s i)) * 4 * kE s + 2 * kRes s) = 4 * ((∑ i ∈ range (kNo s), (S.γ (r s i)) (ph s i)) * kE s * 2 + kRes s) -/ ring
  --> v e : Orb
  --> ⊢ … ≤ ∑ i ∈ range (kNo s), (ip (r s i)) (v + e) * (ip (ph s i)) (v + e) + 1 / (4 * kE s) * bil (kNo s) (kNo s) (fun i j => (ip (Z i)) (Z j)) (fun i => (ip (ph s i)) (v + e)) fun j => (ip (ph s j)) (v + e)
  have w (i) : r s i = mul (fw (kFr s)) (rr (ah s) s i) := by
    simp only [r, rr, map_sum, map_lc, ← mul_assoc']; refine sc fun g hg => ?_
    --> g : ℕ;  hg : g < kNg s
    --> ⊢ (lc (kNf s) (fun x => kK s g x i) fun b => (mul (ax (kS s + g))) (φ (kI s b))) = lc (kNf s) (fun x => kK s g x i) fun i => (mul ((mul (fw (kFr s))) (ah s g))) (φ (kI s i))
    rw [ah, show kAH s g = _ from funext fun d => if_pos hg, fw_mul T hf (A g hg), ax]
  have f : ∑ i ∈ range (kNo s), ip (r s i) (v + e) * ip (ph s i) (v + e) = ∑ i ∈ range (kNo s), (ip (r s i) v + ∑ p ∈ range nB, ov e p * kCf s i p) * ip (ph s i) (v + e) +
      ip (lc (kNo s) (fun i => ip (ph s i) (v + e)) Z) (mul (fw (kFr s)) e) := by
    rw [lcL, ← sum_add_distrib]; refine sc fun i hi => ?_
    --> i : ℕ;  hi : i < kNo s  ⊢ … = … + (ip (ph s i)) (v + e) * (ip (Z i)) ((mul (fw (kFr s))) e)
    have : ip (r s i) e = _ + ∑ p ∈ range nB, ov e p * kCf s i p := w i ▸ fit_eq T hf _ e fun j hj => Be_eq T F hs hi hj
    --> this : (ip (r s i)) e = (ip ((fR (kFr s)) (rr (ah s) s i))) ((mul (fw (kFr s))) e) + ∑ p ∈ range nB, ov e p * kCf s i p
    rw [map_add (ip (r s i)), this, hZ]; /-> ⊢ ((ip (r s i)) v + ((ip (Z i)) ((mul (fw (kFr s))) e) + ∑ p ∈ range nB, ov e p * kCf s i p)) * (ip (ph s i)) (v + e) = … -/ ring
  have := amgm (lc (kNo s) (fun i => ip (ph s i) (v + e)) Z) (mul (fw (kFr s)) e) (mul_pos two_pos η)
  --> this : 0 ≤ 2 * (ip (lc (kNo s) (fun i => (ip (ph s i)) (v + e)) Z)) ((mul (fw (kFr s))) e) + 2 * kE s * (ip ((mul (fw (kFr s))) e)) ((mul (fw (kFr s))) e) + (ip (lc (kNo s) (fun i => (ip (ph s i)) (v + e)) Z)) (lc (kNo s) (fun i => (ip (ph s i)) (v + e)) Z) / (2 * kE s)
  rw [f, bil_lc ip (fun _ _ _ _ => rfl), fE_eq T hf]
  --> ⊢ … - kE s * (ip ((mul (fw (kFr s))) e)) ((mul (fw (kFr s))) e) ≤ ∑ i ∈ range (kNo s), ((ip (r s i)) v + ∑ p ∈ range nB, ov e p * kCf s i p) * (ip (ph s i)) (v + e) + (ip (lc (kNo s) (fun i => (ip (ph s i)) (v + e)) Z)) ((mul (fw (kFr s))) e) + 1 / (4 * kE s) * (ip (lc (kNo s) (fun i => (ip (ph s i)) (v + e)) Z)) (lc (kNo s) (fun j => (ip (ph s j)) (v + e)) Z)
  simp only [div_eq_mul_inv, mul_inv] at this ⊢; /-> this : 0 ≤ … + … * (2⁻¹ * (kE s)⁻¹)  ⊢ … ≤ … + 1 * (4⁻¹ * (kE s)⁻¹) * … (lc (kNo s) (fun i => (ip (ph s i)) (v + e)) Z) -/ linarith
end

include R E
omit T in
theorem xi_src {g} (hg : g < nG) : Src (xi g) (ax g) := fun x => by
  --> ⊢ (ax g).f x = ∑ t ∈ range 4, (ip (xi g t)) (G (wP (eW t) + rad (2 * bandA t) x))
  obtain ⟨t, p, q, z⟩ := F.2.1 g hg
  --> t : aB g < 4;  p : 0 < aP g 0;  q : aP g 0 < 2 * bandA (aB g);  z : 0 < aX g 0
  rw [sum_eq_single_of_mem (aB g) (mem_range.2 t) fun u _ h => by simp [xi, h.symm], xi, if_pos rfl, ax, G_f p,
    ← (dec_int (p.trans q) q x).2, ip_eq, G_f z, G_f (add_pos (E.1 _ t).2.2.1 (p.trans q))]
  --> ⊢ ∫ (x_1 : Space), (fun z => gs (decP (2 * bandA (aB g)) (aP g)) z * gs (rad (2 * bandA (aB g)) x) z) x_1 = ∫ (x_1 : Space), gs (aX g) x_1 * gs (wP (eW (aB g)) + rad (2 * bandA (aB g)) x) x_1
  simp only [← gs_add]; congr 1; ext y; congr 1; ext d; simp only [Pi.add_apply, aX, wP, decP]; /-> y : Space;  d : ℕ  ⊢ dec (2 * bandA (aB g)) (aP g 0) (aP g 1) (aP g 2) (aP g 3) (aP g 4) d + rad (2 * bandA (aB g)) x d = (dec (2 * bandA (aB g)) (aP g 0) (aP g 1) (aP g 2) (aP g 3) (aP g 4) d - if d = 0 then eW (aB g) else 0) + ((if d = 0 then eW (aB g) else 0) + rad (2 * bandA (aB g)) x d) -/ ring
omit T R in
theorem N_eq {g h} (hg : g < nG) (hh : h < nG) : aN0 (max g h) (min g h) = NB (xi g) (xi h) := by
  refine symtab (g := fun g h => NB (xi g) (xi h)) (fun _ _ => NB_comm ..) (fun g hg h hh le => ?_) hg hh
  --> hg✝ : g✝ < nG;  hh✝ : h✝ < nG;  le : h ≤ g  ⊢ aN0 g h = (NB (xi g)) (xi h)
  obtain ⟨t, _, _, z⟩ := F.2.1 g hg
  --> t : aB g < 4;  left✝¹ : 0 < aP g 0;  left✝ : aP g 0 < 2 * bandA (aB g);  z : 0 < aX g 0
  rw [NB_eq, sum_eq_single_of_mem (aB g) (mem_range.2 t) fun u _ h => by simp [xi, h.symm]]
  --> ⊢ aN0 g h = 1 / k0 (aB g) * (ip (xi g (aB g))) ((mul (eQ (aB g))) (xi h (aB g)))
  simp only [aN0, le, true_and, xi, if_true]; split_ifs; swap; /-> hh✝ : h✝¹ < nG;  h✝ : ¬aB h = aB g  ⊢ 0 = 1 / k0 (aB g) * (ip (G (aX g))) ((mul (eQ (aB g))) 0) -/ simp
  --> hh✝ : h✝¹ < nG;  h✝ : aB h = aB g
  --> ⊢ aN1 (aB g) (aX g 0 + aX h 0 + 2 * eW (aB g)) (aX g 1 + aX h 1) (aX g 2 + aX h 2) (aX g 3 + aX h 3) (aX g 4 + aX h 4) = 1 / k0 (aB g) * (ip (G (aX g))) ((mul (eQ (aB g))) (G (aX h)))
  rw [aN1, eQ, map_sum, LinearMap.sum_apply, map_sum]; congr 1; refine sc fun j hj => ?_
  --> j : ℕ;  hj : j < eN (aB g)
  --> ⊢ gi (aX g 0 + aX h 0 + 2 * eW (aB g) + eP (aB g) j 0) (aX g 1 + aX h 1 + eP (aB g) j 1) (aX g 2 + aX h 2 + eP (aB g) j 2) (aX g 3 + aX h 3 + eP (aB g) j 3) (aX g 4 + aX h 4 + eP (aB g) j 4) = (ip (G (aX g))) ((mul (G (eP (aB g) j + wP (2 * eW (aB g))))) (G (aX h)))
  rw [ip_comm, ip_G3 (P := eP _ j + wP _) ((E.1 _ t).2.2.2.1 j hj) (F.2.1 h hh).2.2.2 z, giP]
  --> ⊢ … = gi ((eP (aB g) j + wP (2 * eW (aB g)) + aX h + aX g) 0) ((eP (aB g) j + wP (2 * eW (aB g)) + aX h + aX g) 1) ((eP (aB g) j + wP (2 * eW (aB g)) + aX h + aX g) 2) ((eP (aB g) j + wP (2 * eW (aB g)) + aX h + aX g) 3) ((eP (aB g) j + wP (2 * eW (aB g)) + aX h + aX g) 4)
  congr 1 <;> simp [wP] <;> ring
omit T R in
theorem W_eq {i j} (hi : i < nMo) (hj : j < nMo) : kW i j = NB (src (i / km) (i % km)) (src (j / km) (j % km)) :=
  toL fun g hg => toR fun h hh => N_eq E F (idx F (dlt hi) hg) (idx F (dlt hj) hh)
omit T in
theorem modes_src (c) : Src (lc nMo c fun i => src (i / km) (i % km)) (lc nMo c P) :=
  .lc _ fun _ hi => .lc _ fun _ hg => xi_src R E F (idx F (dlt hi) hg)
theorem fluct (S : St) : S.mean (fun x => ∑ i, (lc nT harV term).f (x i)) - 1 / 2 * S.mean (fun x => ∑ i, (lc nT selfV term).f (x i)) +
    ∑ i ∈ range nMo, (S.γ (mul (P i) (V 0 i)) (V 1 i) - S.γ (mul (P i) (V 1 i)) (V 0 i)) -
    1 / 2 * ∑ i ∈ range nMo, ∑ j ∈ range nMo, kY i j * (ip (V 0 i) (V 0 j) * S.γ (V 1 i) (V 1 j) - ip (V 1 i) (V 1 j) * S.γ (V 0 i) (V 0 j)) -
    ∑ i ∈ range nMo, mb (S.γ · ·) (kTh i) (V 1 i) (V 0 i) ≤ S.mean long + kConst := by
  have H : Src (lc nH hC xi) (lc nT harV term) := by
    convert Src.lc hC fun g hg => xi_src R E F (lt_of_lt_of_le hg F.1.2.2.1) using 1
    --> ⊢ lc nT harV term = lc nH hC fun g => ax g
    exact (lc_scatter _ _ F.1.2.2.2.1).trans (lc_congr (fun _ _ => rfl) fun g hg => by rw [ax, show aP g = _ from funext fun d => if_pos hg]; /-> g : ℕ;  hg : g < nH  ⊢ term (hI g) = G (TP (hI g)) -/ rfl)
  have HH : ∑ g ∈ range nH, hC g * ∑ h ∈ range nH, hC h * aN0 (max g h) (min g h) = NB (lc nH hC xi) (lc nH hC xi) :=
    toL fun g hg => toR fun h hh => N_eq E F (hg.trans_le F.1.2.2.1) (hh.trans_le F.1.2.2.1)
  rw [kConst, HH, sc (f := fun i => 2 * kTh i * _) fun i hi => by rw [Gm_eq T F hi hi, Gm_eq T F hi hi, Gm_eq T F hi hi]]
  --> ⊢ … ≤ S.mean long + (23 * self0 + (NB (lc nH hC xi)) (lc nH hC xi) / 2 + ∑ i ∈ range nMo, 2 * kTh i * ((ip (V 0 i)) (V 0 i) * (ip (V 1 i)) (V 1 i) - (ip (V 1 i)) (V 0 i) ^ 2))
  generalize lc nH hC xi = a at *; generalize lc nT harV term = h at *
  --> a : Source;  HH : ∑ g ∈ range nH, hC g * ∑ h ∈ range nH, hC h * aN0 (max g h) (min g h) = (NB a) a
  --> h : Orb;  H : Src a h
  --> ⊢ ((S.mean fun x => ∑ i, h.f (x i)) - …) + … - … - … ≤ S.mean long + (23 * self0 + (NB a) a / 2 + …)
  obtain ⟨b, hb⟩ : ∃ b : ℕ → Source, ∀ i, src (i / km) (i % km) = b i := ⟨_, fun _ => rfl⟩
  have rp := rpa S (n := nMo) (Y := kY) (W := fun i j => NB (b i) (b j)) (V 0) (V 1) (fun _ _ => NB_comm ..)
    (psd_congr F.2.2.2.1 fun i _ j _ => by split_ifs <;> first | rfl | rw [W_eq E F (by omega) (by omega), hb, hb]) F.1.2.2.2.2
  --> rp : ∑ i ∈ range nMo, ∑ j ∈ range nMo, (NB (b i)) (b j) * ⟪S.K (V 0 i) (V 1 i), S.K (V 0 j) (V 1 j)⟫ ≤ ∑ i ∈ range nMo, ∑ j ∈ range nMo, kY i j * ((ip (V 0 i)) (V 0 j) * (S.γ (V 1 i)) (V 1 j) - (ip (V 1 i)) (V 1 j) * (S.γ (V 0 i)) (V 0 j)) + 2 * ∑ i ∈ range nMo, (mb (fun x1 x2 => (S.γ x1) x2) (kTh i) (V 1 i) (V 0 i) + 2 * kTh i * ((ip (V 0 i)) (V 0 i) * (ip (V 1 i)) (V 1 i) - (ip (V 1 i)) (V 0 i) ^ 2))
  have l := long_slow R (N := 46)
  --> l : Slow long
  have o (x) := onsager T R E x (S.ψ x) ((H.smul (S.ψ x)).add (modes_src R E F fun i => S.k (V 0 i) (V 1 i) x))
  --> o : ∀ (x : Config 46), 0 ≤ S.ψ x ^ 2 * (2 * long x + ∑ i, (self0 + (lc nT selfV term).f (x i))) - 2 * S.ψ x * ∑ i, (S.ψ x • h + lc nMo (fun i => S.k (V 0 i) (V 1 i) x) P).f (x i) + (NB (S.ψ x • a + lc nMo (fun i => S.k (V 0 i) (V 1 i) x) fun i => src (i / km) (i % km))) (S.ψ x • a + lc nMo (fun i => S.k (V 0 i) (V 1 i) x) fun i => src (i / km) (i % km))
  generalize lc nT selfV term = w at *
  --> w : Orb;  o : ∀ (x : Config 46), 0 ≤ S.ψ x ^ 2 * (2 * long x + ∑ i, (self0 + w.f (x i))) - … + …
  --> ⊢ ((S.mean fun x => ∑ i, h.f (x i)) - 1 / 2 * S.mean fun x => ∑ i, w.f (x i)) + … - … - … ≤ …
  have I : 0 ≤ ∫ x, (2 * (long x * S.ψ x ^ 2) + (46 * self0 + NB a a) * S.ψ x ^ 2 + (∑ i, w.f (x i)) * S.ψ x ^ 2 - 2 * ((∑ i, h.f (x i)) * S.ψ x ^ 2) -
      2 * ∑ i ∈ range nMo, S.k (V 0 i) (V 1 i) x * ((∑ n, (P i).f (x n)) * S.ψ x) + ∑ i ∈ range nMo, 2 * NB a (b i) * (S.k (V 0 i) (V 1 i) x * S.ψ x) +
      ∑ i ∈ range nMo, ∑ j ∈ range nMo, NB (b i) (b j) * (S.k (V 0 i) (V 1 i) x * S.k (V 0 j) (V 1 j) x)) := by
    refine integral_nonneg fun x => (o x).trans_eq ?_
    --> x : Config 46
    --> ⊢ S.ψ x ^ 2 * (2 * long x + ∑ i, (self0 + w.f (x i))) - 2 * S.ψ x * ∑ i, (S.ψ x • h + lc nMo (fun i => S.k (V 0 i) (V 1 i) x) P).f (x i) + (NB (S.ψ x • a + lc nMo (fun i => S.k (V 0 i) (V 1 i) x) fun i => src (i / km) (i % km))) (S.ψ x • a + lc nMo (fun i => S.k (V 0 i) (V 1 i) x) fun i => src (i / km) (i % km)) = …
    obtain ⟨k, hk⟩ : ∃ k : ℕ → ℝ, ∀ i, S.k (V 0 i) (V 1 i) x = k i := ⟨_, fun _ => rfl⟩
    have e1 : ∑ i ∈ range nMo, k i * ((∑ n, (P i).f (x n)) * S.ψ x) = (∑ n, (lc nMo k P).f (x n)) * S.ψ x := by
      simp only [lc, Orb.sum_f, Orb.smul_f, sum_mul, mul_sum, mul_assoc]; /-> ⊢ ∑ x_1 ∈ range nMo, ∑ i, k x_1 * ((P x_1).f (x i) * S.ψ x) = ∑ x_1, ∑ x_2 ∈ range nMo, k x_2 * ((P x_2).f (x x_1) * S.ψ x) -/ exact sum_comm
    have e2 : ∑ i ∈ range nMo, 2 * NB a (b i) * (k i * S.ψ x) = 2 * S.ψ x * NB a (lc nMo k b) := by
      rw [lcR, mul_sum]; /-> ⊢ ∑ i ∈ range nMo, 2 * (NB a) (b i) * (k i * S.ψ x) = ∑ i ∈ range nMo, 2 * S.ψ x * (k i * (NB a) (b i)) -/ exact sc fun _ _ => by ring
    have e3 : ∑ i ∈ range nMo, ∑ j ∈ range nMo, NB (b i) (b j) * (k i * k j) = NB (lc nMo k b) (lc nMo k b) := by
      rw [← quad_lc]; /-> ⊢ ∑ i ∈ range nMo, ∑ j ∈ range nMo, (NB (b i)) (b j) * (k i * k j) = quad nMo (fun i j => (NB (b i)) (b j)) k -/ exact sc fun _ _ => sc fun _ _ => by ring
    simp only [hk, hb, e1, e2, e3, map_add, map_smul, LinearMap.add_apply, LinearMap.smul_apply, Orb.add_f, Orb.smul_f, sum_add_distrib,
      ← mul_sum univ, smul_eq_mul, NB_comm (lc ..) a, sum_const, card_univ, Fintype.card_fin, nsmul_eq_mul]
    push_cast; ring
  simp (disch := fun_prop) only [integral_add, integral_sub, integral_finsetSum, integral_const_mul, S.norm, k_G, k_ψ, (reps_k S _ _).k,
    mul_zero, sum_const_zero] at I
  --> I : 0 ≤ (((2 * ∫ (a : Config 46), long a * S.ψ a ^ 2) + (46 * self0 + (NB a) a) * 1 + ∫ (a : Config 46), (∑ i, w.f (a i)) * S.ψ a ^ 2) - 2 * ∫ (a : Config 46), (∑ i, h.f (a i)) * S.ψ a ^ 2) - 2 * ∑ x ∈ range nMo, ((S.γ ((mul (P x)) (V 0 x))) (V 1 x) - (S.γ ((mul (P x)) (V 1 x))) (V 0 x)) + 0 + ∑ x ∈ range nMo, ∑ x_1 ∈ range nMo, (NB (b x)) (b x_1) * ⟪S.K (V 0 x) (V 1 x), S.K (V 0 x_1) (V 1 x_1)⟫
  rw [sum_add_distrib] at rp; simp only [St.mean]; /-> rp : … ≤ … + 2 * (∑ x ∈ range nMo, mb (fun x1 x2 => (S.γ x1) x2) (kTh x) (V 1 x) (V 0 x) + ∑ x ∈ range nMo, 2 * kTh x * ((ip (V 0 x)) (V 0 x) * (ip (V 1 x)) (V 1 x) - (ip (V 1 x)) (V 0 x) ^ 2))  ⊢ ((∫ (x : Config 46), (∑ i, h.f (x i)) * S.ψ x ^ 2) - 1 / 2 * ∫ (x : Config 46), (∑ i, w.f (x i)) * S.ψ x ^ 2) + … - … - … ≤ (∫ (x : Config 46), long x * S.ψ x ^ 2) + … -/ linarith
theorem crude (b : ℕ → ℝ) (e : Orb) : 2 * omega * ∑ i ∈ range nMo, b i * ip (mul (P i) (V 1 i)) e ≤
    omega ^ 2 * (self0 * ip e e + ip e (mul (lc nT selfV term) e)) + ∑ i ∈ range nMo, ∑ j ∈ range nMo, kW i j * b i * b j * ip (V 1 i) (V 1 j) := by
  have o (x : Space) := onsager T R E (fun _ : Fin 1 => x) (omega * e.f x) (modes_src R E F fun i => b i * (V 1 i).f x)
  --> o : ∀ (x : Space), 0 ≤ (omega * e.f x) ^ 2 * ((2 * long fun x_1 => x) + ∑ i, (self0 + (lc nT selfV term).f x)) - 2 * (omega * e.f x) * ∑ i, (lc nMo (fun i => b i * (V 1 i).f x) P).f x + (NB (lc nMo (fun i => b i * (V 1 i).f x) fun i => src (i / km) (i % km))) (lc nMo (fun i => b i * (V 1 i).f x) fun i => src (i / km) (i % km))
  generalize lc nT selfV term = w at *
  --> w : Orb
  --> o : ∀ (x : Space), 0 ≤ (omega * e.f x) ^ 2 * ((2 * long fun x_1 => x) + ∑ i, (self0 + w.f x)) - … + …
  --> ⊢ … ≤ omega ^ 2 * (self0 * (ip e) e + (ip e) ((mul w) e)) + …
  have I (u v : Orb) : HasI (fun x => u.f x * v.f x) (ip u v) := ⟨by fun_prop, rfl⟩
  have := (((((I e e).mul self0).add (I e (mul w e))).mul (omega ^ 2)).add (.fsum (range nMo) fun i => .fsum (range nMo) fun j =>
    (I (V 1 i) (V 1 j)).mul (kW i j * b i * b j))).add ((HasI.fsum (range nMo) fun i => (I (mul (P i) (V 1 i)) e).mul (b i)).mul (-(2 * omega))) |>.2
  have := le_of_le_of_eq (integral_nonneg fun x => (o x).trans_eq (by
    --> x : Space  ⊢ (long)
    rw [← quad_lc, ← quad_congr fun i hi j hj => W_eq E F hi hj, sub_add_eq_add_sub, neg_mul, ← sub_eq_add_neg]
    congr 1; congr 1
    --> ⊢ (omega * e.f x) ^ 2 * ((2 * long fun x_1 => x) + ∑ i, (self0 + w.f x)) = omega ^ 2 * (self0 * (e.f x * e.f x) + e.f x * ((mul w) e).f x)
    · simp [long]; /-> ⊢ (omega * e.f x) ^ 2 * (self0 + w.f x) = omega ^ 2 * (self0 * (e.f x * e.f x) + e.f x * (w.f x * e.f x)) -/ ring
    --> ⊢ (quad nMo (fun i j => kW i j) fun i => b i * (V 1 i).f x) = ∑ i ∈ range nMo, ∑ i_1 ∈ range nMo, kW i i_1 * b i * b i_1 * ((V 1 i).f x * (V 1 i_1).f x)
    · exact sc fun _ _ => sc fun _ _ => by ring
    --> ⊢ 2 * (omega * e.f x) * ∑ i, (lc nMo (fun i => b i * (V 1 i).f x) P).f x = 2 * omega * ∑ i ∈ range nMo, b i * (((mul (P i)) (V 1 i)).f x * e.f x)
    · simp only [Fin.sum_univ_one, lc, Orb.sum_f, Orb.smul_f, mul_f, mul_sum]; exact sc fun _ _ => by ring)) this
  --> this : 0 ≤ omega ^ 2 * (self0 * (ip e) e + (ip e) ((mul w) e)) + ∑ i ∈ range nMo, ∑ i_1 ∈ range nMo, kW i i_1 * b i * b i_1 * (ip (V 1 i)) (V 1 i_1) + -(2 * omega) * ∑ i ∈ range nMo, b i * (ip ((mul (P i)) (V 1 i))) e
  linarith

theorem bound (S : St) : ∃ q, Ab S (S.mean long + kConst + kLoss) q ∧ ∀ c e u, u = lc nB c φ + e →
    ip u (mul (lc nT harV term) u) - 1 / 2 * ip u (mul (lc nT selfV term) u) + bil nB nB kA (ov u) (ov u) + bil nB nB kAvb c (ov u) +
      bil nB nB kAyb (ov e) (ov u) - omega / 2 * (self0 * ip e e + ip e (mul (lc nT selfV term) e)) - ∑ s ∈ range nK, kE s * fE (kFr s) e ≤ q u := by
  choose! q hq using fun s hs => cluster T F (s := s) hs S
  --> q : ℕ → Orb → ℝ
  --> hq : ∀ s < nK, Ab S (∑ i ∈ range (kNo s), (S.γ (r s i)) (ph s i) + kRes s / (2 * kE s)) (q s) ∧ ∀ (v e : Orb), ∑ i ∈ range (kNo s), ((ip (r s i)) v + ∑ p ∈ range nB, ov e p * kCf s i p) * (ip (ph s i)) (v + e) - kE s * fE (kFr s) e ≤ q s (v + e)
  have γ := Ex.γ S
  --> γ : ∀ (f g : Orb), Ex S ((S.γ f) g) fun u => (ip f) u * (ip g) u
  have X := ((((Ex.loc S (lc nT harV term)).sub ((Ex.loc S (lc nT selfV term)).mul (1 / 2))).sub (.sum nMo fun i => γ (mul (P i) (V 1 i)) (V 0 i))).sub
    ((Ex.sum nMo fun i => .sum nMo fun j => (((γ (V 1 i) (V 1 j)).mul (ip (V 0 i) (V 0 j))).sub ((γ (V 0 i) (V 0 j)).mul (ip (V 1 i) (V 1 j)))).mul (kY i j)).mul (1 / 2))).sub
    (.sum nMo fun i => show Ex S (mb (S.γ · ·) (kTh i) (V 1 i) (V 0 i)) _ from (((γ ..).mul _).sub ((γ ..).mul _)).add ((γ ..).mul _))
  refine ⟨_, (X.ab.add (.sum fun s hs => (hq s hs).1)).mono ?_ fun _ => le_rfl, fun c e u hu => ?_⟩
  · have := fluct T R E F S
    rw [sum_sub_distrib, regroup F] at this
    rw [sum_add_distrib, kLoss]; linarith
  --> c : ℕ → ℝ;  e u : Orb;  hu : u = lc nB c φ + e  ⊢ (long)
  have h1 := sle fun s hs => (hq s hs).2 (lc nB c φ) e
  --> h1 : ∑ i ∈ range nK, (∑ i_1 ∈ range (kNo i), ((ip (r i i_1)) (lc nB c φ) + ∑ p ∈ range nB, ov e p * kCf i i_1 p) * (ip (ph i i_1)) (lc nB c φ + e) - kE i * fE (kFr i) e) ≤ ∑ i ∈ range nK, q i (lc nB c φ + e)
  --> ⊢ (long)
  have ω := F.1.1
  --> ω : 0 < omega  ⊢ (long)
  have h2 := mul_le_mul_of_nonneg_left (crude T R E F (fun i => ip (V 0 i) u) e) (show 0 ≤ 1 / (2 * omega) by positivity)
  --> h2 : 1 / (2 * omega) * (2 * omega * ∑ i ∈ range nMo, (ip (V 0 i)) u * (ip ((mul (P i)) (V 1 i))) e) ≤ 1 / (2 * omega) * (omega ^ 2 * (self0 * (ip e) e + (ip e) ((mul (lc nT selfV term)) e)) + ∑ i ∈ range nMo, ∑ j ∈ range nMo, kW i j * (ip (V 0 i)) u * (ip (V 0 j)) u * (ip (V 1 i)) (V 1 j))
  --> ⊢ (long)
  rw [← mul_assoc, one_div_mul_cancel (by positivity), mul_add, ← mul_assoc, show 1 / (2 * omega) * omega ^ 2 = omega / 2 by field_simp] at h2
  --> h2 : 1 * … ≤ omega / 2 * … + 1 / (2 * omega) * …  ⊢ (long)
  have h3 : bil nB nB kAyb (ov e) (ov u) = ∑ s ∈ range nK, ∑ i ∈ range (kNo s), (∑ p ∈ range nB, ov e p * kCf s i p) * ip (ph s i) u := by
    unfold kAyb; /-> ⊢ bil nB nB (fun p q => ∑ s ∈ range nK, ∑ i ∈ range (kNo s), kCf s i p * kP s i q) (ov e) (ov u) = … -/ simp only [bil_sum, bil_outer, ov_sum u, ph]
  have h4 : ∑ i ∈ range nMo, ip (mul (P i) (V 1 i)) u * ip (V 0 i) u = ∑ i ∈ range nMo, ip (mul (P i) (V 1 i)) (lc nB c φ) * ip (V 0 i) u +
      ∑ i ∈ range nMo, ip (V 0 i) u * ip (mul (P i) (V 1 i)) e := by
    rw [← sum_add_distrib]; /-> ⊢ … = ∑ x ∈ range nMo, ((ip ((mul (P x)) (V 1 x))) (lc nB c φ) * (ip (V 0 x)) u + (ip (V 0 x)) u * (ip ((mul (P x)) (V 1 x))) e) -/ exact sc fun _ _ => by simp only [hu, map_add]; /-> x✝¹ : ℕ;  x✝ : x✝¹ < nMo  ⊢ ((ip ((mul (P x✝¹)) (V 1 x✝¹))) (lc nB c φ) + (ip ((mul (P x✝¹)) (V 1 x✝¹))) e) * ((ip (V 0 x✝¹)) (lc nB c φ) + (ip (V 0 x✝¹)) e) = (ip ((mul (P x✝¹)) (V 1 x✝¹))) (lc nB c φ) * ((ip (V 0 x✝¹)) (lc nB c φ) + (ip (V 0 x✝¹)) e) + ((ip (V 0 x✝¹)) (lc nB c φ) + (ip (V 0 x✝¹)) e) * (ip ((mul (P x✝¹)) (V 1 x✝¹))) e -/ ring
  have h5 : bil nB nB kA (ov u) (ov u) + 1 / (2 * omega) * ∑ i ∈ range nMo, ∑ j ∈ range nMo, kW i j * ip (V 0 i) u * ip (V 0 j) u * ip (V 1 i) (V 1 j) +
      1 / 2 * ∑ i ∈ range nMo, ∑ j ∈ range nMo, kY i j * (ip (V 0 i) (V 0 j) * (ip (V 1 i) u * ip (V 1 j) u) - ip (V 1 i) (V 1 j) * (ip (V 0 i) u * ip (V 0 j) u)) +
      ∑ i ∈ range nMo, mb (fun f g => ip f u * ip g u) (kTh i) (V 1 i) (V 0 i) = 0 := by
    rw [A_eq F, sum2, mul_sum, mul_sum]; simp only [← sum_add_distrib]
    refine sum_eq_zero fun i hi => ?_
    --> i : ℕ;  hi : i ∈ range nMo
    --> ⊢ (ip (V 0 i)) u * (∑ j ∈ range nMo, kM 0 i j * (ip (V 0 j)) u - dl 0 1 * kOv i * (ip (V 0 i)) u) + (ip (V 1 i)) u * (∑ j ∈ range nMo, kM 1 i j * (ip (V 1 j)) u - dl 1 1 * kOv i * (ip (V 0 i)) u) + 1 / (2 * omega) * … + 1 / 2 * … + … = 0
    rw [mem_range] at hi
    --> hi : i < nMo
    have := sum_dl hi fun j => (1 - kTh i) * ip (V 1 i) (V 1 j) * (ip (V 0 i) u * ip (V 0 j) u) - kTh i * ip (V 0 i) (V 0 j) * (ip (V 1 i) u * ip (V 1 j) u)
    --> this : ∑ j ∈ range nMo, dl i j * ((1 - kTh i) * (ip (V 1 i)) (V 1 j) * ((ip (V 0 i)) u * (ip (V 0 j)) u) - kTh i * (ip (V 0 i)) (V 0 j) * ((ip (V 1 i)) u * (ip (V 1 j)) u)) = (1 - kTh i) * (ip (V 1 i)) (V 1 i) * ((ip (V 0 i)) u * (ip (V 0 i)) u) - kTh i * (ip (V 0 i)) (V 0 i) * ((ip (V 1 i)) u * (ip (V 1 i)) u)
    have r {a b c d e x y z : ℝ} (h : a + b + c + d + e = 0) (k : x + y = z) : a - x + (b - y) + c + d + (e + z) = 0 := by linarith
    rw [mb, ← this, mul_sub, mul_sub]; refine r ?_ (by simp [kOv, Gm_eq T F hi hi, dl_eq]; /-> ⊢ (ip (V 1 i)) u * (2 * kTh i * (ip (V 1 i)) (V 0 i) * (ip (V 0 i)) u) = 2 * kTh i * (ip (V 1 i)) (V 0 i) * ((ip (V 1 i)) u * (ip (V 0 i)) u) -/ ring)
    --> ⊢ (ip (V 0 i)) u * … + (ip (V 1 i)) u * … + … + … + ∑ j ∈ range nMo, dl i j * ((1 - kTh i) * (ip (V 1 i)) (V 1 j) * ((ip (V 0 i)) u * (ip (V 0 j)) u) - kTh i * (ip (V 0 i)) (V 0 j) * ((ip (V 1 i)) u * (ip (V 1 j)) u)) = 0
    simp only [mul_sum, ← sum_add_distrib]; refine sum_eq_zero fun j hj => ?_
    --> j : ℕ;  hj : j ∈ range nMo
    --> ⊢ (ip (V 0 i)) u * (kM 0 i j * (ip (V 0 j)) u) + (ip (V 1 i)) u * (kM 1 i j * (ip (V 1 j)) u) + 1 / (2 * omega) * (… * (ip (V 1 i)) (V 1 j)) + 1 / 2 * (kY i j * …) + … = 0
    simp only [kM, Gm_eq T F hi (mem_range.1 hj), if_true, one_ne_zero, if_false]; /-> ⊢ (ip (V 0 i)) u * (((kY i j - kW i j / omega) / 2 - dl i j * (1 - kTh i)) * (ip (V 1 i)) (V 1 j) * (ip (V 0 j)) u) + (ip (V 1 i)) u * ((dl i j * kTh i - kY i j / 2) * (ip (V 0 i)) (V 0 j) * (ip (V 1 j)) u) + … + … + … = 0 -/ ring
  simp only [← hu, add_mul (ip _ _), sum_add_distrib, sum_sub_distrib] at h1
  --> h1 : ∑ x ∈ range nK, ∑ x_1 ∈ range (kNo x), (ip (r x x_1)) (lc nB c φ) * (ip (ph x x_1)) u + ∑ x ∈ range nK, ∑ x_1 ∈ range (kNo x), (∑ p ∈ range nB, ov e p * kCf x x_1 p) * (ip (ph x x_1)) u - ∑ x ∈ range nK, kE x * fE (kFr x) e ≤ ∑ x ∈ range nK, q x u
  --> ⊢ (long)
  unfold mb at h5; rw [Avb_eq T F]; dsimp only at h5 ⊢; /-> h5 : … + ∑ i ∈ range nMo, ((1 - kTh i) * (ip (V 1 i)) (V 1 i) * ((ip (V 0 i)) u * (ip (V 0 i)) u) - kTh i * (ip (V 0 i)) (V 0 i) * ((ip (V 1 i)) u * (ip (V 1 i)) u) + 2 * kTh i * (ip (V 1 i)) (V 0 i) * ((ip (V 1 i)) u * (ip (V 0 i)) u)) = 0  ⊢ (long) -/ linarith
end Kay
end PA
end
end

-- Module Pot
def Pot.Facts : Prop :=
  ((Numerics.«nU» ≤ Numerics.«nT») ∧ ((Numerics.«nBl» ≤ Numerics.«nFr») ∧ (((Numerics.«bS» (0 : ℕ)) = (0 : ℕ)) ∧ (∀ «k» : ℕ, «k» < Numerics.«nT» → ((«k» < Numerics.«nU») ∨ ((Numerics.«potV» «k») = (0 : ℝ))))))) ∧
  (∀ «b» : ℕ, «b» < Numerics.«nBl» → (((Numerics.«bS» («b» + … (the rest restates the numerics in Lean)
section
/-! The local potential, outside the basis. -/
noncomputable section
set_option maxHeartbeats 200000
namespace PA
open QM Finset Real Numerics
theorem ov_lc (T : Tab.Facts) (c) {p} (hp : p < nB) : ∑ q ∈ range nB, c q * Sm p q = ov (lc nB c φ) p := toR fun _ hq => Sm_eq T hp hq
theorem ip_G3' {P Q R : Par} (h : 0 < P 0) (k : 0 < Q 0) (l : 0 < R 0) : giP (P + (Q + R)) = ip (G Q) (mul (G P) (G R)) := by
  rw [← ip_mul, ip_G3 h k l, add_assoc]
theorem loc_lc (u n c g) : ip u (mul (lc n c g) u) = ∑ k ∈ range n, c k * ip u (mul (g k) u) := lcL (mul.compr₂ (ip u)) ..
/-- `x` lies in a cell next to node `i`. -/
def Adj (p d i : ℕ) (x : ℝ) : Prop := (i = 0 ∨ mx p d (i - 1) ≤ x) ∧ (i = mn p d ∨ x ≤ mx p d (i + 1))
theorem line_adj (p d : ℕ) (mono : ∀ i < mn p d, mx p d i ≤ mx p d (i + 1)) (x : ℝ) : ∃ (n : Fin 2 → ℕ) (w : Fin 2 → ℝ), (∀ e, Adj p d (n e) x) ∧ (∀ e, n e < mn p d + 1 ∧ 0 ≤ w e) ∧ ∑ e, w e = 1 ∧
    ∀ a b, ∑ e, w e * lon p d a b (n e) ≤ g1 a b x ∧ (0 < a → g1 a b x ≤ ∑ e, w e * hin p d a b (n e)) := by
  have lo {i} (hi : i ≤ mn p d) (h : mx p d i ≤ x) : i = 0 ∨ mx p d (i - 1) ≤ x := by
    cases i; /-> hi : 0 ≤ mn p d;  h : mx p d 0 ≤ x  ⊢ 0 = 0 ∨ mx p d (0 - 1) ≤ x -/ exacts [.inl rfl, .inr ((mono _ hi).trans h)]
  have up {i} (hi : i ≤ mn p d) (h : x ≤ mx p d i) : i = mn p d ∨ x ≤ mx p d (i + 1) := hi.eq_or_lt.imp id fun k => h.trans (mono _ k)
  have tri (n : ℕ) : x ≤ mx p d 0 ∨ mx p d n < x ∨ ∃ i < n, mx p d i < x ∧ x ≤ mx p d (i + 1) := by
    induction n with
    --> ⊢ x ≤ mx p d 0 ∨ mx p d 0 < x ∨ ∃ i < 0, mx p d i < x ∧ x ≤ mx p d (i + 1)
    | zero => simpa using le_or_gt _ _
    | succ n ih =>
      --> ih : x ≤ mx p d 0 ∨ mx p d n < x ∨ ∃ i < n, mx p d i < x ∧ x ≤ mx p d (i + 1)
      --> ⊢ x ≤ mx p d 0 ∨ mx p d (n + 1) < x ∨ ∃ i < n + 1, mx p d i < x ∧ x ≤ mx p d (i + 1)
      rcases ih with h | h | ⟨i, hi, h⟩
      --> h : x ≤ mx p d 0
      · exact .inl h
      --> h : mx p d n < x
      · exact .inr ((lt_or_ge _ _).imp id fun k => ⟨n, by omega, h, k⟩)
      --> i : ℕ;  hi : i < n;  h : mx p d i < x ∧ x ≤ mx p d (i + 1)
      · exact .inr (.inr ⟨i, by omega, h⟩)
  rcases tri (mn p d) with h | h | ⟨i, hi, h, k⟩
  --> h : x ≤ mx p d 0
  · refine ⟨fun _ => 0, ![1, 0], fun _ => ⟨.inl rfl, up (Nat.zero_le _) h⟩, by simp [Fin.forall_fin_two], by simp, fun a b => ?_⟩
    --> a b : ℝ
    --> ⊢ ∑ e, ![1, 0] e * lon p d a b ((fun x => 0) e) ≤ g1 a b x ∧ (0 < a → g1 a b x ≤ ∑ e, ![1, 0] e * hin p d a b ((fun x => 0) e))
    simp only [Fin.sum_univ_two, Matrix.cons_val_zero, Matrix.cons_val_one, one_mul, zero_mul, add_zero, lon, hin, if_true]
    --> ⊢ g1 a b (mx p d 0) * min (if a ≤ 0 ∧ b ≤ a * mx p d 0 then 1 else 0) (if 0 = mn p d then if a ≤ 0 ∧ a * mx p d 0 ≤ b then 1 else 0 else lof a b (mx p d 0) (mx p d (0 + 1))) ≤ g1 a b x ∧ (0 < a → g1 a b x ≤ max (g1 a b (min (mx p d 0) (b / a))) (if 0 = mn p d then g1 a b (max (mx p d 0) (b / a)) else hif a b (mx p d 0) (mx p d (0 + 1)) (mx p d 0)))
    refine ⟨(mul_le_mul_of_nonneg_left (min_le_left _ _) (g1_pos ..).le).trans ?_, fun ha => le_max_of_le_left (g1_le ha (by grind))⟩
    --> ⊢ (g1 a b (mx p d 0) * if a ≤ 0 ∧ b ≤ a * mx p d 0 then 1 else 0) ≤ g1 a b x
    split_ifs with c
    --> c : a ≤ 0 ∧ b ≤ a * mx p d 0  ⊢ g1 a b (mx p d 0) * 1 ≤ g1 a b x
    · rw [mul_one, g1, g1, exp_le_exp]
      --> ⊢ -a * mx p d 0 ^ 2 + 2 * b * mx p d 0 ≤ -a * x ^ 2 + 2 * b * x
      linarith [mul_nonneg (sub_nonneg.2 c.2) (sub_nonneg.2 h), mul_nonneg (sub_nonneg.2 c.1) (sq_nonneg (x - mx p d 0))]
    --> c : ¬(a ≤ 0 ∧ b ≤ a * mx p d 0)  ⊢ g1 a b (mx p d 0) * 0 ≤ g1 a b x
    · simp [(g1_pos _ _ _).le]
  --> h : mx p d (mn p d) < x
  · refine ⟨fun _ => mn p d, ![1, 0], fun _ => ⟨lo le_rfl h.le, .inl rfl⟩, by simp [Fin.forall_fin_two], by simp, fun a b => ?_⟩
    --> a b : ℝ
    --> ⊢ ∑ e, ![1, 0] e * lon p d a b ((fun x => mn p d) e) ≤ g1 a b x ∧ (0 < a → g1 a b x ≤ ∑ e, ![1, 0] e * hin p d a b ((fun x => mn p d) e))
    simp only [Fin.sum_univ_two, Matrix.cons_val_zero, Matrix.cons_val_one, one_mul, zero_mul, add_zero, lon, hin, if_true]
    --> ⊢ g1 a b (mx p d (mn p d)) * min (if mn p d = 0 then if a ≤ 0 ∧ b ≤ a * mx p d (mn p d) then 1 else 0 else lof a b (mx p d (mn p d - 1)) (mx p d (mn p d))) (if a ≤ 0 ∧ a * mx p d (mn p d) ≤ b then 1 else 0) ≤ g1 a b x ∧ (0 < a → g1 a b x ≤ max (if mn p d = 0 then g1 a b (min (mx p d (mn p d)) (b / a)) else hif a b (mx p d (mn p d - 1)) (mx p d (mn p d)) (mx p d (mn p d))) (g1 a b (max (mx p d (mn p d)) (b / a))))
    refine ⟨(mul_le_mul_of_nonneg_left (min_le_right _ _) (g1_pos ..).le).trans ?_, fun ha => le_max_of_le_right (g1_le ha (by grind))⟩
    --> ⊢ (g1 a b (mx p d (mn p d)) * if a ≤ 0 ∧ a * mx p d (mn p d) ≤ b then 1 else 0) ≤ g1 a b x
    split_ifs with c
    --> c : a ≤ 0 ∧ a * mx p d (mn p d) ≤ b  ⊢ g1 a b (mx p d (mn p d)) * 1 ≤ g1 a b x
    · rw [mul_one, g1, g1, exp_le_exp]
      --> ⊢ -a * mx p d (mn p d) ^ 2 + 2 * b * mx p d (mn p d) ≤ -a * x ^ 2 + 2 * b * x
      linarith [mul_nonneg (sub_nonneg.2 c.2) (sub_nonneg.2 h.le), mul_nonneg (sub_nonneg.2 c.1) (sq_nonneg (x - mx p d (mn p d)))]
    --> c : ¬(a ≤ 0 ∧ a * mx p d (mn p d) ≤ b)  ⊢ g1 a b (mx p d (mn p d)) * 0 ≤ g1 a b x
    · simp [(g1_pos _ _ _).le]
  --> i : ℕ;  hi : i < mn p d;  h : mx p d i < x;  k : x ≤ mx p d (i + 1)
  obtain ⟨ν, μ, h2, h0, e, rfl⟩ := (Convex.mem_Icc (h.le.trans k)).1 ⟨h.le, k⟩
  --> ν μ : ℝ;  h2 : 0 ≤ ν;  h0 : 0 ≤ μ;  e : ν + μ = 1
  --> lo : ∀ {i_1 : ℕ}, i_1 ≤ mn p d → mx p d i_1 ≤ ν * mx p d i + μ * mx p d (i + 1) → i_1 = 0 ∨ mx p d (i_1 - 1) ≤ ν * mx p d i + μ * mx p d (i + 1)
  --> up : ∀ {i_1 : ℕ}, i_1 ≤ mn p d → ν * mx p d i + μ * mx p d (i + 1) ≤ mx p d i_1 → i_1 = mn p d ∨ ν * mx p d i + μ * mx p d (i + 1) ≤ mx p d (i_1 + 1)
  --> tri : ∀ (n : ℕ), ν * mx p d i + μ * mx p d (i + 1) ≤ mx p d 0 ∨ mx p d n < ν * mx p d i + μ * mx p d (i + 1) ∨ ∃ i_1 < n, mx p d i_1 < ν * mx p d i + μ * mx p d (i + 1) ∧ ν * mx p d i + μ * mx p d (i + 1) ≤ mx p d (i_1 + 1)
  --> h : mx p d i < ν * mx p d i + μ * mx p d (i + 1)
  --> k : ν * mx p d i + μ * mx p d (i + 1) ≤ mx p d (i + 1)
  --> ⊢ ∃ n w, (∀ (e : Fin 2), Adj p d (n e) (ν * mx p d i + μ * mx p d (i + 1))) ∧ … ∧ ∑ e, w e = 1 ∧ ∀ (a b : ℝ), ∑ e, w e * lon p d a b (n e) ≤ g1 a b (ν * mx p d i + μ * mx p d (i + 1)) ∧ (0 < a → g1 a b (ν * mx p d i + μ * mx p d (i + 1)) ≤ ∑ e, w e * hin p d a b (n e))
  obtain rfl : ν = 1 - μ := by linarith
  --> ⊢ ∃ n w, (∀ (e : Fin 2), Adj p d (n e) ((1 - μ) * mx p d i + μ * mx p d (i + 1))) ∧ … ∧ ∑ e, w e = 1 ∧ ∀ (a b : ℝ), ∑ e, w e * lon p d a b (n e) ≤ g1 a b ((1 - μ) * mx p d i + μ * mx p d (i + 1)) ∧ (0 < a → g1 a b ((1 - μ) * mx p d i + μ * mx p d (i + 1)) ≤ ∑ e, w e * hin p d a b (n e))
  refine ⟨![i, i + 1], ![1 - μ, μ], Fin.forall_fin_two.2 ⟨⟨lo hi.le h.le, .inr k⟩, .inr h.le, up hi k⟩, Fin.forall_fin_two.2 ⟨⟨by simp; omega, h2⟩, by simp; omega, h0⟩, by simp, fun a b => ?_⟩
  --> a b : ℝ
  --> ⊢ ∑ e, ![1 - μ, μ] e * lon p d a b (![i, i + 1] e) ≤ … ∧ (0 < a → … ≤ ∑ e, ![1 - μ, μ] e * hin p d a b (![i, i + 1] e))
  simp only [Fin.sum_univ_two, Matrix.cons_val_zero, Matrix.cons_val_one]
  --> ⊢ (1 - μ) * lon p d a b i + μ * lon p d a b (i + 1) ≤ … ∧ (0 < a → … ≤ (1 - μ) * hin p d a b i + μ * hin p d a b (i + 1))
  simp only [lon, hin, hi.ne, Nat.add_one_ne_zero, if_false, Nat.add_sub_cancel]
  refine ⟨le_trans ?_ (lof_le _ _ _ _ h0 (by linarith)), fun ha => (hif_ge ha b (h.le.trans k) h0 (by linarith)).trans ?_⟩
  · have := g1_pos a b (mx p d i); have := g1_pos a b (mx p d (i + 1))
    --> this✝ : 0 < g1 a b (mx p d i);  this : 0 < g1 a b (mx p d (i + 1))  ⊢ (long)
    gcongr; exacts [min_le_right _ _, min_le_left _ _]
  --> ha : 0 < a  ⊢ (long)
  · gcongr; exacts [le_max_right _ _, le_max_left _ _]

theorem space_adj (p : ℕ) (mono : ∀ d < 3, ∀ i < mn p d, mx p d i ≤ mx p d (i + 1)) (x : Space) : ∃ (i j k : Fin 2 × Fin 2 × Fin 2 → ℕ) (w : _ → ℝ),
    (∀ e, Adj p 0 (i e) (x 0) ∧ Adj p 1 (j e) (x 1) ∧ Adj p 2 (k e) (x 2)) ∧
    (∀ e, i e < mn p 0 + 1 ∧ j e < mn p 1 + 1 ∧ k e < mn p 2 + 1 ∧ 0 ≤ w e) ∧ ∑ e, w e = 1 ∧
    ∀ (n : ℕ) (c : ℕ → ℝ) (P : ℕ → Par), (∀ t < n, c t < 0 → 0 < P t 0) →
      ∑ e, w e * ∑ t ∈ range n, nodal p (c t) (P t) (i e) (j e) (k e) ≤ ∑ t ∈ range n, c t * gs (P t) x := by
  obtain ⟨i, u, au, hu, su, bu⟩ := line_adj p 0 (mono _ (by omega)) (x 0)
  --> i : Fin 2 → ℕ;  u : Fin 2 → ℝ;  au : ∀ (e : Fin 2), Adj p 0 (i e) (x.ofLp 0)
  --> hu : ∀ (e : Fin 2), i e < mn p 0 + 1 ∧ 0 ≤ u e;  su : ∑ e, u e = 1
  --> bu : ∀ (a b : ℝ), ∑ e, u e * lon p 0 a b (i e) ≤ g1 a b (x.ofLp 0) ∧ (0 < a → g1 a b (x.ofLp 0) ≤ ∑ e, u e * hin p 0 a b (i e))
  obtain ⟨j, v, av, hv, sv, bv⟩ := line_adj p 1 (mono _ (by omega)) (x 1)
  --> j : Fin 2 → ℕ;  v : Fin 2 → ℝ;  av : ∀ (e : Fin 2), Adj p 1 (j e) (x.ofLp 1)
  --> hv : ∀ (e : Fin 2), j e < mn p 1 + 1 ∧ 0 ≤ v e;  sv : ∑ e, v e = 1
  --> bv : ∀ (a b : ℝ), ∑ e, v e * lon p 1 a b (j e) ≤ g1 a b (x.ofLp 1) ∧ (0 < a → g1 a b (x.ofLp 1) ≤ ∑ e, v e * hin p 1 a b (j e))
  obtain ⟨k, w, aw, hw, sw, bw⟩ := line_adj p 2 (mono _ (by omega)) (x 2)
  --> k : Fin 2 → ℕ;  w : Fin 2 → ℝ;  aw : ∀ (e : Fin 2), Adj p 2 (k e) (x.ofLp 2)
  --> hw : ∀ (e : Fin 2), k e < mn p 2 + 1 ∧ 0 ≤ w e;  sw : ∑ e, w e = 1
  --> bw : ∀ (a b : ℝ), ∑ e, w e * lon p 2 a b (k e) ≤ g1 a b (x.ofLp 2) ∧ (0 < a → g1 a b (x.ofLp 2) ≤ ∑ e, w e * hin p 2 a b (k e))
  refine ⟨(i ·.1), (j ·.2.1), (k ·.2.2), fun e => u e.1 * (v e.2.1 * w e.2.2), fun _ => ⟨au _, av _, aw _⟩,
    fun e => ⟨(hu _).1, (hv _).1, (hw _).1, mul_nonneg (hu _).2 (mul_nonneg (hv _).2 (hw _).2)⟩,
    by simp only [Fintype.sum_prod_type, ← mul_sum, su, sv, sw, mul_one], fun n c P h => ?_⟩
  --> n : ℕ;  c : ℕ → ℝ;  P : ℕ → Par;  h : ∀ t < n, c t < 0 → 0 < P t 0
  --> ⊢ ∑ e, (fun e => u e.1 * (v e.2.1 * w e.2.2)) e * ∑ t ∈ range n, nodal p (c t) (P t) ((fun x => i x.1) e) ((fun x => j x.2.1) e) ((fun x => k x.2.2) e) ≤ ∑ t ∈ range n, c t * gs (P t) x
  simp only [mul_sum]; rw [sum_comm]; refine sle fun t ht => ?_
  --> t : ℕ;  ht : t < n
  --> ⊢ ∑ x, u x.1 * (v x.2.1 * w x.2.2) * nodal p (c t) (P t) (i x.1) (j x.2.1) (k x.2.2) ≤ c t * gs (P t) x
  have h := h t ht; generalize c t = c at *; generalize P t = P at *
  --> h✝ : ∀ t < n, c✝ t < 0 → 0 < P✝ t 0;  c : ℝ;  P : Par;  h : c < 0 → 0 < P 0
  --> ⊢ ∑ x, u x.1 * (v x.2.1 * w x.2.2) * nodal p c P (i x.1) (j x.2.1) (k x.2.2) ≤ c * gs P x
  have e1 : gs P x = exp (P 4) * (g1 (P 0) (P 1) (x 0) * g1 (P 0) (P 2) (x 1) * g1 (P 0) (P 3) (x 2)) := by
    simp only [gs, g1, ← exp_add]; congr 1; ring
  trans c * (exp (P 4) * ((∑ e, u e * nod p 0 c (P 0) (P 1) (i e)) * (∑ e, v e * nod p 1 c (P 0) (P 2) (j e)) *
    ∑ e, w e * nod p 2 c (P 0) (P 3) (k e)))
  --> ⊢ … ≤ c * (rexp (P 4) * (((∑ e, u e * nod p 0 c (P 0) (P 1) (i e)) * ∑ e, v e * nod p 1 c (P 0) (P 2) (j e)) * ∑ e, w e * nod p 2 c (P 0) (P 3) (k e)))
  · simp only [Fintype.sum_prod_type, Fin.sum_univ_two, nodal]; apply le_of_eq; ring
  --> ⊢ c * (rexp (P 4) * (((∑ e, u e * nod p 0 c (P 0) (P 1) (i e)) * ∑ e, v e * nod p 1 c (P 0) (P 2) (j e)) * ∑ e, w e * nod p 2 c (P 0) (P 3) (k e))) ≤ c * gs P x
  have m3 {a b c A B C : ℝ} (p : a ≤ A) (q : b ≤ B) (r : c ≤ C) (a0 : 0 ≤ a) (b0 : 0 ≤ b) (c0 : 0 ≤ c) :
      exp (P 4) * (a * b * c) ≤ exp (P 4) * (A * B * C) := by have := a0.trans p; have := b0.trans q; gcongr
  rw [e1]; unfold nod; split_ifs with s
  --> s : c < 0
  --> ⊢ c * (rexp (P 4) * (((∑ x, u x * hin p 0 (P 0) (P 1) (i x)) * ∑ x, v x * hin p 1 (P 0) (P 2) (j x)) * ∑ x, w x * hin p 2 (P 0) (P 3) (k x))) ≤ c * (rexp (P 4) * (g1 (P 0) (P 1) (x.ofLp 0) * g1 (P 0) (P 2) (x.ofLp 1) * g1 (P 0) (P 3) (x.ofLp 2)))
  · exact mul_le_mul_of_nonpos_left (m3 ((bu _ _).2 (h s)) ((bv _ _).2 (h s)) ((bw _ _).2 (h s))
      (g1_pos ..).le (g1_pos ..).le (g1_pos ..).le) s.le
  --> s : ¬c < 0
  --> ⊢ c * (rexp (P 4) * (((∑ x, u x * lon p 0 (P 0) (P 1) (i x)) * ∑ x, v x * lon p 1 (P 0) (P 2) (j x)) * ∑ x, w x * lon p 2 (P 0) (P 3) (k x))) ≤ c * (rexp (P 4) * (g1 (P 0) (P 1) (x.ofLp 0) * g1 (P 0) (P 2) (x.ofLp 1) * g1 (P 0) (P 3) (x.ofLp 2)))
  · exact mul_le_mul_of_nonneg_left (m3 (bu _ _).1 (bv _ _).1 (bw _ _).1
      (sum_nonneg fun _ _ => mul_nonneg (hu _).2 (lon_nonneg ..)) (sum_nonneg fun _ _ => mul_nonneg (hv _).2 (lon_nonneg ..))
      (sum_nonneg fun _ _ => mul_nonneg (hw _).2 (lon_nonneg ..))) (not_lt.1 s)
namespace Pot
def bt (b j : ℕ) : Orb := G (bP b j)
def U (b : ℕ) : Orb := lc (bL b) (fun j => potV (bS b + j)) (bt b)
def resB (b : ℕ) (u v : Orb) : ℝ := ip (mul (U b) u) (mul (U b) v) - ∑ j ∈ range (fN b), ip (fx b j) (mul (U b) u) * ip (fx b j) (mul (U b) v)
variable (T : Tab.Facts) (K : _root_.Kay.Facts) (F : _root_.Pot.Facts)
include T F
omit T in
theorem V_trunc : lc nT potV term = lc nU potV term :=
  (sum_subset (range_mono F.1.1) fun k a b => by rw [(F.1.2.2.2 k (mem_range.1 a)).resolve_left (by simpa using b), zero_smul]).symm
theorem V_blocks : lc nT potV term = ∑ b ∈ range nBl, mul (fw b) (U b) := by
  rw [V_trunc F, lc, nU, sum_blocks bS bL nBl F.1.2.2.1 fun b hb => (F.2.1 b hb).1]
  --> ⊢ ∑ c ∈ range nBl, ∑ j ∈ range (bL c), potV (bS c + j) • term (bS c + j) = ∑ b ∈ range nBl, (mul (fw b)) (U b)
  refine sc fun b hb => ?_
  --> b : ℕ;  hb : b < nBl  ⊢ ∑ j ∈ range (bL b), potV (bS b + j) • term (bS b + j) = (mul (fw b)) (U b)
  rw [U, map_lc]; /-> ⊢ … = lc (bL b) (fun j => potV (bS b + j)) fun i => (mul (fw b)) (bt b i) -/ exact sc fun j hj => congrArg _ (fw_mul T (hb.trans_le F.1.2.1) ((F.2.1 b hb).2.2 j hj)).symm
theorem Be_eq {b p j} (hb : b < nBl) (hp : p < nB) (hj : j < fN b) : bBe b p j = ip (fx b j) (mul (U b) (φ p)) :=
  (if_pos hj).trans (toL fun a ha => (if_pos (by omega)).trans (toL (B := mul.compr₂ (ip (ft b a))) fun k hk =>
    ip_G3' (P := bP b k) ((F.2.1 b hb).2.2 k hk) ((T.2.2.1 b (hb.trans_le F.1.2.1)).2 a (by omega)).2 (T.1 p hp)))
theorem UU_eq {b p q} (hb : b < nBl) (hp : p < nB) (hq : q < nB) :
    bUU b (BP p 0 + BP q 0) (BP p 1 + BP q 1) (BP p 2 + BP q 2) (BP p 3 + BP q 3) (BP p 4 + BP q 4) = ip (mul (U b) (φ p)) (mul (U b) (φ q)) := by
  refine .symm ((pairing_lc (ip.compl₁₂ (mul.flip (φ p)) (mul.flip (φ q))) _ _ _ _).trans ?_)
  --> ⊢ (pairing (bL b) (bL b) (fun i j => ((LinearMap.compl₁₂ ip (mul.flip (φ p)) (mul.flip (φ q))) (bt b i)) (bt b j)) fun i j => potV (bS b + i) * potV (bS b + j)) = …
  have P := (F.2.1 b hb).2.2
  --> P : ∀ j < bL b, 0 < TP (bS b + j) 0 - fH b 0
  trans ∑ i ∈ range (bL b), ∑ j ∈ range (bL b), potV (bS b + i) * potV (bS b + j) * giP (bP b i + bP b j + (BP p + BP q))
  --> ⊢ … = ∑ i ∈ range (bL b), ∑ j ∈ range (bL b), potV (bS b + i) * potV (bS b + j) * giP (bP b i + bP b j + (BP p + BP q))
  · exact sc fun i hi => sc fun j hj => congrArg _ (ip_G4 (P := bP b i) (Q := bP b j) (P i hi) (P j hj) (T.1 p hp) (T.1 q hq))
  --> ⊢ ∑ i ∈ range (bL b), ∑ j ∈ range (bL b), potV (bS b + i) * potV (bS b + j) * giP (bP b i + bP b j + (BP p + BP q)) = …
  exact sum_sym _ _ fun i j => by rw [mul_comm (potV _), add_comm (bP b i)]
theorem cross (c e) : bil nB nB (fun p q => Vm0 (max p q) (min p q)) c c - bil nB nB (fun p q => bRes0 (max p q) (min p q)) c c +
    2 * bil nB nB bCf (ov e) c + ip e (mul (lc nT potV term) e) - ∑ b ∈ range nBl, bE b * fE b e ≤
      ip (lc nB c φ + e) (mul (lc nT potV term) (lc nB c φ + e)) := by
  rw [bil_lc (ip.compl₂ (mul (lc nT potV term))) (u := φ) (w := φ) fun p hp q hq =>
    symtab (f := Vm0) (g := fun p q => ip (φ p) (mul (lc nT potV term) (φ q))) (fun _ _ => by rw [← ip_mul, ip_comm]) (fun p hp q hq h => by
      --> p✝ : ℕ;  hp✝ : p✝ < nB;  q✝ : ℕ;  hq✝ : q✝ < nB;  p : ℕ;  hp : p < nB;  q : ℕ;  hq : q < nB
      --> h : q ≤ p  ⊢ Vm0 p q = (ip (φ p)) ((mul (lc nT potV term)) (φ q))
      rw [V_trunc F]; exact (if_pos h).trans (toL (B := mul.compr₂ (ip (φ p))) fun k hk =>
        ip_G3' (T.2.1 k (hk.trans_le F.1.1)) (T.1 p hp) (T.1 q hq))) hp hq]
  --> ⊢ ((LinearMap.compl₂ ip (mul (lc nT potV term))) (lc nB c φ)) (lc nB c φ) - … + 2 * bil nB nB bCf (ov e) c + (ip e) ((mul (lc nT potV term)) e) - ∑ b ∈ range nBl, bE b * fE b e ≤ …
  have l (b j) : ∑ p ∈ range nB, c p * ip (fx b j) (mul (U b) (φ p)) = ip (fx b j) (mul (U b) (lc nB c φ)) := by rw [map_lc, lcR]
  have r : bil nB nB (fun p q => bRes0 (max p q) (min p q)) c c = ∑ b ∈ range nBl, 1 / bE b * resB b (lc nB c φ) (lc nB c φ) := by
    rw [bil_congr fun p hp q hq => symtab (f := bRes0) (g := fun p q => ∑ b ∈ range nBl, 1 / bE b * resB b (φ p) (φ q))
      (fun p q => sc fun b _ => by rw [resB, ip_comm]; congr 2; /-> p✝ : ℕ;  hp : p✝ < nB;  q✝ : ℕ;  hq : q✝ < nB;  p q b : ℕ;  x✝ : b < nBl  ⊢ ∑ j ∈ range (fN b), (ip (fx b j)) ((mul (U b)) (φ p)) * (ip (fx b j)) ((mul (U b)) (φ q)) = ∑ j ∈ range (fN b), (ip (fx b j)) ((mul (U b)) (φ q)) * (ip (fx b j)) ((mul (U b)) (φ p)) -/ exact sc fun _ _ => mul_comm ..)
      (fun p hp q hq h => (if_pos h).trans (sc fun b hb => by
        --> p✝ : ℕ;  hp✝ : p✝ < nB;  q✝ : ℕ;  hq✝ : q✝ < nB;  p : ℕ;  hp : p < nB;  q : ℕ;  hq : q < nB
        --> h : q ≤ p;  b : ℕ;  hb : b < nBl
        --> ⊢ 1 / bE b * (bUU b (BP p 0 + BP q 0) (BP p 1 + BP q 1) (BP p 2 + BP q 2) (BP p 3 + BP q 3) (BP p 4 + BP q 4) - ∑ j ∈ range (fN b), bBe b p j * bBe b q j) = 1 / bE b * resB b (φ p) (φ q)
        rw [UU_eq T F hb hp hq, sc fun j hj => by rw [Be_eq T F hb hp hj, Be_eq T F hb hq hj]]; rfl)) hp hq]
    --> ⊢ bil nB nB (fun p q => ∑ b ∈ range nBl, 1 / bE b * resB b (φ p) (φ q)) c c = …
    simp only [bil_sum, bil_mul, resB, bil_sub, bil_outer, l]
    --> ⊢ ∑ x ∈ range nBl, 1 / bE x * (bil nB nB (fun i j => (ip ((mul (U x)) (φ i))) ((mul (U x)) (φ j))) c c - ∑ x_1 ∈ range (fN x), (ip (fx x x_1)) ((mul (U x)) (lc nB c φ)) * (ip (fx x x_1)) ((mul (U x)) (lc nB c φ))) = ∑ b ∈ range nBl, 1 / bE b * ((ip ((mul (U b)) (lc nB c φ))) ((mul (U b)) (lc nB c φ)) - ∑ j ∈ range (fN b), (ip (fx b j)) ((mul (U b)) (lc nB c φ)) * (ip (fx b j)) ((mul (U b)) (lc nB c φ)))
    exact sc fun b _ => by rw [bil_lc ip fun _ _ _ _ => rfl, ← map_lc]
  have f : bil nB nB bCf (ov e) c = ∑ b ∈ range nBl, ∑ p ∈ range nB, ip (φ p) e * ∑ a ∈ range (fN b),
      if fI b a = p then ∑ j ∈ range (fN b - a), fX b (a + j) a * ∑ q ∈ range nB, c q * bBe b q (a + j) else 0 := by
    refine (bil_sum ..).trans (sc fun b _ => sc fun p _ => ?_)
    --> b : ℕ;  x✝¹ : b < nBl;  p : ℕ;  x✝ : p < nB
    --> ⊢ ∑ j ∈ range nB, ov e p * (fun i j => ∑ a ∈ range (fN b), if fI b a = i then ∑ j_1 ∈ range (fN b - a), fX b (a + j_1) a * bBe b j (a + j_1) else 0) p j * c j = …
    simp only [mul_sum, sum_mul]; rw [sum_comm]; refine sc fun a _ => ?_
    --> a : ℕ;  x✝ : a < fN b
    --> ⊢ ∑ x ∈ range nB, (ov e p * if fI b a = p then ∑ j ∈ range (fN b - a), fX b (a + j) a * bBe b x (a + j) else 0) * c x = (ip (φ p)) e * if fI b a = p then ∑ x ∈ range (fN b - a), ∑ i ∈ range nB, fX b (a + x) a * (c i * bBe b i (a + x)) else 0
    split_ifs; swap; /-> h✝ : ¬fI b a = p  ⊢ ∑ x ∈ range nB, ov e p * 0 * c x = (ip (φ p)) e * 0 -/ simp
    --> h✝ : fI b a = p  ⊢ ∑ x ∈ range nB, (ov e p * …) * c x = (ip (φ p)) e * …
    simp only [mul_sum, sum_mul, ov]; rw [sum_comm]; /-> ⊢ ∑ y ∈ range (fN b - a), ∑ x ∈ range nB, (ip (φ p)) e * (fX b (a + y) a * bBe b x (a + y)) * c x = ∑ x ∈ range (fN b - a), ∑ i ∈ range nB, (ip (φ p)) e * (fX b (a + x) a * (c i * bBe b i (a + x))) -/ exact sc fun _ _ => sc fun _ _ => by ring
  have k : bil nB nB bCf (ov e) c - ip (mul (lc nT potV term) (lc nB c φ)) e ≤
      (∑ b ∈ range nBl, bE b * fE b e + bil nB nB (fun p q => bRes0 (max p q) (min p q)) c c) / 2 := by
    rw [f, r, V_blocks T F, map_sum mul, LinearMap.sum_apply, map_sum ip, LinearMap.sum_apply, ← sum_sub_distrib, ← sum_add_distrib, sum_div]
    --> ⊢ ∑ x ∈ range nBl, ((∑ p ∈ range nB, (ip (φ p)) e * ∑ a ∈ range (fN x), if fI x a = p then ∑ j ∈ range (fN x - a), fX x (a + j) a * ∑ q ∈ range nB, c q * bBe x q (a + j) else 0) - (ip ((mul ((mul (fw x)) (U x))) (lc nB c φ))) e) ≤ ∑ i ∈ range nBl, (bE i * fE i e + 1 / bE i * resB i (lc nB c φ) (lc nB c φ)) / 2
    refine sle fun b hb => ?_
    --> b : ℕ;  hb : b < nBl
    --> ⊢ (∑ p ∈ range nB, (ip (φ p)) e * ∑ a ∈ range (fN b), if fI b a = p then ∑ j ∈ range (fN b - a), fX b (a + j) a * ∑ q ∈ range nB, c q * bBe b q (a + j) else 0) - (ip ((mul ((mul (fw b)) (U b))) (lc nB c φ))) e ≤ (bE b * fE b e + 1 / bE b * resB b (lc nB c φ) (lc nB c φ)) / 2
    have hf := hb.trans_le F.1.2.1; have η := (F.2.1 b hb).2.1
    --> hf : b < nFr;  η : 0 < bE b
    rw [mul_assoc', fit_eq T hf _ e (β := fun j => ∑ q ∈ range nB, c q * bBe b q j) fun j hj => (sc fun q hq => by rw [Be_eq T F hb hq hj]).trans (l b j), fE_eq T hf]
    --> ⊢ … - ((ip ((fR b) ((mul (U b)) (lc nB c φ)))) ((mul (fw b)) e) + ∑ p ∈ range nB, (ip (φ p)) e * ∑ a ∈ range (fN b), if fI b a = p then ∑ j ∈ range (fN b - a), fX b (a + j) a * ∑ q ∈ range nB, c q * bBe b q (a + j) else 0) ≤ (bE b * (ip ((mul (fw b)) e)) ((mul (fw b)) e) + …) / 2
    have a := amgm (fR b (mul (U b) (lc nB c φ))) (mul (fw b) e) η
    --> a : 0 ≤ 2 * (ip ((fR b) ((mul (U b)) (lc nB c φ)))) ((mul (fw b)) e) + bE b * (ip ((mul (fw b)) e)) ((mul (fw b)) e) + (ip ((fR b) ((mul (U b)) (lc nB c φ)))) ((fR b) ((mul (U b)) (lc nB c φ))) / bE b
    have m := mul_le_mul_of_nonneg_left (fR_le T hf (mul (U b) (lc nB c φ))) (one_div_pos.2 η).le
    --> m : 1 / bE b * (ip ((fR b) ((mul (U b)) (lc nB c φ)))) ((fR b) ((mul (U b)) (lc nB c φ))) ≤ 1 / bE b * ((ip ((mul (U b)) (lc nB c φ))) ((mul (U b)) (lc nB c φ)) - ∑ j ∈ range (fN b), (ip (fx b j)) ((mul (U b)) (lc nB c φ)) * (ip (fx b j)) ((mul (U b)) (lc nB c φ)))
    simp only [resB, div_eq_mul_inv] at a m ⊢; /-> a : 0 ≤ … + … * (bE b)⁻¹;  m : 1 * (bE b)⁻¹ * … ≤ 1 * (bE b)⁻¹ * …  ⊢ … ≤ (… + 1 * (bE b)⁻¹ * ((ip ((mul (U b)) (lc nB c φ))) ((mul (U b)) (lc nB c φ)) - ∑ j ∈ range (fN b), (ip (fx b j)) ((mul (U b)) (lc nB c φ)) * (ip (fx b j)) ((mul (U b)) (lc nB c φ)))) * 2⁻¹ -/ linarith
  generalize lc nB c φ = v at *; generalize lc nT potV term = V at *
  --> v : Orb
  --> l : ∀ (b j : ℕ), ∑ p ∈ range nB, c p * (ip (fx b j)) ((mul (U b)) (φ p)) = (ip (fx b j)) ((mul (U b)) v)
  --> r : bil nB nB (fun p q => bRes0 (max p q) (min p q)) c c = ∑ b ∈ range nBl, 1 / bE b * resB b v v
  --> V : Orb;  k : bil nB nB bCf (ov e) c - (ip ((mul V) v)) e ≤ …
  --> ⊢ ((LinearMap.compl₂ ip (mul V)) v) v - … + 2 * bil nB nB bCf (ov e) c + (ip e) ((mul V) e) - ∑ b ∈ range nBl, bE b * fE b e ≤ (ip (v + e)) ((mul V) (v + e))
  simp only [map_add, LinearMap.add_apply, LinearMap.compl₂_apply, ← ip_mul V v e, ip_comm e (mul V v)]; /-> ⊢ (ip v) ((mul V) v) - … + 2 * bil nB nB bCf (ov e) c + (ip e) ((mul V) e) - ∑ b ∈ range nBl, bE b * fE b e ≤ (ip v) ((mul V) v) + (ip ((mul V) v)) e + ((ip ((mul V) v)) e + (ip e) ((mul V) e)) -/ linarith

theorem mesh1 {w p} (hw : w < 2) (hp : p < 11) (x : Space)
    (ok : ∀ i j k, Adj (4 + p) 0 i (x 0) ∧ Adj (4 + p) 1 j (x 1) ∧ Adj (4 + p) 2 k (x 2) → cSkip p i j k = 0) : -cB w ≤ (lc nT (cC w) term).f x := by
  obtain ⟨_, _, _, ⟨c0, cn, C⟩, bad, mono, _⟩ := F
  --> left✝² : nU ≤ nT ∧ nBl ≤ nFr ∧ bS 0 = 0 ∧ ∀ k < nT, k < nU ∨ potV k = 0
  --> left✝¹ : ∀ b < nBl, bS (b + 1) = bS b + bL b ∧ 0 < bE b ∧ ∀ j < bL b, 0 < TP (bS b + j) 0 - fH b 0
  --> left✝ : ∀ j < nP, pI j < nT ∧ 0 < pW j;  c0 : cS 0 = 0;  cn : cS nCl = nT
  --> C : ∀ c < nCl, cS (c + 1) = cS c + cL c ∧ ∀ j < cL c, j = 0 ∨ TP (cS c + j) 0 = TP (cS c) 0 ∧ TP (cS c + j) 1 = TP (cS c) 1 ∧ ∀ w < 2, 0 < cC w (cS c + j) * cC w (cS c)
  --> bad : ∀ w < 2, ∀ a < 3, ∀ b < 4, 11 ≤ a * 4 + b ∨ ∀ y < mn (4 + (a * 4 + b)) 1 + 1, ∀ z < mn (4 + (a * 4 + b)) 2 + 1, cBad w (a * 4 + b) y z = 0
  --> mono : ∀ p < 11, ∀ d < 3, ∀ i < mn (4 + p) d, mx (4 + p) d i ≤ mx (4 + p) d (i + 1);  right✝ : True
  obtain ⟨i, j, k, μ, ad, h, s, b⟩ := space_adj (4 + p) (mono p hp) x
  --> i j k : Fin 2 × Fin 2 × Fin 2 → ℕ;  μ : Fin 2 × Fin 2 × Fin 2 → ℝ
  --> ad : ∀ (e : Fin 2 × Fin 2 × Fin 2), Adj (4 + p) 0 (i e) (x.ofLp 0) ∧ Adj (4 + p) 1 (j e) (x.ofLp 1) ∧ Adj (4 + p) 2 (k e) (x.ofLp 2)
  --> h : ∀ (e : Fin 2 × Fin 2 × Fin 2), i e < mn (4 + p) 0 + 1 ∧ j e < mn (4 + p) 1 + 1 ∧ k e < mn (4 + p) 2 + 1 ∧ 0 ≤ μ e
  --> s : ∑ e, μ e = 1
  --> b : ∀ (n : ℕ) (c : ℕ → ℝ) (P : ℕ → Par), (∀ t < n, c t < 0 → 0 < P t 0) → ∑ e, μ e * ∑ t ∈ range n, nodal (4 + p) (c t) (P t) (i e) (j e) (k e) ≤ ∑ t ∈ range n, c t * gs (P t) x
  simp only [lc, Orb.sum_f, Orb.smul_f]
  --> ⊢ -cB w ≤ ∑ i ∈ range nT, cC w i * (term i).f x
  refine ((mix_ge (fun e => (h e).2.2.2) s fun e => ?_).trans (b nT (cC w) TP fun t ht _ => T.2.1 t ht)).trans_eq
    (sc fun t ht => by rw [term, G_f (T.2.1 t ht)])
  --> e : Fin 2 × Fin 2 × Fin 2  ⊢ -cB w ≤ ∑ t ∈ range nT, nodal (4 + p) (cC w t) (TP t) (i e) (j e) (k e)
  obtain ⟨hi, hj, hk, _⟩ := h e
  --> hi : i e < mn (4 + p) 0 + 1;  hj : j e < mn (4 + p) 1 + 1;  hk : k e < mn (4 + p) 2 + 1
  --> right✝ : 0 ≤ μ e
  have := sum_eq_zero_iff.1 ((Nat.div_add_mod' p 4 ▸ bad w hw (p / 4) (by omega) (p % 4) (by omega)).resolve_left (by omega) _ hj _ hk) _ (mem_range.2 hi)
  --> this : (if 0 < cSkip p (i e) (j e) (k e) ∨ -cB w ≤ ∑ c ∈ range nCl, (fun c => ∑ j_1 ∈ range (cL c), cE w (cS c + j_1) * cT w p 1 (j e) (cS c + j_1) * cT w p 2 (k e) (cS c + j_1)) c * cT w p 0 (i e) (cS c) then 0 else 1) = 0
  simp only [ite_eq_left_iff, one_ne_zero, imp_false, not_not, ok _ _ _ (ad e), lt_self_iff_false, false_or] at this
  --> this : -cB w ≤ ∑ x ∈ range nCl, (∑ j_1 ∈ range (cL x), cE w (cS x + j_1) * cT w p 1 (j e) (cS x + j_1) * cT w p 2 (k e) (cS x + j_1)) * cT w p 0 (i e) (cS x)
  refine this.trans_eq ?_
  --> ⊢ ∑ x ∈ range nCl, (∑ j_1 ∈ range (cL x), cE w (cS x + j_1) * cT w p 1 (j e) (cS x + j_1) * cT w p 2 (k e) (cS x + j_1)) * cT w p 0 (i e) (cS x) = …
  rw [← cn, sum_blocks cS cL nCl c0 fun c hc => (C c hc).1]
  --> ⊢ … = ∑ c ∈ range nCl, ∑ j_1 ∈ range (cL c), nodal (4 + p) (cC w (cS c + j_1)) (TP (cS c + j_1)) (i e) (j e) (k e)
  refine sc fun c hc => ?_
  --> c : ℕ;  hc : c < nCl
  --> ⊢ (∑ j_1 ∈ range (cL c), cE w (cS c + j_1) * cT w p 1 (j e) (cS c + j_1) * cT w p 2 (k e) (cS c + j_1)) * cT w p 0 (i e) (cS c) = …
  rw [sum_mul]; refine sc fun t ht => ?_
  --> t : ℕ;  ht : t < cL c
  --> ⊢ cE w (cS c + t) * cT w p 1 (j e) (cS c + t) * cT w p 2 (k e) (cS c + t) * cT w p 0 (i e) (cS c) = nodal (4 + p) (cC w (cS c + t)) (TP (cS c + t)) (i e) (j e) (k e)
  simp only [nodal, cT, cE, hi, hj, hk, if_true, zero_add]; congr 1
  --> ⊢ nod (4 + p) 0 (cC w (cS c)) (TP (cS c) 0) (TP (cS c) 1) (i e) = nod (4 + p) 0 (cC w (cS c + t)) (TP (cS c + t) 0) (TP (cS c + t) 1) (i e)
  obtain rfl | ⟨p, q, r⟩ := (C c hc).2 t ht; /-> ht : 0 < cL c  ⊢ … = nod (4 + p) 0 (cC w (cS c + 0)) (TP (cS c + 0) 0) (TP (cS c + 0) 1) (i e) -/ rfl
  --> hp : p✝ < 11
  --> ok : ∀ (i j k : ℕ), Adj (4 + p✝) 0 i (x.ofLp 0) ∧ Adj (4 + p✝) 1 j (x.ofLp 1) ∧ Adj (4 + p✝) 2 k (x.ofLp 2) → cSkip p✝ i j k = 0
  --> ad : ∀ (e : Fin 2 × Fin 2 × Fin 2), Adj (4 + p✝) 0 (i e) (x.ofLp 0) ∧ Adj (4 + p✝) 1 (j e) (x.ofLp 1) ∧ Adj (4 + p✝) 2 (k e) (x.ofLp 2)
  --> h : ∀ (e : Fin 2 × Fin 2 × Fin 2), i e < mn (4 + p✝) 0 + 1 ∧ j e < mn (4 + p✝) 1 + 1 ∧ k e < mn (4 + p✝) 2 + 1 ∧ 0 ≤ μ e
  --> b : ∀ (n : ℕ) (c : ℕ → ℝ) (P : ℕ → Par), (∀ t < n, c t < 0 → 0 < P t 0) → ∑ e, μ e * ∑ t ∈ range n, nodal (4 + p✝) (c t) (P t) (i e) (j e) (k e) ≤ ∑ t ∈ range n, c t * gs (P t) x
  --> hi : i e < mn (4 + p✝) 0 + 1;  hj : j e < mn (4 + p✝) 1 + 1;  hk : k e < mn (4 + p✝) 2 + 1
  --> this : -cB w ≤ ∑ x ∈ range nCl, (∑ j_1 ∈ range (cL x), cE w (cS x + j_1) * cT w p✝ 1 (j e) (cS x + j_1) * cT w p✝ 2 (k e) (cS x + j_1)) * cT w p✝ 0 (i e) (cS x)
  --> p : TP (cS c + t) 0 = TP (cS c) 0;  q : TP (cS c + t) 1 = TP (cS c) 1
  --> r : ∀ w < 2, 0 < cC w (cS c + t) * cC w (cS c)
  --> ⊢ nod (4 + p✝) 0 (cC w (cS c)) (TP (cS c) 0) (TP (cS c) 1) (i e) = nod (4 + p✝) 0 (cC w (cS c + t)) (TP (cS c + t) 0) (TP (cS c + t) 1) (i e)
  simp only [nod, p, q, neg_iff_neg_of_mul_pos (r w hw)]
theorem mesh {w} (hw : w < 2) (x : Space) : -cB w ≤ (lc nT (cC w) term).f x := by
  by_contra no
  --> no : ¬-cB w ≤ (lc nT (cC w) term).f x  ⊢ False
  refine no (mesh1 T F hw (p := 0) (by omega) x fun i j k a => (if_pos rfl).trans (sum_eq_zero fun p hp => ?_))
  --> i j k : ℕ;  a : Adj (4 + 0) 0 i (x.ofLp 0) ∧ Adj (4 + 0) 1 j (x.ofLp 1) ∧ Adj (4 + 0) 2 k (x.ofLp 2)
  --> p : ℕ;  hp : p ∈ range 10  ⊢ cIn p 0 i * cIn p 1 j * cIn p 2 k = 0
  by_contra ins
  --> ins : ¬cIn p 0 i * cIn p 1 j * cIn p 2 k = 0  ⊢ False
  simp only [mul_eq_zero, not_or] at ins
  --> ins : (¬cIn p 0 i = 0 ∧ ¬cIn p 1 j = 0) ∧ ¬cIn p 2 k = 0
  have key {d i n y} (h : ¬cIn p d i = 0) (a : Adj (4 + 0) d i y) (b : Adj (4 + (p + 1)) d n y) : ¬n = 0 ∧ ¬n = mn (4 + (p + 1)) d := by
    simp only [cIn, ite_eq_right_iff, one_ne_zero, imp_false, not_not] at h
    --> h : 0 < i ∧ i < mn 4 d ∧ 0 < mn (4 + (p + 1)) d ∧ mx (4 + (p + 1)) d 1 < mx 4 d (i - 1) ∧ mx 4 d (i + 1) < mx (4 + (p + 1)) d (mn (4 + (p + 1)) d - 1)
    obtain ⟨h0, h1, h2, l, r⟩ := h
    --> h0 : 0 < i;  h1 : i < mn 4 d;  h2 : 0 < mn (4 + (p + 1)) d;  l : mx (4 + (p + 1)) d 1 < mx 4 d (i - 1)
    --> r : mx 4 d (i + 1) < mx (4 + (p + 1)) d (mn (4 + (p + 1)) d - 1)
    have l := l.trans_le (a.1.resolve_left h0.ne'); have r := (a.2.resolve_left h1.ne).trans_lt r
    --> l : mx (4 + (p + 1)) d 1 < y;  r : y < mx (4 + (p + 1)) d (mn (4 + (p + 1)) d - 1)
    constructor <;> rintro rfl
    --> b : Adj (4 + (p + 1)) d 0 y  ⊢ False
    · exact l.not_ge (b.2.resolve_left h2.ne)
    --> b : Adj (4 + (p + 1)) d (mn (4 + (p + 1)) d) y  ⊢ False
    · exact r.not_ge (b.1.resolve_left h2.ne')
  refine no (mesh1 T F hw (p := p + 1) (by have := mem_range.1 hp; omega) x fun i' j' k' b => ?_)
  --> i' j' k' : ℕ
  --> b : Adj (4 + (p + 1)) 0 i' (x.ofLp 0) ∧ Adj (4 + (p + 1)) 1 j' (x.ofLp 1) ∧ Adj (4 + (p + 1)) 2 k' (x.ofLp 2)
  --> ⊢ cSkip (p + 1) i' j' k' = 0
  simp only [cSkip, Nat.add_one_ne_zero, key ins.1.1 a.1 b.1, key ins.1.2 a.2.1 b.2.1, key ins.2 a.2.2 b.2.2, or_self, if_false]
include K
theorem outside (e : Orb) : omega / 2 * (self0 * ip e e + ip e (mul (lc nT selfV term) e)) + ∑ b ∈ range nBl, bE b * fE b e + ∑ s ∈ range nK, kE s * fE (kFr s) e ≤
    thetaP * kin e e + kappa * ip e e + ip e (mul (lc nT potV term) e) + ∑ j ∈ range nP, pW j * (ip (term (pI j)) e ^ 2 / giP (TP (pI j))) := by
  have P := F.2.2.1
  --> P : ∀ j < nP, pI j < nT ∧ 0 < pW j
  have a : -cB 0 * ip e e ≤ ip e (mul (lc nT (cC 0) term) e) := by
    rw [ip_eq, ← integral_const_mul]; refine integral_mono (by fun_prop) (by fun_prop) fun x => ?_
    --> x : Space  ⊢ -cB 0 * (e.f x * e.f x) ≤ e.f x * ((mul (lc nT (cC 0) term)) e).f x
    simp only [mul_f]; /-> ⊢ -cB 0 * (e.f x * e.f x) ≤ e.f x * ((lc nT (cC 0) term).f x * e.f x) -/ linarith [mul_le_mul_of_nonneg_right (mesh T F two_pos x) (mul_self_nonneg (e.f x))]
  have b : -cB 1 * ∫ x, gradSq e.f x ≤ wk (lc nT (cC 1) term) e := by
    rw [← integral_const_mul]; refine integral_mono (by fun_prop) (by fun_prop) fun x => ?_
    --> x : Space  ⊢ -cB 1 * gradSq e.f x ≤ (lc nT (cC 1) term).f x * gradSq e.f x
    exact mul_le_mul_of_nonneg_right (mesh T F one_lt_two x) (by unfold gradSq; /-> ⊢ 0 ≤ ∑ k, pd (unit k) e.f x ^ 2 -/ positivity)
  have b' : wk (lc nT (cC 1) term) e = -2 * ∑ k ∈ range nT, pV k * (wk (term k) e / (2 * TP k 0)) := by
    simp only [wk, lc, Orb.sum_f, Orb.smul_f, sum_mul, mul_assoc]
    --> ⊢ ∫ (x : Space), ∑ x_1 ∈ range nT, cC 1 x_1 * ((term x_1).f x * gradSq e.f x) = -2 * ∑ k ∈ range nT, pV k * ((∫ (x : Space), (term k).f x * gradSq e.f x) / (2 * TP k 0))
    rw [integral_finsetSum _ fun _ _ => by fun_prop, mul_sum]
    --> ⊢ ∑ i ∈ range nT, ∫ (a : Space), cC 1 i * ((term i).f a * gradSq e.f a) = ∑ i ∈ range nT, -2 * (pV i * ((∫ (x : Space), (term i).f x * gradSq e.f x) / (2 * TP i 0)))
    exact sc fun k _ => by rw [integral_const_mul, cC, if_neg one_ne_zero]; /-> k : ℕ;  x✝ : k < nT  ⊢ -(pV k / TP k 0) * ∫ (a : Space), (term k).f a * gradSq e.f a = -2 * (pV k * ((∫ (x : Space), (term k).f x * gradSq e.f x) / (2 * TP k 0))) -/ ring
  have c := sle fun k hk => mul_le_mul_of_nonneg_left (show ip e (mul (term k) e) ≤ wk (term k) e / _ + ip (term k) e ^ 2 / _ from poinc (T.2.1 k hk) e)
    (show 0 ≤ pV k from snn fun j hj => by split_ifs; /-> k : ℕ;  hk : k < nT;  j : ℕ;  hj : j < nP;  h✝ : pI j = k  ⊢ 0 ≤ pW j -/ exacts [(P j hj).2.le, le_rfl])
  --> c : ∑ i ∈ range nT, pV i * (ip e) ((mul (term i)) e) ≤ ∑ i ∈ range nT, pV i * (wk (term i) e / (2 * TP i 0) + (ip (term i)) e ^ 2 / giP (TP i))
  have s0 : ∑ k ∈ range nT, pV k * (ip (term k) e ^ 2 / giP (TP k)) = ∑ j ∈ range nP, pW j * (ip (term (pI j)) e ^ 2 / giP (TP (pI j))) :=
    lc_scatter pW (fun k => ip (term k) e ^ 2 / giP (TP k)) fun j hj => (P j hj).1
  have s1 : ∑ k ∈ range nT, (∑ b ∈ range nBl, if fTerm b = k then bE b else 0) * ip e (mul (term k) e) = ∑ b ∈ range nBl, bE b * fE b e :=
    lc_scatter bE (fun k => ip e (mul (term k) e)) fun b hb => (T.2.2.1 b (hb.trans_le F.1.2.1)).1
  have s2 : ∑ k ∈ range nT, (∑ s ∈ range nK, if fTerm (kFr s) = k then kE s else 0) * ip e (mul (term k) e) = ∑ s ∈ range nK, kE s * fE (kFr s) e :=
    lc_scatter kE (fun k => ip e (mul (term k) e)) fun s hs => (T.2.2.1 _ (K.2.2.1 s hs).2.1).1
  simp only [loc_lc, cB, cC, if_true, sub_mul, add_mul, sum_add_distrib, sum_sub_distrib, s1, s2, mul_assoc (omega / 2), ← mul_sum] at a
  --> a : -(kappa - omega / 2 * self0) * (ip e) e ≤ ∑ x ∈ range nT, potV x * (ip e) ((mul (term x)) e) + ∑ x ∈ range nT, pV x * (ip e) ((mul (term x)) e) - omega / 2 * ∑ i ∈ range nT, selfV i * (ip e) ((mul (term i)) e) - ∑ b ∈ range nBl, bE b * fE b e - ∑ s ∈ range nK, kE s * fE (kFr s) e
  simp only [mul_add, sum_add_distrib, s0] at c
  --> c : … ≤ ∑ x ∈ range nT, pV x * (wk (term x) e / (2 * TP x 0)) + ∑ j ∈ range nP, pW j * ((ip (term (pI j))) e ^ 2 / giP (TP (pI j)))
  rw [b', cB, if_neg one_ne_zero] at b
  --> b : -thetaP * ∫ (x : Space), gradSq e.f x ≤ -2 * ∑ k ∈ range nT, pV k * (wk (term k) e / (2 * TP k 0))
  simp only [loc_lc, kin_self]; /-> ⊢ omega / 2 * (self0 * (ip e) e + ∑ k ∈ range nT, selfV k * (ip e) ((mul (term k)) e)) + ∑ b ∈ range nBl, bE b * fE b e + ∑ s ∈ range nK, kE s * fE (kFr s) e ≤ thetaP * ((∫ (x : Space), gradSq e.f x) / 2) + kappa * (ip e) e + ∑ k ∈ range nT, potV k * (ip e) ((mul (term k)) e) + … -/ linarith
end Pot
end PA
end
end

-- Module Last
def Last.Facts : Prop :=
  (((0 : ℝ) < Numerics.«theta») ∧ (((0 : ℕ) < Numerics.«nB») ∧ (((0 : ℝ) < Numerics.«thetaZ») ∧ (((0 : ℝ) ≤ Numerics.«kap0») ∧ (Numerics.«nV» ≤ Numerics.«nB»))))) ∧
  (Numerics.psd Numerics.«nV» fun «p» «q» : ℕ => ((Numerics.«Tm» «p» «q») - ((Numerics.«dl» «p» «q») * … (the rest restates the numerics in Lean)
section
/-! The lower bound for the free molecule. -/
noncomputable section
set_option maxHeartbeats 200000
namespace PA
open QM Finset Real
open Numerics hiding Acc

def app (n : ℕ) (a b : ℕ → ℝ) (i : ℕ) : ℝ := if i < n then a i else b (i - n)
def vm (n : ℕ) (x : ℕ → ℝ) (L : ℕ → ℕ → ℝ) (k : ℕ) : ℝ := ∑ i ∈ range n, x i * L i k
theorem lc_app {V} [AddCommGroup V] [Module ℝ V] {n m a b} {f g h : ℕ → V} (p : ∀ i < n, f i = g i) (q : ∀ i < m, f (n + i) = h i) :
    lc (n + m) (app n a b) f = lc n a g + lc m b h := by
  rw [lc, sum_range_add]; congr 1
  --> ⊢ ∑ x ∈ range n, app n a b x • f x = lc n a g
  · exact sc fun i hi => by rw [p i hi, app, if_pos hi]
  --> ⊢ ∑ x ∈ range m, app n a b (n + x) • f (n + x) = lc m b h
  · exact sc fun i hi => by simp [q i hi, app]
theorem sum_app {n m a b} {f g h : ℕ → ℝ} (p : ∀ i < n, f i = g i) (q : ∀ i < m, f (n + i) = h i) :
    ∑ i ∈ range (n + m), app n a b i * f i = ∑ i ∈ range n, a i * g i + ∑ i ∈ range m, b i * h i := lc_app p q
theorem bil_row {n m} (A x y) : bil n m A x y = ∑ i ∈ range n, x i * ∑ j ∈ range m, y j * A i j := by rw [← bil_flip, bil_col]
theorem bil_zero {n m} (x y) : bil n m (fun _ _ => 0) x y = 0 := by simp [bil]
theorem bil_appL {n m k a b y} (A B : ℕ → ℕ → ℝ) :
    bil (n + m) k (fun i j => if i < n then A i j else B (i - n) j) (app n a b) y = bil n k A a y + bil m k B b y := by
  simp only [bil_row]; /-> ⊢ (∑ i ∈ range (n + m), app n a b i * ∑ j ∈ range k, y j * …) = ∑ i ∈ range n, a i * ∑ j ∈ range k, y j * A i j + ∑ i ∈ range m, b i * ∑ j ∈ range k, y j * B i j -/ exact sum_app (fun i hi => by simp [hi]) fun i _ => by simp
theorem bil_appR {n m k a b y} (A B : ℕ → ℕ → ℝ) :
    bil k (n + m) (fun i j => if j < n then A i j else B i (j - n)) y (app n a b) = bil k n A y a + bil k m B y b := by
  simp only [bil_col]; /-> ⊢ (∑ j ∈ range (n + m), app n a b j * ∑ i ∈ range k, y i * …) = ∑ j ∈ range n, a j * ∑ i ∈ range k, y i * A i j + ∑ j ∈ range m, b j * ∑ i ∈ range k, y i * B i j -/ exact sum_app (fun i hi => by simp [hi]) fun i _ => by simp
theorem bil_mulR {n m k} (A B : ℕ → ℕ → ℝ) (x y) :
    bil n m (fun i j => ∑ r ∈ range k, A i r * B r j) x y = bil n k A x (vm m y fun j r => B r j) := by
  simp only [bil_sum, bil_outer]; rw [bil_col]; /-> ⊢ ∑ x_1 ∈ range k, (∑ i ∈ range n, x i * A i x_1) * ∑ j ∈ range m, y j * B x_1 j = ∑ j ∈ range k, vm m y (fun j r => B r j) j * ∑ i ∈ range n, x i * A i j -/ exact sc fun _ _ => mul_comm ..
theorem bil_mulL {n m k} (A B : ℕ → ℕ → ℝ) (x y) :
    bil n m (fun i j => ∑ r ∈ range k, A i r * B r j) x y = bil k m B (vm n x A) y := by
  simp only [bil_sum, bil_outer]; rw [bil_row]; /-> ⊢ ∑ x_1 ∈ range k, (∑ i ∈ range n, x i * A i x_1) * ∑ j ∈ range m, y j * B x_1 j = ∑ i ∈ range k, vm n x A i * ∑ j ∈ range m, y j * B i j -/ rfl
theorem bil_conj {n k} (L A : ℕ → ℕ → ℝ) (x) :
    bil n n (fun i j => ∑ p ∈ range k, L i p * ∑ q ∈ range k, A p q * L j q) x x = bil k k A (vm n x L) (vm n x L) := by
  rw [bil_mulL, bil_mulR]
theorem bil_vec {n m} {x x' y y' : ℕ → ℝ} (A) (p : ∀ i < n, x i = x' i) (q : ∀ i < m, y i = y' i) : bil n m A x y = bil n m A x' y' :=
  sc fun i hi => sc fun j hj => by rw [p i hi, q j hj]
theorem bil_dl (n c) (d : ℕ → ℝ) : bil n n (fun i j => dl i j * d i) c c = ∑ i ∈ range n, d i * c i ^ 2 := quad_dl ..
theorem bil_legendre {n} (J A : ℕ → ℕ → ℝ) (x) :
    bil n n (fun i j => -2 * J i j - ∑ p ∈ range n, J i p * ∑ q ∈ range n, A p q * J j q) x x =
      -2 * ∑ k ∈ range n, vm n x J k * x k - bil n n A (vm n x J) (vm n x J) := by
  rw [bil_sub, bil_conj, bil_mul, bil_col]; /-> ⊢ -2 * ∑ j ∈ range n, x j * ∑ i ∈ range n, x i * J i j - bil n n A (vm n x J) (vm n x J) = … -/ simp only [vm, mul_comm (x _) (∑ _ ∈ _, _)]
theorem lc_add {V} [AddCommGroup V] [Module ℝ V] (n) (a b : ℕ → ℝ) (u : ℕ → V) : lc n (fun i => a i + b i) u = lc n a u + lc n b u := by
  simp only [lc, add_smul, sum_add_distrib]

theorem bil_tri {A : ℕ → ℕ → ℝ} (sym : ∀ i j, A i j = A j i) (n x) :
    bil n n (fun i j => if j ≤ i then (2 - dl i j) * A i j else 0) x x = bil n n A x x := by
  rw [bil, sum_tri, bil, sum_tri]; refine sc fun i _ => congrArg₂ _ (by norm_num [dl_eq]) (sc fun j hj => ?_)
  --> i : ℕ;  x✝ : i < n;  j : ℕ;  hj : j < i
  --> ⊢ (x i * …) * x j + (x j * if i ≤ j then (2 - dl j i) * A j i else 0) * x i = x i * A i j * x j + x j * A j i * x i
  simp [dl_eq, hj.le, hj.ne', hj.not_ge, sym j i]; /-> ⊢ x i * (2 * A i j) * x j = x i * A i j * x j + x j * A i j * x i -/ ring
theorem Gp_comm (g h) : Gp g h = Gp h g := by
  unfold Gp FC; congr 1; swap; /-> ⊢ ∑ a ∈ range nV, FX g a * FX h a = ∑ a ∈ range nV, FX h a * FX g a -/ exact sc fun _ _ => mul_comm ..
  --> ⊢ 1 / (2 * π) * (FY g 4 * FY h 4 * sft (FY g 0 + FY h 0) ((FY g 1 - FY h 1) ^ 2 + (FY g 2 - FY h 2) ^ 2 + (FY g 3 - FY h 3) ^ 2)) = 1 / (2 * π) * (FY h 4 * FY g 4 * sft (FY h 0 + FY g 0) ((FY h 1 - FY g 1) ^ 2 + (FY h 2 - FY g 2) ^ 2 + (FY h 3 - FY g 3) ^ 2))
  congr 2; ring; /-> ⊢ sft (FY g 0 + FY h 0) ((FY g 1 - FY h 1) ^ 2 + (FY g 2 - FY h 2) ^ 2 + (FY g 3 - FY h 3) ^ 2) = sft (FY h 0 + FY g 0) ((FY h 1 - FY g 1) ^ 2 + (FY h 2 - FY g 2) ^ 2 + (FY h 3 - FY g 3) ^ 2) -/ congr 1 <;> ring
namespace Low
def sf (s j : ℕ) : Orb := if j < sL then sγ s j else 0
def kinA : BF := kin + kap0 • ip
theorem kinA_eq (u v) : kinA u v = kin u v + kap0 * ip u v := rfl
def Gr : BF := (1 / (2 * π)) • coul
theorem Gr_eq (u v) : Gr u v = 1 / (2 * π) * coul u v := rfl
def FF (k : ℕ) : Orb := FW k • G (FP k)
variable (T : Tab.Facts) (B : Baz.Facts) (P : _root_.Pot.Facts) (F : Last.Facts)
include T
theorem Tm_eq {p q} (hp : p < nB) (hq : q < nB) : Tm p q = kin (φ p) (φ q) := by
  rw [φ, φ, kin_G (T.1 p hp) (T.1 q hq), nsq]; /-> ⊢ Tm p q = giP (BP p + BP q) * (BP p 0 * BP q 0 / (BP p 0 + BP q 0)) * (3 - 2 * (BP p 0 * BP q 0 / (BP p 0 + BP q 0)) * ((cen (BP p) - cen (BP q)).ofLp 0 ^ 2 + (cen (BP p) - cen (BP q)).ofLp 1 ^ 2 + (cen (BP p) - cen (BP q)).ofLp 2 ^ 2)) -/ rfl
include F in
theorem project (u : Orb) : ∃ c e, u = lc nB c φ + e ∧ (∀ p, ¬p < nV → c p = 0) ∧ ∀ p < nV, kinA (φ p) e = 0 := by
  let ex (x : Fin nV → ℝ) (i : ℕ) : ℝ := if h : i < nV then x ⟨i, h⟩ else 0
  let M : Matrix (Fin nV) (Fin nV) ℝ := fun p q => kinA (φ p) (φ q)
  have m (x) (p : Fin nV) : M.mulVecLin x p = kinA (φ p) (lc nV (ex x) φ) := by
    rw [lcR, sum_range, Matrix.mulVecLin_apply, Matrix.mulVec, dotProduct]; /-> ⊢ ∑ i, M p i * x i = ∑ i, ex x ↑i * (kinA (φ ↑p)) (φ ↑i) -/ exact sum_congr rfl fun q _ => by simp [ex, M, mul_comm]
  obtain ⟨x, hx⟩ := (LinearMap.injective_iff_surjective (f := M.mulVecLin)).1 ((injective_iff_map_eq_zero _).2 fun x h => by
    --> x : Fin nV → ℝ;  h : M.mulVecLin x = 0  ⊢ x = 0
    have := quad_le F.2.1 (ex x)
    --> this : quad nV (fun i j => dl i j * 1e-15) (ex x) ≤ quad nV Tm (ex x)
    rw [quad_dl, quad_congr (n := nV) (A := Tm) fun p hp q hq => Tm_eq T (hp.trans_le F.1.2.2.2.2) (hq.trans_le F.1.2.2.2.2), quad_lc] at this
    --> this : ∑ i ∈ range nV, 1e-15 * ex x i ^ 2 ≤ (kin (lc nV (ex x) φ)) (lc nV (ex x) φ)
    replace this := this.trans (show _ ≤ kinA (lc nV (ex x) φ) (lc nV (ex x) φ) from le_add_of_nonneg_right (mul_nonneg F.1.2.2.2.1 (ip_nonneg _)))
    --> this : ∑ i ∈ range nV, 1e-15 * ex x i ^ 2 ≤ (kinA (lc nV (ex x) φ)) (lc nV (ex x) φ)
    rw [← toL (t := fun _ => 0) fun p hp => by rw [← m x ⟨p, hp⟩, h]; rfl] at this
    --> this : ∑ i ∈ range nV, 1e-15 * ex x i ^ 2 ≤ ∑ i ∈ range nV, ex x i * 0
    simp only [mul_zero, sum_const_zero] at this
    --> this : ∑ i ∈ range nV, 1e-15 * ex x i ^ 2 ≤ 0
    ext i
    --> i : Fin nV  ⊢ x i = 0 i
    have := (sum_eq_zero_iff_of_nonneg fun _ _ => by positivity).1 (le_antisymm this (by positivity)) i (mem_range.2 i.2)
    --> this : 1e-15 * ex x ↑i ^ 2 = 0
    norm_num [ex] at this; exact this) fun p => kinA (φ p) u
  --> x : Fin nV → ℝ;  hx : M.mulVecLin x = fun p => (kinA (φ ↑p)) u
  exact ⟨ex x, u - lc nV (ex x) φ, by rw [show lc nB (ex x) φ = lc nV (ex x) φ from
    (sum_subset (range_mono F.1.2.2.2.2) fun k _ b => by simp [ex, mt mem_range.2 b]).symm]; abel, fun _ h => dif_neg h,
    fun p hp => by rw [map_sub, ← m x ⟨p, hp⟩, hx, sub_self]⟩

include B in
theorem site {s} (hs : s < 6) {c e u} (hu : u = lc nB c φ + e) : ∃ x : ℕ → ℝ,
    bil sn sn (sH1 s) (fun p => ip (so s p) u) (fun p => ip (so s p) u) + 2 * bil sL sn (sMf s) (fun k => ip (sg s k) u) (fun p => ip (so s p) u) -
      bil sL sL (sN s) (fun k => ip (sg s k) u) (fun k => ip (sg s k) u) =
    bil nB nB (fun p q => ∑ a ∈ range sn, sU s a p * sHU s a q) (ov u) (ov u) +
      bil nB nB (fun p q => 2 * ∑ a ∈ range sn, zQ s a p * sU s a q) c (ov u) +
      bil zn zn (zCs s) x x + 2 * bil zn nB (zVs s) x c + 2 * ip (lc zn x (sf s)) e + 2 * bil zn nB (zYs s) x (ov e) := by
  obtain ⟨o, ho⟩ : ∃ o : ℕ → ℝ, ∀ p, ip (so s p) u = o p := ⟨_, fun _ => rfl⟩
  have N : bil sL sL (sN s) (fun k => ip (sg s k) u) (fun k => ip (sg s k) u) = _ := bil_legendre (sJ s) (sGt s) _
  --> N : (bil sL sL (sN s) (fun k => (ip (sg s k)) u) fun k => (ip (sg s k)) u) = -2 * ∑ k ∈ range sL, vm sL (fun k => (ip (sg s k)) u) (sJ s) k * (ip (sg s k)) u - bil sL sL (sGt s) (vm sL (fun k => (ip (sg s k)) u) (sJ s)) (vm sL (fun k => (ip (sg s k)) u) (sJ s))
  generalize vm sL (fun k => ip (sg s k) u) (sJ s) = z at N
  --> z : ℕ → ℝ;  N : … = -2 * ∑ k ∈ range sL, z k * (ip (sg s k)) u - bil sL sL (sGt s) z z
  obtain ⟨g, hg⟩ : ∃ g : ℕ → ℝ, ∀ k, g k = z k + ∑ p ∈ range sn, o p * sMf s k p := ⟨_, fun _ => rfl⟩
  let h (p) := -∑ k ∈ range sL, g k * sAl s k p
  obtain ⟨x, hx⟩ : ∃ x, x = app (sL + sn) (app sL g h) o := ⟨_, rfl⟩
  have sp {f : ℕ → ℝ} (f1 f2 f3 : ℕ → ℝ) (d : ∀ j, f j = if j < sL then f1 j else if j < sL + sn then f2 (j - sL) else f3 (j - (sL + sn))) :
      ∑ j ∈ range zn, x j * f j = ∑ k ∈ range sL, g k * f1 k + ∑ p ∈ range sn, h p * f2 p + ∑ p ∈ range sn, o p * f3 p := by
    rw [hx, zn, sum_app (g := f) (h := f3) (fun _ _ => rfl) fun i _ => by rw [d, if_neg (by omega)]; /-> i : ℕ;  x✝ : i < sn  ⊢ (if sL + sn + i < sL + sn then f2 (sL + sn + i - sL) else f3 (sL + sn + i - (sL + sn))) = f3 i -/ simp,
      sum_app (g := f1) (h := f2) (fun i hi => by simp [d, hi]) fun i hi => by simp [d, hi]]
  refine ⟨x, ?_⟩
  have us (a) : ∑ p ∈ range nB, c p * sUS s a p = ip (so s a) (lc nB c φ) := toR fun p hp => toL fun q hq => Sm_eq T hq hp
  have uo (w a) : ∑ p ∈ range nB, ov w p * sU s a p = ip (so s a) w := ov_sum ..
  have e1 : bil nB nB (fun p q => ∑ a ∈ range sn, sU s a p * sHU s a q) (ov u) (ov u) = bil sn sn (sH1 s) o o - zLam * ∑ p ∈ range sn, o p ^ 2 := by
    rw [bil_mulL]; unfold sHU; rw [bil_sub, bil_mulR, bil_mul, bil_row (sU s)]; unfold vm; /-> ⊢ (bil sn sn (sH1 s) (fun k => ∑ i ∈ range nB, ov u i * (fun p a => sU s a p) i k) fun k => ∑ i ∈ range nB, ov u i * (fun j r => sU s r j) i k) - zLam * ∑ i ∈ range sn, (∑ i_1 ∈ range nB, ov u i_1 * (fun p a => sU s a p) i_1 i) * ∑ j ∈ range nB, ov u j * sU s i j = … -/ simp only [uo, ho, sq]
  have e2 : bil nB nB (fun p q => 2 * ∑ a ∈ range sn, zQ s a p * sU s a q) c (ov u) = 2 * ∑ a ∈ range sn, o a * ∑ p ∈ range nB, c p * zQ s a p := by
    rw [bil_mul]; /-> ⊢ 2 * bil nB nB (fun p q => ∑ a ∈ range sn, zQ s a p * sU s a q) c (ov u) = … -/ simp only [bil_sum, bil_outer, uo, ho, mul_comm (o _)]
  have e3 : bil zn zn (zCs s) x x = bil sL sL (sGt s) z z + zLam * ∑ p ∈ range sn, o p ^ 2 := by
    unfold zCs zGL; rw [bil_add, bil_add, bil_conj, bil_dl, bil_mul, bil_sum, sum_eq_zero, mul_zero, add_zero]
    --> ⊢ bil sL sL (sGt s) (vm zn x (zLz s)) (vm zn x (zLz s)) + ∑ i ∈ range zn, (if i < sL + sn then 0 else zLam) * x i ^ 2 = …
    · have v (k) (hk : k < sL) : vm zn x (zLz s) k = z k :=
        (sp (dl k) (fun _ => 0) (-sMf s k ·) fun _ => rfl).trans (by simp [dl_eq, hk, hg])
      rw [bil_vec _ v v, zn, sum_range_add, sum_eq_zero fun i hi => by simp [mem_range.1 hi]]; /-> ⊢ bil sL sL (sGt s) z z + (0 + ∑ x_1 ∈ range sn, (if sL + sn + x_1 < sL + sn then 0 else zLam) * x (sL + sn + x_1) ^ 2) = … -/ simp [hx, app, mul_sum]
    --> ⊢ ∀ x_1 ∈ range sn, bil zn zn (fun i j => zLo s i x_1 * zLo s j x_1) x x = 0
    · intro p hp
      --> p : ℕ;  hp : p ∈ range sn  ⊢ bil zn zn (fun i j => zLo s i p * zLo s j p) x x = 0
      rw [bil_outer, sp (f := (zLo s · p)) (sAl s · p) (dl p) (fun _ => 0) fun _ => rfl]; /-> ⊢ (∑ k ∈ range sL, g k * sAl s k p + ∑ p_1 ∈ range sn, h p_1 * dl p p_1 + ∑ p ∈ range sn, o p * 0) * (∑ k ∈ range sL, g k * sAl s k p + ∑ p_1 ∈ range sn, h p_1 * dl p p_1 + ∑ p ∈ range sn, o p * 0) = 0 -/ simp [dl_eq, mem_range.1 hp, h]
  have e4 : bil zn nB (zVs s) x c = ip (lc sL g (sγ s)) (lc nB c φ) + ip (lc sn h (so s)) (lc nB c φ) - ∑ a ∈ range sn, o a * ∑ p ∈ range nB, c p * zQ s a p := by
    rw [bil_row, sp (fun k => ip (sγ s k) (lc nB c φ)) (fun a => ip (so s a) (lc nB c φ)) (fun a => -∑ p ∈ range nB, c p * zQ s a p), lcL, lcL]
    --> ⊢ ∑ k ∈ range sL, g k * (ip (sγ s k)) (lc nB c φ) + ∑ p ∈ range sn, h p * (ip (so s p)) (lc nB c φ) + ∑ p ∈ range sn, o p * -∑ p_1 ∈ range nB, c p_1 * zQ s p p_1 = ∑ i ∈ range sL, g i * (ip (sγ s i)) (lc nB c φ) + ∑ i ∈ range sn, h i * (ip (so s i)) (lc nB c φ) - …
    · simp only [mul_neg, sum_neg_distrib]; /-> ⊢ … + -∑ x ∈ range sn, o x * ∑ p ∈ range nB, c p * zQ s x p = … -/ ring
    --> ⊢ ∀ (j : ℕ), ∑ j_1 ∈ range nB, c j_1 * zVs s j j_1 = if j < sL then (ip (sγ s j)) (lc nB c φ) else if j < sL + sn then (ip (so s (j - sL))) (lc nB c φ) else -∑ p ∈ range nB, c p * zQ s (j - (sL + sn)) p
    intro j; unfold zVs; split_ifs with a
    --> j : ℕ;  a : j < sL  ⊢ ∑ x ∈ range nB, c x * sGB s j x = (ip (sγ s j)) (lc nB c φ)
    exacts [toR fun p hp => Site.GB_eq T B hs a hp, us _, by simp only [mul_neg, sum_neg_distrib]]
  have e5 : ip (lc zn x (sf s)) e = ip (lc sL g (sγ s)) e := by
    rw [lcL, lcL, sp (fun k => ip (sγ s k) e) (fun _ => 0) (fun _ => 0) fun j => by unfold sf; split_ifs <;> simp]; /-> ⊢ ∑ k ∈ range sL, g k * (ip (sγ s k)) e + ∑ p ∈ range sn, h p * 0 + ∑ p ∈ range sn, o p * 0 = ∑ i ∈ range sL, g i * (ip (sγ s i)) e -/ simp
  have e6 : bil zn nB (zYs s) x (ov e) = ip (lc sn h (so s)) e := by
    rw [bil_row, lcL, sp (fun _ => 0) (fun a => ip (so s a) e) (fun _ => 0) fun j => by unfold zYs; split_ifs <;> simp [uo]]; /-> ⊢ ∑ k ∈ range sL, g k * 0 + ∑ p ∈ range sn, h p * (ip (so s p)) e + ∑ p ∈ range sn, o p * 0 = ∑ i ∈ range sn, h i * (ip (so s i)) e -/ simp
  have e7 : ∑ k ∈ range sL, z k * ip (sg s k) u + bil sL sn (sMf s) (fun k => ip (sg s k) u) o = ip (lc sL g (sγ s)) u + ip (lc sn h (so s)) u := by
    have : lc sn h (so s) = -lc sL g fun k => lc sn (sAl s k) (so s) := by rw [lc_lc]; /-> ⊢ lc sn h (so s) = -lc sn (fun j => ∑ i ∈ range sL, g i * sAl s i j) (so s) -/ simp only [lc, h, neg_smul, sum_neg_distrib]
    rw [this, map_neg, LinearMap.neg_apply, lcL, lcL, bil_row, ← sub_eq_add_neg, ← sum_sub_distrib, ← sum_add_distrib]
    --> ⊢ ∑ x ∈ range sL, (z x * (ip (sg s x)) u + (ip (sg s x)) u * ∑ j ∈ range sn, o j * sMf s x j) = ∑ x ∈ range sL, (g x * (ip (sγ s x)) u - g x * (ip (lc sn (sAl s x) (so s))) u)
    exact sc fun k _ => by simp only [hg, sg, map_sub, LinearMap.sub_apply]; /-> k : ℕ;  x✝ : k < sL  ⊢ z k * ((ip (sγ s k)) u - (ip (lc sn (sAl s k) (so s))) u) + ((ip (sγ s k)) u - (ip (lc sn (sAl s k) (so s))) u) * ∑ j ∈ range sn, o j * sMf s k j = (z k + ∑ j ∈ range sn, o j * sMf s k j) * (ip (sγ s k)) u - (z k + ∑ j ∈ range sn, o j * sMf s k j) * (ip (lc sn (sAl s k) (so s))) u -/ ring
  have d (w) : ip w u = ip w (lc nB c φ) + ip w e := by rw [hu, map_add]
  simp only [ho]; /-> ⊢ (((bil sn sn (sH1 s) (fun p => o p) fun p => o p) + 2 * bil sL sn (sMf s) (fun k => (ip (sg s k)) u) fun p => o p) - …) = … -/ linarith [d (lc sL g (sγ s)), d (lc sn h (so s))]

include B P F
theorem FP_pos {k} (hk : k < nB + nZ + nP) : 0 < FP k 0 := by
  unfold FP; dsimp only; split_ifs with a b c
  --> a : k < nB  ⊢ 0 < BP k 0
  · exact T.1 k a
  --> a : ¬k < nB;  b : k - nB < 6 * zn;  c : (k - nB) % zn < sL
  --> ⊢ 0 < sP ((k - nB) / zn) ((k - nB) % zn) 0
  · exact ((B.1 _ (Nat.div_lt_of_lt_mul (by omega))).2 _ c).1
  --> a : ¬k < nB;  b : k - nB < 6 * zn;  c : ¬(k - nB) % zn < sL  ⊢ 0 < BP 0 0
  · exact T.1 0 F.1.2.1
  --> a : ¬k < nB;  b : ¬k - nB < 6 * zn  ⊢ 0 < TP (pI (k - nB - 6 * zn)) 0
  · exact T.2.1 _ (P.2.2.1 _ (by unfold nZ at hk; omega)).1
omit T B P F in
theorem FF_φ {p} (hp : p < nB) : FF p = φ p := by rw [FF, FW, if_pos hp, one_smul]; congr 1; ext; /-> ⊢ FP p x✝ = BP p x✝ -/ exact if_pos hp
theorem FC_eq {g h} (hg : g < nB + nZ + nP) (hh : h < nB + nZ + nP) : FC g h = Gr (FF g) (FF h) := by
  rw [Gr_eq, FC]; congr 1
  --> ⊢ FY g 4 * FY h 4 * sft (FY g 0 + FY h 0) ((FY g 1 - FY h 1) ^ 2 + (FY g 2 - FY h 2) ^ 2 + (FY g 3 - FY h 3) ^ 2) = (coul (FF g)) (FF h)
  simp only [FF, map_smul, LinearMap.smul_apply, coul_G (FP_pos T B P F hg) (FP_pos T B P F hh), nsq]; simp [FY, cen, giP]; ring
theorem green {e} (he : ∀ p < nV, kinA (φ p) e = 0) {θ : ℝ} (hθ : 0 < θ) {n} {ι : ℕ → ℕ} (hι : ∀ k < n, ι k < nB + nZ + nP) (z) :
    0 ≤ 2 * ip (lc n z (fun k => FF (ι k))) e + θ * kin e e + 1 / θ * bil n n (fun g h => Gp (ι g) (ι h)) z z := by
  have le : nV ≤ nB := F.1.2.2.2.2
  let χ (a) := lc (a + 1) (XT a) φ
  have pos {k} (hk : k < n) := FP_pos T B P F (hι k hk)
  --> pos : ∀ {k : ℕ}, k < n → 0 < FP (ι k) 0
  have x (a) (ha : a < nV) : ∑ k ∈ range n, z k * FX (ι k) a = (ip + kap0 • Gr) (lc n z fun k => FF (ι k)) (χ a) := toL fun k hk => toR fun p hp => by
    --> a : ℕ;  ha : a < nV;  k : ℕ;  hk : k < n;  p : ℕ;  hp : p < a + 1
    --> ⊢ FS (ι k) p = ((ip + kap0 • Gr) (FF (ι k))) (φ p)
    rw [FS, FC_eq T B P F (hι k hk) (by omega), FF_φ (p := p) (by omega)]
    --> ⊢ FW (ι k) * gi (FP (ι k) 0 + BP p 0) (FP (ι k) 1 + BP p 1) (FP (ι k) 2 + BP p 2) (FP (ι k) 3 + BP p 3) (FP (ι k) 4 + BP p 4) + kap0 * (Gr (FF (ι k))) (φ p) = ((ip + kap0 • Gr) (FF (ι k))) (φ p)
    refine congrArg (· + _) ?_
    --> ⊢ … = (ip (FF (ι k))) (φ p)
    rw [FF, map_smul, LinearMap.smul_apply, φ, ip_G (pos hk) (T.1 p (by omega))]; /-> ⊢ … = FW (ι k) • giP (FP (ι k) + BP p) -/ rfl
  unfold Gp
  --> ⊢ 0 ≤ … + 1 / θ * bil n n (fun g h => FC (ι g) (ι h) - ∑ a ∈ range nV, FX (ι g) a * FX (ι h) a) z z
  rw [bil_sub, bil_sum, bil_lc (A := fun g h => FC (ι g) (ι h)) Gr fun g hg h hh => FC_eq T B P F (hι g hg) (hι h hh),
    sc (n := nV) fun a ha => by rw [bil_outer, x a ha]]
  --> ⊢ 0 ≤ … + 1 / θ * ((Gr (lc n z fun g => FF (ι g))) (lc n z fun h => FF (ι h)) - ∑ i ∈ range nV, ((ip + kap0 • Gr) (lc n z fun k => FF (ι k))) (χ i) * ((ip + kap0 • Gr) (lc n z fun k => FF (ι k))) (χ i))
  generalize lc n z (fun k => FF (ι k)) = f
  --> f : Orb
  --> ⊢ 0 ≤ 2 * (ip f) e + θ * (kin e) e + 1 / θ * ((Gr f) f - ∑ i ∈ range nV, ((ip + kap0 • Gr) f) (χ i) * ((ip + kap0 • Gr) f) (χ i))
  have g := gram_le (B := kin + (2 * kap0) • ip + kap0 ^ 2 • Gr) (u := χ) (d := fun _ => 1) F.2.2.1
    (fun a ha b hb => toL fun p hp => toR fun q hq => by
      --> a : ℕ;  ha : a < nV;  b : ℕ;  hb : b < nV;  p : ℕ;  hp : p < a + 1;  q : ℕ;  hq : q < b + 1
      --> ⊢ Mm p q = ((kin + (2 * kap0) • ip + kap0 ^ 2 • Gr) (φ p)) (φ q)
      have hp : p < nB := by omega
      have hq : q < nB := by omega
      rw [Mm, Tm_eq T hp hq, Sm_eq T hp hq, FC_eq T B P F (by omega) (by omega), FF_φ hp, FF_φ hq]; rfl) fun a => (ip + kap0 • Gr) f (χ a)
  --> g : ((kin + (2 * kap0) • ip + kap0 ^ 2 • Gr) (lc nV (fun a => ((ip + kap0 • Gr) f) (χ a)) χ)) (lc nV (fun a => ((ip + kap0 • Gr) f) (χ a)) χ) ≤ ∑ i ∈ range nV, 1 * ((ip + kap0 • Gr) f) (χ i) ^ 2
  simp only [one_mul, sq] at g
  --> g : ((kin + (2 * kap0) • ip + (kap0 * kap0) • Gr) …) … ≤ ∑ x ∈ range nV, ((ip + kap0 • Gr) f) (χ x) * ((ip + kap0 • Gr) f) (χ x)
  rw [← lcR] at g ⊢
  --> g : … ≤ ((ip + kap0 • Gr) f) (lc nV (fun x => ((ip + kap0 • Gr) f) (χ x)) χ)
  --> ⊢ 0 ≤ 2 * (ip f) e + θ * (kin e) e + 1 / θ * ((Gr f) f - ((ip + kap0 • Gr) f) (lc nV (fun i => ((ip + kap0 • Gr) f) (χ i)) χ))
  have o : kinA (lc nV (fun a => (ip + kap0 • Gr) f (χ a)) χ) e = 0 := by
    rw [← toL fun a ha => toL fun p hp => (he p (by omega)).symm]; /-> ⊢ ∑ i ∈ range nV, ((ip + kap0 • Gr) f) (χ i) * ∑ i_1 ∈ range (i + 1), XT i i_1 * 0 = 0 -/ simp
  generalize lc nV (fun a => (ip + kap0 • Gr) f (χ a)) χ = w at *
  --> w : Orb;  g : ((kin + (2 * kap0) • ip + (kap0 * kap0) • Gr) w) w ≤ ((ip + kap0 • Gr) f) w
  --> o : (kinA w) e = 0  ⊢ 0 ≤ 2 * (ip f) e + θ * (kin e) e + 1 / θ * ((Gr f) f - ((ip + kap0 • Gr) f) w)
  rw [kinA_eq, add_eq_zero_iff_eq_neg] at o
  --> o : (kin w) e = -(kap0 * (ip w) e)
  have d := dual (f - kap0 • w) (w - θ • e)
  --> d : 2 * (ip (f - kap0 • w)) (w - θ • e) ≤ (coul (f - kap0 • w)) (f - kap0 • w) / (2 * π) + (kin (w - θ • e)) (w - θ • e)
  simp only [map_sub, map_smul, LinearMap.sub_apply, LinearMap.add_apply, LinearMap.smul_apply, smul_eq_mul, kin_comm e w, coul_comm w f, o, Gr_eq] at d g ⊢
  --> g : (kin w) w + 2 * kap0 * (ip w) w + kap0 * kap0 * (1 / (2 * π) * (coul w) w) ≤ (ip f) w + kap0 * (1 / (2 * π) * (coul f) w)
  --> d : 2 * ((ip f) w - kap0 * (ip w) w - θ * ((ip f) e - kap0 * (ip w) e)) ≤ ((coul f) f - kap0 * (coul f) w - kap0 * ((coul f) w - kap0 * (coul w) w)) / (2 * π) + ((kin w) w - θ * -(kap0 * (ip w) e) - θ * (-(kap0 * (ip w) e) - θ * (kin e) e))
  --> ⊢ 0 ≤ 2 * (ip f) e + θ * (kin e) e + 1 / θ * (1 / (2 * π) * (coul f) f - ((ip f) w + kap0 * (1 / (2 * π) * (coul f) w)))
  refine le_of_mul_le_mul_left ?_ hθ
  --> ⊢ θ * 0 ≤ θ * (2 * (ip f) e + θ * (kin e) e + …)
  rw [mul_add, ← mul_assoc θ (1 / θ), mul_one_div_cancel hθ.ne']
  --> ⊢ θ * 0 ≤ θ * (2 * (ip f) e + θ * (kin e) e) + 1 * …
  simp only [div_eq_mul_inv] at d g ⊢; /-> d : … ≤ … * (2 * π)⁻¹ + …;  g : (kin w) w + 2 * kap0 * (ip w) w + kap0 * kap0 * (1 * (2 * π)⁻¹ * (coul w) w) ≤ (ip f) w + kap0 * (1 * (2 * π)⁻¹ * (coul f) w)  ⊢ θ * 0 ≤ θ * (2 * (ip f) e + θ * (kin e) e) + 1 * (1 * (2 * π)⁻¹ * (coul f) f - ((ip f) w + kap0 * (1 * (2 * π)⁻¹ * (coul f) w))) -/ linarith

omit T B P in
theorem big (c y z : ℕ → ℝ) {ζ} (h : ζ = app nB (fun p => y p + vm nB c Acy p + vm nZ z zY p) z) :
    1 / theta * bil (nB + nZ) (nB + nZ) Gp ζ ζ ≤ bil nB nB Numerics.Acc c c + 2 * bil nZ nB zV z c + bil nZ nZ zC z z + bil nB nB yG y y := by
  have p : 0 ≤ bil _ _ _ (app nB c ζ) (app nB c ζ) := F.2.2.2.2.1 _
  --> p : 0 ≤ bil (nB + (nB + nZ)) (nB + (nB + nZ)) (fun i j => bigCost i j + if j ≤ i then (2 - dl i j) * bigSym i j else 0) (app nB c ζ) (app nB c ζ)
  have off {i} (h : ¬LLon i = 1) (p) : LL i p = 0 := by
    simp only [LLon, ite_eq_left_iff, zero_ne_one, imp_false, not_not] at h
    --> h : ¬(i - nB < nB ∨ sL ≤ (i - nB - nB) % zn ∧ (i - nB - nB) % zn < sL + sn)
    unfold LL zY zYs; /-> ⊢ (if i < nB then -Acy i p else if i - nB < nB then dl p (i - nB) else -if (i - nB - nB) % zn < sL then 0 else if (i - nB - nB) % zn < sL + sn then sU ((i - nB - nB) / zn) ((i - nB - nB) % zn - sL) p else 0) = 0 -/ split_ifs <;> first | omega | simp
  have s (i j) : bigSym i j = ∑ p ∈ range nB, LL i p * ∑ q ∈ range nB, yG p q * LL j q -
      if i < nB then 0 else if j < nB then 0 else 1 / theta * Gp (i - nB) (j - nB) := by
    rw [bigSym]; congr 1
    --> ⊢ (if LLon i = 1 ∧ LLon j = 1 then ∑ p ∈ range nB, LL i p * yGL j p else 0) = …
    by_cases a : LLon i = 1; swap; /-> a : ¬LLon i = 1 -/ simp [off a]
    --> a : LLon i = 1
    by_cases b : LLon j = 1; swap; /-> b : ¬LLon j = 1 -/ simp [b, off b]
    --> b : LLon j = 1
    simp [a, b, yGL]
  have sym (i j) : bigSym i j = bigSym j i := by
    rw [s, s]; congr 1
    --> ⊢ ∑ p ∈ range nB, LL i p * ∑ q ∈ range nB, yG p q * LL j q = ∑ p ∈ range nB, LL j p * ∑ q ∈ range nB, yG p q * LL i q
    · simp only [mul_sum]; rw [sum_comm]; /-> ⊢ ∑ y ∈ range nB, ∑ x ∈ range nB, LL i x * (yG x y * LL j y) = ∑ x ∈ range nB, ∑ i_1 ∈ range nB, LL j x * (yG x i_1 * LL i i_1) -/ exact sc fun p _ => sc fun q _ => by rw [yG, max_comm, min_comm, yG]; /-> p : ℕ;  x✝¹ : p < nB;  q : ℕ;  x✝ : q < nB  ⊢ LL i q * (yG0 (max p q) (min p q) * LL j p) = LL j p * (yG0 (max p q) (min p q) * LL i q) -/ ring
    --> ⊢ (if i < nB then 0 else if j < nB then 0 else 1 / theta * Gp (i - nB) (j - nB)) = if j < nB then 0 else if i < nB then 0 else 1 / theta * Gp (j - nB) (i - nB)
    rw [Gp_comm]; /-> ⊢ (if i < nB then 0 else if j < nB then 0 else 1 / theta * Gp (j - nB) (i - nB)) = … -/ split_ifs <;> rfl
  have t := bil_tri sym
  --> t : ∀ (n : ℕ) (x : ℕ → ℝ), bil n n (fun i j => if j ≤ i then (2 - dl i j) * bigSym i j else 0) x x = bil n n bigSym x x
  have v (p) (hp : p < nB) : vm (nB + (nB + nZ)) (app nB c ζ) LL p = y p := by
    rw [vm, sum_app (g := (-Acy · p)) (fun i hi => by rw [LL, if_pos hi]) fun _ _ => rfl, h,
      sum_app (g := dl p) (h := (-zY · p)) (fun i hi => by simp [LL, hi]) fun i _ => by simp [LL]]
    --> ⊢ ∑ i ∈ range nB, c i * -Acy i p + (∑ i ∈ range nB, (y i + vm nB c Acy i + vm nZ z zY i) * dl p i + ∑ i ∈ range nZ, z i * -zY i p) = y p
    simp [dl_eq, hp, vm]
  rw [bil_add, t, bil_congr fun i _ j _ => s i j, bil_sub, bil_conj, bil_vec _ v v,
    bil_appL (fun _ _ => 0) fun i j => if j < nB then 0 else 1 / theta * Gp i (j - nB),
    bil_appR (fun _ _ => 0) fun i j => 1 / theta * Gp i j, bil_mul] at p
  --> p : 0 ≤ bil (nB + (nB + nZ)) (nB + (nB + nZ)) bigCost (app nB c ζ) (app nB c ζ) + (bil nB nB yG y y - (bil nB (nB + (nB + nZ)) (fun x x_1 => 0) c (app nB c ζ) + (bil (nB + nZ) nB (fun x x_1 => 0) ζ c + 1 / theta * bil (nB + nZ) (nB + nZ) Gp ζ ζ)))
  have k : bil (nB + (nB + nZ)) (nB + (nB + nZ)) bigCost (app nB c ζ) (app nB c ζ) = bil nB nB Numerics.Acc c c + 2 * bil nZ nB zV z c + bil nZ nZ zC z z := by
    unfold bigCost
    --> ⊢ bil (nB + (nB + nZ)) (nB + (nB + nZ)) (fun i j => if i < nB then if j < nB then Numerics.Acc i j else 0 else if i - nB < nB then 0 else if j < nB then 2 * zV (i - nB - nB) j else if j - nB < nB then 0 else zC (i - nB - nB) (j - nB - nB)) (app nB c ζ) (app nB c ζ) = …
    rw [h, bil_appL _ fun i j => if i < nB then 0 else if j < nB then 2 * zV (i - nB) j else if j - nB < nB then 0 else zC (i - nB) (j - nB - nB),
      bil_appL _ fun i j => if j < nB then 2 * zV i j else if j - nB < nB then 0 else zC i (j - nB - nB),
      bil_appR _ fun _ _ => 0, bil_appR _ fun i j => if j < nB then 0 else zC i (j - nB), bil_appR _ zC, bil_mul]
    --> ⊢ bil nB nB Numerics.Acc c c + bil nB (nB + nZ) (fun x x_1 => 0) c (app nB (fun p => y p + vm nB c Acy p + vm nZ z zY p) z) + (bil nB (nB + (nB + nZ)) (fun i j => 0) (fun p => y p + vm nB c Acy p + vm nZ z zY p) (app nB c (app nB (fun p => y p + vm nB c Acy p + vm nZ z zY p) z)) + (2 * bil nZ nB zV z c + ((bil nZ nB (fun i j => 0) z fun p => y p + vm nB c Acy p + vm nZ z zY p) + bil nZ nZ zC z z))) = …
    simp only [bil_zero]; /-> ⊢ bil nB nB Numerics.Acc c c + 0 + (0 + (2 * bil nZ nB zV z c + (0 + bil nZ nZ zC z z))) = … -/ ring
  simp only [bil_zero] at p; /-> p : 0 ≤ … + (bil nB nB yG y y - (0 + (0 + …))) -/ linarith

omit T B P F in
theorem flatten (x : ℕ → ℕ → ℝ) : ∃ z : ℕ → ℝ, (∀ y, bil nZ nB zY z y = ∑ s ∈ range 6, bil zn nB (zYs s) (x s) y) ∧
    (∀ y, bil nZ nB zV z y = ∑ s ∈ range 6, bil zn nB (zVs s) (x s) y) ∧
    bil nZ nZ zC z z = ∑ s ∈ range 6, bil zn zn (zCs s) (x s) (x s) ∧
    ∀ a, lc (nB + nZ) (app nB a z) FF = lc nB a φ + ∑ s ∈ range 6, lc zn (x s) (sf s) := by
  have r (A : ℕ → ℕ → ℕ → ℝ) (k y) : bil nZ k (fun m p => A (m / zn) (m % zn) p) (fun m => x (m / zn) (m % zn)) y = ∑ s ∈ range 6, bil zn k (A s) (x s) y :=
    sum_range_div_mod 6 zn fun s j => ∑ p ∈ range k, x s j * A s j p * y p
  refine ⟨fun m => x (m / zn) (m % zn), r _ _, r _ _, ?_, fun a => ?_⟩
  --> ⊢ (bil nZ nZ zC (fun m => x (m / zn) (m % zn)) fun m => x (m / zn) (m % zn)) = …
  · unfold zC
    --> ⊢ (bil nZ nZ (fun m n => if m / zn = n / zn then zCs (m / zn) (m % zn) (n % zn) else 0) (fun m => x (m / zn) (m % zn)) fun m => x (m / zn) (m % zn)) = …
    rw [r fun s j n => if s = n / zn then zCs s j (n % zn) else 0]
    --> ⊢ (∑ s ∈ range 6, bil zn nZ (fun j n => if s = n / zn then zCs s j (n % zn) else 0) (x s) fun m => x (m / zn) (m % zn)) = …
    refine sc fun s hs => sc fun i _ => (sum_range_div_mod 6 zn fun t j => x s i * (if s = t then zCs s i j else 0) * x t j).trans ?_
    --> s : ℕ;  hs : s < 6;  i : ℕ;  x✝ : i < zn
    --> ⊢ ∑ i_1 ∈ range 6, ∑ j ∈ range zn, (x s i * if s = i_1 then zCs s i j else 0) * x i_1 j = ∑ j ∈ range zn, x s i * zCs s i j * x s j
    simp [hs]
  --> a : ℕ → ℝ
  --> ⊢ lc (nB + nZ) (app nB a fun m => x (m / zn) (m % zn)) FF = lc nB a φ + ∑ s ∈ range 6, lc zn (x s) (sf s)
  rw [lc_app (g := φ) (h := fun m => sf (m / zn) (m % zn)) fun i hi => by rw [FF, FW, if_pos hi, one_smul]; congr 1; ext; /-> i : ℕ;  hi : i < nB;  x✝ : ℕ  ⊢ FP i x✝ = BP i x✝ -/ exact if_pos hi]
  --> ⊢ (lc nB a φ + lc nZ (fun m => x (m / zn) (m % zn)) fun m => sf (m / zn) (m % zn)) = …
  · congr 1; /-> ⊢ (lc nZ (fun m => x (m / zn) (m % zn)) fun m => sf (m / zn) (m % zn)) = ∑ s ∈ range 6, lc zn (x s) (sf s) -/ exact sum_range_div_mod 6 zn fun s j => x s j • sf s j
  --> ⊢ ∀ i < nZ, FF (nB + i) = sf (i / zn) (i % zn)
  · intro i (hi : i < 6 * zn); unfold FF FW FP sf; /-> i : ℕ;  hi : i < 6 * zn  ⊢ ((if nB + i < nB then 1 else if nB + i - nB < 6 * zn then if (nB + i - nB) % zn < sL then 1 else 0 else 1) • G fun d => have m := nB + i - nB; if nB + i < nB then BP (nB + i) d else if m < 6 * zn then if m % zn < sL then sP (m / zn) (m % zn) d else BP 0 d else TP (pI (m - 6 * zn)) d) = if i % zn < sL then sγ (i / zn) (i % zn) else 0 -/ by_cases h : i % zn < sL <;> simp [hi, h, sγ]
theorem poincare_rest {e} (he : ∀ p < nV, kinA (φ p) e = 0) :
    ∑ j ∈ range nP, pW j * (ip (term (pI j)) e ^ 2 / giP (TP (pI j))) ≤ thetaZ * kin e e := by
  have g := green T B P F he F.1.2.2.1 (n := nP) (ι := (nB + nZ + ·)) (fun _ _ => by omega) fun j => -(ip (term (pI j)) e / zD j)
  --> g : 0 ≤ 2 * (ip (lc nP (fun j => -((ip (term (pI j))) e / zD j)) fun k => FF (nB + nZ + k))) e + thetaZ * (kin e) e + 1 / thetaZ * bil nP nP (fun g h => Gp (nB + nZ + g) (nB + nZ + h)) (fun j => -((ip (term (pI j))) e / zD j)) fun j => -((ip (term (pI j))) e / zD j)
  have p : 0 ≤ bil _ _ _ _ _ := F.2.2.2.2.2.1 fun j => -(ip (term (pI j)) e / zD j)
  --> p : 0 ≤ bil nP nP (fun i j => dl i j * zD i - 1 / thetaZ * if j ≤ i then (2 - dl i j) * Gp (nB + nZ + i) (nB + nZ + j) else 0) (fun i => -((ip (term (pI i))) e / zD i)) fun j => -((ip (term (pI j))) e / zD j)
  rw [bil_sub, bil_dl, bil_mul, bil_tri (A := fun i j => Gp (nB + nZ + i) (nB + nZ + j)) fun _ _ => Gp_comm ..] at p
  --> p : 0 ≤ ∑ i ∈ range nP, zD i * (-((ip (term (pI i))) e / zD i)) ^ 2 - 1 / thetaZ * bil nP nP (fun i j => Gp (nB + nZ + i) (nB + nZ + j)) … fun i => -((ip (term (pI i))) e / zD i)
  have f (j) : FF (nB + nZ + j) = term (pI j) := by rw [add_assoc]; unfold FF FW FP nZ; /-> ⊢ ((if nB + (6 * zn + j) < nB then 1 else if nB + (6 * zn + j) - nB < 6 * zn then if (nB + (6 * zn + j) - nB) % zn < sL then 1 else 0 else 1) • G fun d => have m := nB + (6 * zn + j) - nB; if nB + (6 * zn + j) < nB then BP (nB + (6 * zn + j)) d else if m < 6 * zn then if m % zn < sL then sP (m / zn) (m % zn) d else BP 0 d else TP (pI (m - 6 * zn)) d) = term (pI j) -/ simp [term]
  simp only [f] at g
  --> g : 0 ≤ 2 * (ip (lc nP … fun k => term (pI k))) e + thetaZ * (kin e) e + …
  have pc : ∑ j ∈ range nP, zD j * (-(ip (term (pI j)) e / zD j)) ^ 2 + 2 * ip (lc nP (fun j => -(ip (term (pI j)) e / zD j)) fun j => term (pI j)) e +
      ∑ j ∈ range nP, pW j * (ip (term (pI j)) e ^ 2 / giP (TP (pI j))) = 0 := by
    rw [lcL, mul_sum]; simp only [← sum_add_distrib]; refine sum_eq_zero fun j hj => ?_
    --> j : ℕ;  hj : j ∈ range nP  ⊢ … + 2 * (-((ip (term (pI j))) e / zD j) * (ip (term (pI j))) e) + … = 0
    obtain ⟨a, b⟩ := P.2.2.1 j (mem_range.1 hj)
    --> a : pI j < nT;  b : 0 < pW j
    have := giP_pos (T.2.1 _ a)
    --> this : 0 < giP (TP (pI j))
    rw [show zD j = giP (TP (pI j)) / pW j from rfl]; field_simp; /-> ⊢ pW j * (ip (term (pI j))) e ^ 2 * (1 + -2 + 1) = giP (TP (pI j)) * 0 -/ ring
  linarith

theorem state (R : Rad.Facts) (A : Act.Facts) (E : Env.Facts) (K : _root_.Kay.Facts) (S : St) : lowE ≤ (molecule 46 23 nuclei).energy S.ψ := by
  obtain ⟨q, hq, bq⟩ := Kay.bound T R E K S
  --> q : Orb → ℝ;  hq : Ab S (S.mean long + kConst + kLoss) q
  --> bq : ∀ (c : ℕ → ℝ) (e u : Orb), u = lc nB c φ + e → (ip u) ((mul (lc nT harV term)) u) - 1 / 2 * (ip u) ((mul (lc nT selfV term)) u) + bil nB nB kA (ov u) (ov u) + bil nB nB kAvb c (ov u) + bil nB nB kAyb (ov e) (ov u) - omega / 2 * (self0 * (ip e) e + (ip e) ((mul (lc nT selfV term)) e)) - ∑ s ∈ range nK, kE s * fE (kFr s) e ≤ q u
  have s := Ab.sum fun s hs => (((Ex.pairing (sH1 s) S (so s) (so s)).add ((Ex.pairing (sMf s) S (sg s) (so s)).mul 2)).sub
    (Ex.pairing (sN s) S (sg s) (sg s))).ab.mono (Site.bound T B A hs S R) fun _ => le_rfl
  --> s : Ab S (∑ i ∈ range 6, (sConst i + ∑ i_1, ∑ j < i_1, S.mean fun x => share i (x i_1) (x j) * short (x i_1) (x j))) fun u => ∑ i ∈ range 6, (((bil sn sn (sH1 i) (fun i_1 => (ip (so i i_1)) u) fun j => (ip (so i j)) u) + 2 * bil sL sn (sMf i) (fun i_1 => (ip (sg i i_1)) u) fun j => (ip (so i j)) u) - bil sL sL (sN i) (fun i_1 => (ip (sg i i_1)) u) fun j => (ip (sg i j)) u)
  have o := Ab.sum (n := nO) fun i _ => (Ex.γ S (lc nB (oM i) φ) (lc nB (oM i) φ)).ab.mono (γ_le ..) fun _ => le_rfl
  --> o : Ab S (∑ i ∈ range nO, 2 * (ip (lc nB (oM i) φ)) (lc nB (oM i) φ)) fun u => ∑ i ∈ range nO, (ip (lc nB (oM i) φ)) u * (ip (lc nB (oM i) φ)) u
  have t := ((((((Ex.kin S).mul lamT).add ((Ex.norm S).mul kappa)).sub (Ex.loc S (lc nT nucV term))).ab.add hq).add s).add o
  have := t.nonneg ?_
  --> this : 0 ≤ (lamT * S.T + kappa * 46 - S.mean fun x => ∑ i, (lc nT nucV term).f (x i)) + (S.mean long + kConst + kLoss) + ∑ i ∈ range 6, (sConst i + ∑ i_1, ∑ j < i_1, S.mean fun x => share i (x i_1) (x j) * short (x i_1) (x j)) + ∑ i ∈ range nO, 2 * (ip (lc nB (oM i) φ)) (lc nB (oM i) φ)
  · have en := energy_ge T R S
    --> en : ((radE + lamT * S.T - S.mean fun x => ∑ i, (lc nT nucV term).f (x i)) + S.mean long + ∑ i, ∑ j < i, S.mean fun x => short (x i) (x j)) ≤ (molecule 46 23 nuclei).energy S.ψ
    have sh : ∑ s ∈ range 6, ∑ i, ∑ j ∈ Iio i, S.mean (fun x => share s (x i) (x j) * short (x i) (x j)) =
        ∑ i, ∑ j ∈ Iio i, S.mean fun x => short (x i) (x j) := by
      refine sum_comm.trans (sum_congr rfl fun i _ => sum_comm.trans (sum_congr rfl fun j _ => ?_))
      --> i : Fin 46;  x✝¹ : i ∈ univ;  j : Fin 46;  x✝ : j ∈ Iio i
      --> ⊢ (∑ x ∈ range 6, S.mean fun x_1 => share x (x_1 i) (x_1 j) * short (x_1 i) (x_1 j)) = S.mean fun x => short (x i) (x j)
      simp only [St.mean]
      --> ⊢ ∑ x ∈ range 6, ∫ (x_1 : Config 46), … * S.ψ x_1 ^ 2 = ∫ (x : Config 46), short (x i) (x j) * S.ψ x ^ 2
      rw [← integral_finsetSum _ fun s hs => (((share_slow (mem_range.1 hs) i j).mul (short_slow R i j)).weight.mul_rapid (by fun_prop)).integrable]
      --> ⊢ ∫ (a : Config 46), ∑ i_1 ∈ range 6, share i_1 (a i) (a j) * short (a i) (a j) * S.ψ a ^ 2 = …
      simp only [← sum_mul, share_sum, one_mul]
    have n (i) : ∑ p ∈ range nB, oM i p * ∑ q ∈ range nB, oM i q * Sm p q = ip (lc nB (oM i) φ) (lc nB (oM i) φ) :=
      toL fun p hp => toR fun q hq => Sm_eq T hp hq
    rw [sum_add_distrib, sh] at this; simp only [lowE, n]; /-> this : 0 ≤ … + (∑ x ∈ range 6, sConst x + ∑ i, ∑ j < i, S.mean fun x => short (x i) (x j)) + …  ⊢ radE - kConst - kLoss - ∑ s ∈ range 6, sConst s - kappa * 46 - ∑ x ∈ range nO, 2 * (ip (lc nB (oM x) φ)) (lc nB (oM x) φ) ≤ (molecule 46 23 nuclei).energy S.ψ -/ linarith
  --> ⊢ ∀ (u : Orb), 0 ≤ lamT * (kin u) u + kappa * (ip u) u - (ip u) ((mul (lc nT nucV term)) u) + q u + ∑ i ∈ range 6, (((bil sn sn (sH1 i) (fun i_1 => (ip (so i i_1)) u) fun j => (ip (so i j)) u) + 2 * bil sL sn (sMf i) (fun i_1 => (ip (sg i i_1)) u) fun j => (ip (so i j)) u) - bil sL sL (sN i) (fun i_1 => (ip (sg i i_1)) u) fun j => (ip (sg i j)) u) + ∑ i ∈ range nO, (ip (lc nB (oM i) φ)) u * (ip (lc nB (oM i) φ)) u
  clear t s o hq
  intro u
  --> u : Orb
  obtain ⟨c, e, hu, hc, he⟩ := project T F u
  --> c : ℕ → ℝ;  e : Orb;  hu : u = lc nB c φ + e;  hc : ∀ (p : ℕ), ¬p < nV → c p = 0
  --> he : ∀ p < nV, (kinA (φ p)) e = 0
  choose! x hx using fun s hs => site T B (s := s) hs hu
  --> x : ℕ → ℕ → ℝ
  obtain ⟨z, z1, z2, z3, z4⟩ := flatten x
  --> z : ℕ → ℝ;  z1 : ∀ (y : ℕ → ℝ), bil nZ nB zY z y = ∑ s ∈ range 6, bil zn nB (zYs s) (x s) y
  --> z2 : ∀ (y : ℕ → ℝ), bil nZ nB zV z y = ∑ s ∈ range 6, bil zn nB (zVs s) (x s) y
  --> z3 : bil nZ nZ zC z z = ∑ s ∈ range 6, bil zn zn (zCs s) (x s) (x s)
  --> z4 : ∀ (a : ℕ → ℝ), lc (nB + nZ) (app nB a z) FF = lc nB a φ + ∑ s ∈ range 6, lc zn (x s) (sf s)
  have y : 0 ≤ bil _ _ _ (ov e) (ov e) := F.2.2.2.1 _
  --> y : 0 ≤ bil nB nB (fun p q => Ayb p q - ∑ i ∈ range nYs, yO i p * yO i q + (-2 * yJ p q - ∑ r ∈ range nB, yJ p r * yGJ r q)) (ov e) (ov e)
  unfold yGJ at y; rw [bil_add, bil_legendre, bil_sub] at y
  --> y : 0 ≤ bil nB nB Ayb (ov e) (ov e) - bil nB nB (fun p q => ∑ i ∈ range nYs, yO i p * yO i q) (ov e) (ov e) + (-2 * ∑ k ∈ range nB, vm nB (ov e) yJ k * ov e k - bil nB nB yG (vm nB (ov e) yJ) (vm nB (ov e) yJ))
  have sq : 2 * bil nB nB (fun q p => ∑ i ∈ range nYs, yD i q * yO i p) c (ov e) ≤ bil nB nB (fun p q => ∑ i ∈ range nYs, yD i p * yD i q) c c +
      bil nB nB (fun p q => ∑ i ∈ range nYs, yO i p * yO i q) (ov e) (ov e) := by
    simp only [bil_sum, bil_outer]; rw [mul_sum, ← sum_add_distrib]
    --> ⊢ ∑ i ∈ range nYs, 2 * ((∑ i_1 ∈ range nB, c i_1 * yD i i_1) * ∑ j ∈ range nB, ov e j * yO i j) ≤ ∑ x ∈ range nYs, ((∑ i ∈ range nB, c i * yD x i) * ∑ i ∈ range nB, c i * yD x i + (∑ i ∈ range nB, ov e i * yO x i) * ∑ i ∈ range nB, ov e i * yO x i)
    exact sle fun i _ => (mul_assoc ..).ge.trans (by simpa only [sq] using two_mul_le_add_sq (∑ p ∈ range nB, c p * yD i p) (∑ p ∈ range nB, ov e p * yO i p))
  generalize vm nB (ov e) yJ = w at y
  --> w : ℕ → ℝ;  y : 0 ≤ … + (-2 * ∑ k ∈ range nB, w k * ov e k - bil nB nB yG w w)
  have b := big F c w z rfl
  --> b : 1 / theta * bil (nB + nZ) (nB + nZ) Gp (app nB (fun p => w p + vm nB c Acy p + vm nZ z zY p) z) (app nB (fun p => w p + vm nB c Acy p + vm nZ z zY p) z) ≤ bil nB nB Numerics.Acc c c + 2 * bil nZ nB zV z c + bil nZ nZ zC z z + bil nB nB yG w w
  have g := green T B P F he F.1.1 (n := nB + nZ) (ι := fun k => k) (fun _ _ => by omega) (app nB (fun p => w p + vm nB c Acy p + vm nZ z zY p) z)
  --> g : 0 ≤ 2 * (ip (lc (nB + nZ) (app nB (fun p => w p + vm nB c Acy p + vm nZ z zY p) z) fun k => FF k)) e + theta * (kin e) e + 1 / theta * bil (nB + nZ) (nB + nZ) (fun g h => Gp g h) (app nB (fun p => w p + vm nB c Acy p + vm nZ z zY p) z) (app nB (fun p => w p + vm nB c Acy p + vm nZ z zY p) z)
  have v (n x L) : ip (lc nB (vm n x L) φ) e = bil n nB L x (ov e) := by rw [← ov_sum, bil_col]; /-> ⊢ ∑ p ∈ range nB, ov e p * vm n x L p = ∑ j ∈ range nB, ov e j * ∑ i ∈ range n, x i * L i j -/ rfl
  have vw : ip (lc nB w φ) e = ∑ k ∈ range nB, w k * ov e k := lcL ..
  rw [z4, lc_add, lc_add] at g
  --> g : 0 ≤ 2 * (ip (lc nB w φ + lc nB (vm nB c Acy) φ + lc nB (vm nZ z zY) φ + ∑ s ∈ range 6, lc zn (x s) (sf s))) e + theta * (kin e) e + …
  simp only [map_add, LinearMap.add_apply, map_sum, LinearMap.sum_apply, v, vw, z1] at g
  --> g : 0 ≤ 2 * (∑ k ∈ range nB, w k * ov e k + bil nB nB Acy c (ov e) + ∑ s ∈ range 6, bil zn nB (zYs s) (x s) (ov e) + ∑ d ∈ range 6, (ip (lc zn (x d) (sf d))) e) + theta * (kin e) e + …
  rw [z2, z3] at b
  --> b : … ≤ bil nB nB Numerics.Acc c c + 2 * ∑ s ∈ range 6, bil zn nB (zVs s) (x s) c + ∑ s ∈ range 6, bil zn zn (zCs s) (x s) (x s) + bil nB nB yG w w
  have pc := poincare_rest T B P F he
  --> pc : ∑ j ∈ range nP, pW j * ((ip (term (pI j))) e ^ 2 / giP (TP (pI j))) ≤ thetaZ * (kin e) e
  have ou (p) (hp : p < nB) : ov u p = vm nB c (fun q r => Sm r q) p + ov e p := by rw [vm, ov_lc T c hp, hu, ov, map_add]; /-> ⊢ (ip (φ p)) (lc nB c φ) + (ip (φ p)) e = ov (lc nB c φ) p + ov e p -/ rfl
  have sr (A x) : bil nB nB A x (ov u) = bil nB nB A x (vm nB c fun q r => Sm r q) + bil nB nB A x (ov e) := by
    rw [bil_vec _ (fun _ _ => rfl) ou]; /-> ⊢ (bil nB nB A x fun i => vm nB c (fun q r => Sm r q) i + ov e i) = … -/ simp only [bil, mul_add, sum_add_distrib]
  have sl (A x) : bil nB nB A (ov u) x = bil nB nB A (vm nB c fun q r => Sm r q) x + bil nB nB A (ov e) x := by
    rw [bil_vec _ ou fun _ _ => rfl]; /-> ⊢ bil nB nB A (fun i => vm nB c (fun q r => Sm r q) i + ov e i) x = … -/ simp only [bil, add_mul, sum_add_distrib]
  have m1 : bil nB nB Abb (ov u) (ov u) = bil nB nB kA (ov u) (ov u) + ∑ s ∈ range 6, bil nB nB (fun p q => ∑ a ∈ range sn, sU s a p * sHU s a q) (ov u) (ov u) +
      ∑ i ∈ range nO, ip (lc nB (oM i) φ) u * ip (lc nB (oM i) φ) u := by
    unfold Abb; rw [bil_add, bil_add, bil_sum, bil_sum _ _ nO]; /-> ⊢ bil nB nB kA (ov u) (ov u) + ∑ l ∈ range 6, bil nB nB (fun p q => ∑ a ∈ range sn, sU l a p * sHU l a q) (ov u) (ov u) + ∑ l ∈ range nO, bil nB nB (fun p q => oM l p * oM l q) (ov u) (ov u) = … -/ simp only [bil_outer, ov_sum]
  have m2 : bil nB nB Acb c (ov u) = bil nB nB Abb (vm nB c fun q r => Sm r q) (ov u) + bil nB nB kAvb c (ov u) +
      ∑ s ∈ range 6, bil nB nB (fun p q => 2 * ∑ a ∈ range sn, zQ s a p * sU s a q) c (ov u) := by
    unfold Acb; /-> ⊢ bil nB nB (fun p q => ∑ r ∈ range nB, Sm r p * Abb r q + kAvb p q + ∑ s ∈ range 6, …) c (ov u) = bil nB nB Abb (vm nB c fun q r => Sm r q) (ov u) + bil nB nB kAvb c (ov u) + ∑ s ∈ range 6, bil nB nB (fun p q => 2 * ∑ a ∈ range sn, zQ s a p * sU s a q) c (ov u) -/ rw [bil_add, bil_add, bil_mulL, bil_sum]
  have m3 : bil nB nB Ayb (ov e) (ov u) = bil nB nB Abb (ov e) (ov u) + bil nB nB kAyb (ov e) (ov u) := bil_add ..
  have m4 : bil nB nB Numerics.Acc c c = bil nB nB Acb c (vm nB c fun q r => Sm r q) + lamT * kin (lc nB c φ) (lc nB c φ) + kappa * ip (lc nB c φ) (lc nB c φ) +
      bil nB nB (fun p q => Vm0 (max p q) (min p q)) c c - bil nB nB (fun p q => bRes0 (max p q) (min p q)) c c -
      bil nB nB (fun p q => ∑ i ∈ range nYs, yD i p * yD i q) c c := by
    trans bil nB nB Acc0 c c
    --> ⊢ bil nB nB Numerics.Acc c c = bil nB nB Acc0 c c
    · refine sc fun p _ => sc fun q _ => ?_
      --> bq : ∀ (c : ℕ → ℝ) (e u : Orb), u = lc nB c φ + e → … ≤ q✝ u;  p : ℕ;  x✝¹ : p < nB;  q : ℕ
      --> x✝ : q < nB  ⊢ c p * Numerics.Acc p q * c q = c p * Acc0 p q * c q
      by_cases a : p < nV; swap; /-> a : ¬p < nV -/ simp [hc p a]
      --> a : p < nV
      by_cases b : q < nV; swap; /-> b : ¬q < nV -/ simp [hc q b]
      --> b : q < nV
      rw [Numerics.Acc, if_pos ⟨a, b⟩]
    --> ⊢ bil nB nB Acc0 c c = …
    unfold Acc0 VR0; simp only [← add_sub_assoc]
    --> ⊢ bil nB nB (fun p q => ∑ r ∈ range nB, Acb p r * Sm r q + lamT * Tm p q + kappa * Sm p q + Vm0 (max p q) (min p q) - bRes0 (max p q) (min p q) - ∑ i ∈ range nYs, yD i p * yD i q) c c = …
    rw [bil_sub, bil_sub, bil_add, bil_add, bil_add, bil_mulR, bil_mul, bil_mul, bil_lc (A := Tm) kin fun p hp q hq => Tm_eq T hp hq, bil_lc (A := Sm) ip fun p hp q hq => Sm_eq T hp hq]
  have m5 : bil nB nB Acy c (ov e) = 1 / 2 * (bil nB nB Acb c (ov e) + bil nB nB Ayb (ov e) (vm nB c fun q r => Sm r q)) +
      bil nB nB bCf (ov e) c + (kappa - lamT * kap0) * ip (lc nB c φ) e + bil nB nB (fun q p => ∑ i ∈ range nYs, yD i q * yO i p) c (ov e) := by
    unfold Acy; rw [bil_add]; congr 1
    --> ⊢ bil nB nB (fun q p => 1 / 2 * (Acb q p + ∑ r ∈ range nB, Ayb p r * Sm r q) + bCf p q + (kappa - lamT * kap0) * dl q p) c (ov e) = …
    rw [bil_add, bil_add, bil_mul, bil_mul, bil_add, bil_flip bCf, bil_flip fun p q => ∑ r ∈ range nB, Ayb p r * Sm r q, bil_mulR, lcL]
    --> ⊢ 1 / 2 * (bil nB nB Acb c (ov e) + bil nB nB Ayb (ov e) (vm nB c fun j r => Sm r j)) + bil nB nB bCf (ov e) c + (kappa - lamT * kap0) * bil nB nB dl c (ov e) = … + (kappa - lamT * kap0) * ∑ i ∈ range nB, c i * (ip (φ i)) e
    congr 2; /-> ⊢ bil nB nB dl c (ov e) = ∑ i ∈ range nB, c i * (ip (φ i)) e -/ exact sc fun p hp => by simp [dl_eq, hp, ov]
  have cr := Pot.cross T P c e
  --> cr : bil nB nB (fun p q => Vm0 (max p q) (min p q)) c c - bil nB nB (fun p q => bRes0 (max p q) (min p q)) c c + 2 * bil nB nB bCf (ov e) c + (ip e) ((mul (lc nT potV term)) e) - ∑ b ∈ range nBl, bE b * fE b e ≤ (ip (lc nB c φ + e)) ((mul (lc nT potV term)) (lc nB c φ + e))
  rw [← hu] at cr
  --> cr : … ≤ (ip u) ((mul (lc nT potV term)) u)
  have pv : ip u (mul (lc nT potV term) u) = ip u (mul (lc nT harV term) u) - 1 / 2 * ip u (mul (lc nT selfV term) u) - ip u (mul (lc nT nucV term) u) := by
    simp only [loc_lc, potV, sub_mul, sum_sub_distrib, mul_sum, mul_assoc]
  have or : kinA (lc nB c φ) e = 0 := by rw [lcL]; /-> ⊢ ∑ i ∈ range nB, c i * (kinA (φ i)) e = 0 -/ exact sum_eq_zero fun p _ => by by_cases a : p < nV; /-> p : ℕ;  x✝ : p ∈ range nB;  a : p < nV  ⊢ c p * (kinA (φ p)) e = 0 -/ exacts [by simp [he p a], by simp [hc p a]]
  rw [kinA_eq, add_eq_zero_iff_eq_neg] at or
  --> or : (kin (lc nB c φ)) e = -(kap0 * (ip (lc nB c φ)) e)
  have k1 : kin u u = kin (lc nB c φ) (lc nB c φ) - 2 * kap0 * ip (lc nB c φ) e + kin e e := by simp only [hu, map_add, LinearMap.add_apply, kin_comm e (lc ..), or]; /-> ⊢ (kin (lc nB c φ)) (lc nB c φ) + -(kap0 * (ip (lc nB c φ)) e) + (-(kap0 * (ip (lc nB c φ)) e) + (kin e) e) = … -/ ring
  have k2 : ip u u = ip (lc nB c φ) (lc nB c φ) + 2 * ip (lc nB c φ) e + ip e e := by simp only [hu, map_add, LinearMap.add_apply, ip_comm e (lc ..)]; /-> ⊢ (ip (lc nB c φ)) (lc nB c φ) + (ip (lc nB c φ)) e + ((ip (lc nB c φ)) e + (ip e) e) = … -/ ring
  have th : theta * kin e e = lamT * kin e e - thetaP * kin e e - thetaZ * kin e e := by rw [theta]; /-> ⊢ (lamT - thetaP - thetaZ) * (kin e) e = lamT * (kin e) e - thetaP * (kin e) e - thetaZ * (kin e) e -/ ring
  rw [sc hx, k1, k2]; simp only [sum_add_distrib, ← mul_sum (range 6) _ (2 : ℝ)]
  linarith [bq c e u hu, Pot.outside T K P e, sl Abb (ov u), sr Acb c, sr Ayb (ov e)]
theorem free (R : Rad.Facts) (A : Act.Facts) (E : Env.Facts) (K : _root_.Kay.Facts) {L} (h : L ≤ lowE) : AtLeast (molecule 46 23 nuclei) L :=
  (regular_molecule ..).le_groundEnergy_iff.1 ((regular_molecule ..).le_groundEnergy_iff_states.2 fun ψ s =>
    h.trans (state T B P F R A E K ⟨ψ, ⟨s.1, s.2.1⟩, s.2.2.1, s.2.2.2⟩))
end Low
end PA
end
end

-- Module Wall
section
/-! Cutting a trial state off at the wall, given a lower bound for the free molecule. -/
noncomputable section
namespace PA
open QM Finset Real Filter Topology

def outW (y : Space) : ℝ := if |y 0| < 2.78 then 0 else 1
@[fun_prop] theorem outW_slow : Slow outW :=
  .of_bounded (Measurable.ite (measurableSet_lt (by fun_prop) (by fun_prop)) (by fun_prop) (by fun_prop)) 1
    fun x => by unfold outW; /-> ⊢ |if |x.ofLp 0| < 2.78 then 0 else 1| ≤ 1 -/ split_ifs <;> simp
theorem outW_nonneg (y) : 0 ≤ outW y := by unfold outW; /-> ⊢ 0 ≤ if |y.ofLp 0| < 2.78 then 0 else 1 -/ split_ifs <;> simp

theorem int_erf {a : ℝ} (ha : 0 < a) (z l r : ℝ) : ∫ t in l..r, exp (-a * (t - z) ^ 2) =
    √(π / a) * ((Numerics.erf (√a * (r - z)) - Numerics.erf (√a * (l - z))) / 2) := by
  have s := sqrt_pos.2 ha
  --> s : 0 < √a
  have := pi_pos
  --> this : 0 < π
  have e (t) : -a * t ^ 2 = -(√a * t) ^ 2 := by rw [mul_pow, sq_sqrt ha.le]; /-> ⊢ -a * t ^ 2 = -(a * t ^ 2) -/ ring
  rw [intervalIntegral.integral_comp_sub_right (fun t => exp (-a * t ^ 2))]
  --> ⊢ ∫ (x : ℝ) in l - z..r - z, rexp (-a * x ^ 2) = …
  simp only [e]
  --> ⊢ ∫ (x : ℝ) in l - z..r - z, rexp (-(√a * x) ^ 2) = …
  rw [intervalIntegral.integral_comp_mul_left (fun t => exp (-t ^ 2)) s.ne', Numerics.erf, Numerics.erf, ← mul_sub,
    intervalIntegral.integral_interval_sub_left (Continuous.intervalIntegrable (by fun_prop) _ _)
      (Continuous.intervalIntegrable (by fun_prop) _ _), sqrt_div pi_pos.le, smul_eq_mul]
  --> ⊢ (√a)⁻¹ * ∫ (x : ℝ) in √a * (l - z)..√a * (r - z), rexp (-x ^ 2) = √π / √a * ((2 / √π * ∫ (x : ℝ) in √a * (l - z)..√a * (r - z), rexp (-x ^ 2)) / 2)
  field_simp
theorem int_prod3 (f : Fin 3 → ℝ → ℝ) : ∫ x : Space, ∏ k, f k (x k) = ∏ k, ∫ t, f k t := by
  rw [← integral_fintype_prod_volume_eq_prod]
  exact (EuclideanSpace.volume_preserving_symm_measurableEquiv_toLp (Fin 3)).integral_comp' fun x => ∏ k, f k (x k)
theorem out_gs {P : Par} (h : 0 < P 0) : ∫ x, outW x * gs P x = giP P *
    (1 - (Numerics.erf (√(P 0) * (2.78 - P 1 / P 0)) - Numerics.erf (√(P 0) * (-2.78 - P 1 / P 0))) / 2) := by
  have full (z) : ∫ t, exp (-P 0 * (t - z) ^ 2) = √(π / P 0) := by
    rw [integral_sub_right_eq_self (fun t => exp (-P 0 * t ^ 2)), integral_gaussian]
  have := int_prod3 ![(Set.Ioo (-2.78) 2.78)ᶜ.indicator fun t => exp (-P 0 * (t - cen P 0) ^ 2),
    fun t => exp (-P 0 * (t - cen P 1) ^ 2), fun t => exp (-P 0 * (t - cen P 2) ^ 2)]
  --> this : ∫ (x : Space), ∏ k, ![(Set.Ioo (-2.78) 2.78)ᶜ.indicator fun t => rexp (-P 0 * (t - (cen P).ofLp 0) ^ 2), fun t => rexp (-P 0 * (t - (cen P).ofLp 1) ^ 2), fun t => rexp (-P 0 * (t - (cen P).ofLp 2) ^ 2)] k (x.ofLp k) = ∏ k, ∫ (t : ℝ), ![(Set.Ioo (-2.78) 2.78)ᶜ.indicator fun t => rexp (-P 0 * (t - (cen P).ofLp 0) ^ 2), fun t => rexp (-P 0 * (t - (cen P).ofLp 1) ^ 2), fun t => rexp (-P 0 * (t - (cen P).ofLp 2) ^ 2)] k t
  simp only [Fin.prod_univ_three, Matrix.cons_val, full] at this
  --> this : ∫ (x : Space), (Set.Ioo (-2.78) 2.78)ᶜ.indicator (fun t => …) (x.ofLp 0) * rexp (-P 0 * (x.ofLp 1 - (cen P).ofLp 1) ^ 2) * rexp (-P 0 * (x.ofLp 2 - (cen P).ofLp 2) ^ 2) = (∫ (t : ℝ), (Set.Ioo (-2.78) 2.78)ᶜ.indicator (fun t => …) t) * √(π / P 0) * √(π / P 0)
  rw [integral_indicator measurableSet_Ioo.compl, setIntegral_compl measurableSet_Ioo ((integrable_exp_neg_mul_sq h).comp_sub_right _),
    full, ← integral_Ioc_eq_integral_Ioo, ← intervalIntegral.integral_of_le (by norm_num), int_erf h] at this
  --> this : … = (√(π / P 0) - √(π / P 0) * ((Numerics.erf (√(P 0) * (2.78 - (cen P).ofLp 0)) - Numerics.erf (√(P 0) * (-2.78 - (cen P).ofLp 0))) / 2)) * √(π / P 0) * √(π / P 0)
  have := congrArg (peak P * ·) this
  --> this : peak P * … = peak P * (… * √(π / P 0))
  rw [giP_eq h]; simp only [← integral_const_mul] at this
  --> this : ∫ (a : Space), peak P * ((Set.Ioo (-2.78) 2.78)ᶜ.indicator … (a.ofLp 0) * rexp (-P 0 * (a.ofLp 1 - (cen P).ofLp 1) ^ 2) * rexp (-P 0 * (a.ofLp 2 - (cen P).ofLp 2) ^ 2)) = …
  --> ⊢ ∫ (x : Space), outW x * gs P x = peak P * √(π / P 0) ^ 3 * …
  convert this using 1
  --> ⊢ ∫ (x : Space), outW x * gs P x = ∫ (a : Space), peak P * ((Set.Ioo (-2.78) 2.78)ᶜ.indicator (fun t => rexp (-P 0 * (t - (cen P).ofLp 0) ^ 2)) (a.ofLp 0) * rexp (-P 0 * (a.ofLp 1 - (cen P).ofLp 1) ^ 2) * rexp (-P 0 * (a.ofLp 2 - (cen P).ofLp 2) ^ 2))
  · congr 1; ext x
    --> x : Space
    --> ⊢ outW x * gs P x = peak P * ((Set.Ioo (-2.78) 2.78)ᶜ.indicator … (x.ofLp 0) * rexp (-P 0 * (x.ofLp 1 - (cen P).ofLp 1) ^ 2) * rexp (-P 0 * (x.ofLp 2 - (cen P).ofLp 2) ^ 2))
    simp only [gs_eq h, outW, Set.indicator_apply, Set.mem_compl_iff, Set.mem_Ioo, abs_lt, nsq, mul_add, exp_add]
    --> ⊢ (if -2.78 < x.ofLp 0 ∧ x.ofLp 0 < 2.78 then 0 else 1) * (peak P * (rexp (-P 0 * (x - cen P).ofLp 0 ^ 2) * rexp (-P 0 * (x - cen P).ofLp 1 ^ 2) * rexp (-P 0 * (x - cen P).ofLp 2 ^ 2))) = peak P * ((if ¬(-2.78 < x.ofLp 0 ∧ x.ofLp 0 < 2.78) then rexp (-P 0 * (x.ofLp 0 - (cen P).ofLp 0) ^ 2) else 0) * … * …)
    split_ifs <;> simp
  --> ⊢ … = peak P * ((√(π / P 0) - √(π / P 0) * ((Numerics.erf (√(P 0) * (2.78 - (cen P).ofLp 0)) - Numerics.erf (√(P 0) * (-2.78 - (cen P).ofLp 0))) / 2)) * √(π / P 0) * √(π / P 0))
  · simp [cen]; /-> ⊢ … = peak P * ((√(π / P 0) - √(π / P 0) * ((Numerics.erf (√(P 0) * (2.78 - P 1 / P 0)) - Numerics.erf (√(P 0) * (-2.78 - P 1 / P 0))) / 2)) * √(π / P 0) * √(π / P 0)) -/ ring

def ramp (y : Space) : ℝ := 7.14 * max 0 (|y 0| - 2.78)
def ang (x : Config 46) : ℝ := min (π / 2) (∑ i, ramp (x i))
@[fun_prop] theorem ang_tempered : Tempered ang := by unfold ang ramp; /-> ⊢ Tempered fun x => min (π / 2) (∑ i, 7.14 * max 0 (|(x i).ofLp 0| - 2.78)) -/ fun_prop
theorem ramp_nonneg (y) : 0 ≤ ramp y := by unfold ramp; /-> ⊢ 0 ≤ 7.14 * max 0 (|y.ofLp 0| - 2.78) -/ positivity
theorem ramp_zero {y : Space} (h : |y 0| < 2.78) : ramp y = 0 := by rw [ramp, max_eq_left (by linarith), mul_zero]
theorem pd_ang {x} (hx : DifferentiableAt ℝ ang x) (i k) :
    |pd (unitOf i k) ang x| ≤ 7.14 * |unit k 0| * outW (x i) := by
  have d : HasDerivAt (fun t : ℝ => ang (x + t • unitOf i k)) (pd (unitOf i k) ang x) 0 := hx.hasFDerivAt.hasLineDerivAt _
  refine d.le_of_lip' (mul_nonneg (by positivity) (outW_nonneg _)) ?_
  --> ⊢ ∀ᶠ (x_1 : ℝ) in 𝓝 0, ‖ang (x + x_1 • unitOf i k) - ang (x + 0 • unitOf i k)‖ ≤ … * ‖x_1 - 0‖
  have b (t : ℝ) : |ang (x + t • unitOf i k) - ang x| ≤ |ramp (x i + t • unit k) - ramp (x i)| := by
    refine (abs_min_sub_min_le_max ..).trans ?_
    --> ⊢ max |π / 2 - π / 2| |∑ i_1, ramp ((x + t • unitOf i k) i_1) - ∑ i, ramp (x i)| ≤ …
    rw [← sum_sub_distrib, sum_eq_single i (fun j _ h => by simp [unitOf, h]) (by simp)]; /-> ⊢ max |π / 2 - π / 2| |ramp ((x + t • unitOf i k) i) - ramp (x i)| ≤ |ramp (x i + t • unit k) - ramp (x i)| -/ simp [unitOf]
  simp only [zero_smul, add_zero, sub_zero, norm_eq_abs, outW]
  --> ⊢ ∀ᶠ (x_1 : ℝ) in 𝓝 0, |ang (x + x_1 • unitOf i k) - ang x| ≤ (7.14 * |(unit k).ofLp 0| * if |(x i).ofLp 0| < 2.78 then 0 else 1) * |x_1|
  split_ifs with h
  --> h : |(x i).ofLp 0| < 2.78
  --> ⊢ ∀ᶠ (x_1 : ℝ) in 𝓝 0, |ang (x + x_1 • unitOf i k) - ang x| ≤ 7.14 * |(unit k).ofLp 0| * 0 * |x_1|
  · have : ∀ᶠ t : ℝ in 𝓝 0, |(x i + t • unit k) 0| < 2.78 :=
      ContinuousAt.eventually_lt (by fun_prop) continuousAt_const (by simpa using h)
    filter_upwards [this] with t ht
    --> t : ℝ;  ht : |(x i + t • unit k).ofLp 0| < 2.78
    --> ⊢ |ang (x + t • unitOf i k) - ang x| ≤ 7.14 * |(unit k).ofLp 0| * 0 * |t|
    exact (b t).trans (by rw [ramp_zero ht, ramp_zero h]; /-> ⊢ |0 - 0| ≤ 7.14 * |(unit k).ofLp 0| * 0 * |t| -/ simp)
  --> h : ¬|(x i).ofLp 0| < 2.78
  --> ⊢ ∀ᶠ (x_1 : ℝ) in 𝓝 0, |ang (x + x_1 • unitOf i k) - ang x| ≤ 7.14 * |(unit k).ofLp 0| * 1 * |x_1|
  refine .of_forall fun t => (b t).trans ?_
  --> t : ℝ  ⊢ |ramp (x i + t • unit k) - ramp (x i)| ≤ 7.14 * |(unit k).ofLp 0| * 1 * |t|
  rw [mul_one, mul_assoc, ← abs_mul, mul_comm _ t]
  --> ⊢ |ramp (x i + t • unit k) - ramp (x i)| ≤ 7.14 * |t * (unit k).ofLp 0|
  simp only [ramp, PiLp.add_apply, PiLp.smul_apply, smul_eq_mul]
  --> ⊢ |7.14 * max 0 (|(x i).ofLp 0 + t * (unit k).ofLp 0| - 2.78) - 7.14 * max 0 (|(x i).ofLp 0| - 2.78)| ≤ 7.14 * |t * (unit k).ofLp 0|
  generalize t * unit k 0 = s; generalize x i 0 = z
  --> s z : ℝ  ⊢ |7.14 * max 0 (|z + s| - 2.78) - 7.14 * max 0 (|z| - 2.78)| ≤ 7.14 * |s|
  rw [← mul_sub, abs_mul, abs_of_pos (by norm_num)]; gcongr _ * ?_; /-> ⊢ |max 0 (|z + s| - 2.78) - max 0 (|z| - 2.78)| ≤ |s| -/ grind

theorem confined_bounds {Ψ : Config 46 → ℝ} (hΨ : Trial Ψ) (hP : Pauli 23 Ψ) (h1 : ∫ x, Ψ x ^ 2 = 1) {L U E p : ℝ}
    (hL : AtLeast (molecule 46 23 nuclei) L) (hE : (molecule 46 23 nuclei).energy Ψ ≤ E)
    (hp : ∫ x, (∑ i, outW (x i)) * Ψ x ^ 2 = p) (p1 : p < 1) (LU : L ≤ U) (h : E + (25.4898 + U - L) * p < U) :
    Claim L ∧ ¬Claim U := by
  have R := regular_molecule 46 23 nuclei
  --> R : Regular (molecule 46 23 nuclei)
  generalize hS : molecule 46 23 nuclei = S at *
  --> S : Particles 46;  hS : molecule 46 23 nuclei = S;  hL : AtLeast S L;  hE : S.energy Ψ ≤ E
  --> R : Regular S
  have hA : S.Allowed = Pauli 23 := by rw [← hS]; /-> ⊢ (molecule 46 23 nuclei).Allowed = Pauli 23 -/ rfl
  have hm : S.mass = fun _ => 1 := by rw [← hS]; /-> ⊢ (molecule 46 23 nuclei).mass = fun x => 1 -/ rfl
  --> hm : S.mass = fun x => 1
  have ims := ims_energy R.weight univ (χ := ![fun x => cos (ang x), fun x => sin (ang x)])
    (by intro a _; fin_cases a <;> simp <;> fun_prop) (by simp) hΨ
  --> ims : (∑ a, S.energy fun x => ![fun x => cos (ang x), fun x => sin (ang x)] a x * Ψ x) = (S.perturb fun x => ∑ a, kinetic S.mass (![fun x => cos (ang x), fun x => sin (ang x)] a) x).energy Ψ
  simp only [Fin.sum_univ_two, Matrix.cons_val] at ims
  --> ims : ((S.energy fun x => cos (ang x) * Ψ x) + S.energy fun x => sin (ang x) * Ψ x) = (S.perturb fun x => kinetic S.mass (fun x => cos (ang x)) x + kinetic S.mass (fun x => sin (ang x)) x).energy Ψ
  have kw : Weight fun x => kinetic S.mass (fun x => cos (ang x)) x + kinetic S.mass (fun x => sin (ang x)) x := by
    simp only [kinetic_eq]; /-> ⊢ Weight fun x => ∑ i, gradSqOf i (fun x => cos (ang x)) x / (2 * S.mass i) + ∑ i, gradSqOf i (fun x => sin (ang x)) x / (2 * S.mass i) -/ fun_prop
  rw [energy_perturb R.weight kw hΨ, mean] at ims
  --> ims : … = S.energy Ψ + ∫ (x : Fin 46 → Space), (… + …) * Ψ x ^ 2
  have loc : ∫ x, (kinetic S.mass (fun x => cos (ang x)) x + kinetic S.mass (fun x => sin (ang x)) x) * Ψ x ^ 2 ≤ 25.4898 * p := by
    rw [← hp, ← integral_const_mul]
    --> ⊢ … ≤ ∫ (a : Config 46), 25.4898 * ((∑ i, outW (a i)) * Ψ a ^ 2)
    refine integral_mono_ae (kw.mul_rapid (by fun_prop)).integrable (by fun_prop) ?_
    --> ⊢ (fun x => …) ≤ᵐ[volume] fun a => …
    filter_upwards [ang_tempered.ae_differentiableAt] with x hx
    --> x : Fin 46 → Space;  hx : DifferentiableAt ℝ ang x  ⊢ … ≤ 25.4898 * ((∑ i, outW (x i)) * Ψ x ^ 2)
    rw [← mul_assoc]; gcongr
    --> ⊢ kinetic S.mass (fun x => cos (ang x)) x + kinetic S.mass (fun x => sin (ang x)) x ≤ 25.4898 * ∑ i, outW (x i)
    simp only [kinetic_eq, hm, ← sum_add_distrib, mul_sum]
    --> ⊢ ∑ x_1, (gradSqOf x_1 (fun x => cos (ang x)) x / (2 * 1) + gradSqOf x_1 (fun x => sin (ang x)) x / (2 * 1)) ≤ ∑ i, 25.4898 * outW (x i)
    refine sum_le_sum fun i _ => ?_
    --> i : Fin 46;  x✝ : i ∈ univ
    --> ⊢ gradSqOf i (fun x => cos (ang x)) x / (2 * 1) + gradSqOf i (fun x => sin (ang x)) x / (2 * 1) ≤ 25.4898 * outW (x i)
    have b (k) := pow_le_pow_left₀ (abs_nonneg _) (pd_ang hx i k) 2
    --> b : ∀ (k : Fin 3), |pd (unitOf i k) ang x| ^ 2 ≤ (7.14 * |(unit k).ofLp 0| * outW (x i)) ^ 2
    have e (k) : pd (unitOf i k) (fun x => cos (ang x)) x ^ 2 + pd (unitOf i k) (fun x => sin (ang x)) x ^ 2 = |pd (unitOf i k) ang x| ^ 2 := by
      rw [pd_comp (hasDerivAt_cos _) hx, pd_comp (hasDerivAt_sin _) hx, sq_abs]
      --> ⊢ (-sin (ang x) * pd (unitOf i k) ang x) ^ 2 + (cos (ang x) * pd (unitOf i k) ang x) ^ 2 = pd (unitOf i k) ang x ^ 2
      linear_combination pd (unitOf i k) ang x ^ 2 * sin_sq_add_cos_sq (ang x)
    simp only [gradSqOf, ← add_div, ← sum_add_distrib, e]
    --> ⊢ (∑ x_1, |pd (unitOf i x_1) ang x| ^ 2) / (2 * 1) ≤ 25.4898 * outW (x i)
    grw [sum_le_sum fun k _ => b k]
    --> ⊢ (∑ i_1, (7.14 * |(unit i_1).ofLp 0| * outW (x i)) ^ 2) / (2 * 1) ≤ 25.4898 * outW (x i)
    simp only [outW]; split_ifs <;> simp [unit, Fin.sum_univ_three]; /-> h✝ : ¬|(x i).ofLp 0| < 2.78  ⊢ 7.14 ^ 2 / 2 ≤ 25.4898 -/ norm_num
  have sw (i j : Fin 46) (x : Config 46) : ang (x ∘ Equiv.swap i j) = ang x :=
    congrArg (min _) (Equiv.sum_comp (Equiv.swap i j) fun i => ramp (x i))
  have pa (F : ℝ → ℝ) : Pauli 23 fun x => F (ang x) * Ψ x := fun i j a b x => by simp only [sw, hP i j a b, mul_neg]
  have low := hL.admits R.weight (hA ▸ (smoothable_pauli 23).admits (by fun_prop) (pa sin))
  --> low : L * ∫ (x : Config 46), (sin (ang x) * Ψ x) ^ 2 ≤ S.energy fun x => sin (ang x) * Ψ x
  have tot : (∫ x, (cos (ang x) * Ψ x) ^ 2) + ∫ x, (sin (ang x) * Ψ x) ^ 2 = 1 := by
    rw [← integral_add (by fun_prop) (by fun_prop), ← h1]; /-> ⊢ ∫ (a : Config 46), (cos (ang a) * Ψ a) ^ 2 + (sin (ang a) * Ψ a) ^ 2 = ∫ (x : Config 46), Ψ x ^ 2 -/ simp only [mul_pow, ← add_mul, cos_sq_add_sin_sq, one_mul]
  have out : ∫ x, (sin (ang x) * Ψ x) ^ 2 ≤ p := by
    rw [← hp]; refine integral_mono (by fun_prop) (by fun_prop) fun x => ?_
    --> x : Config 46  ⊢ (sin (ang x) * Ψ x) ^ 2 ≤ (∑ i, outW (x i)) * Ψ x ^ 2
    simp only [mul_pow]; gcongr ?_ * _
    --> ⊢ sin (ang x) ^ 2 ≤ ∑ i, outW (x i)
    by_cases! k : ∀ i, |x i 0| < 2.78
    --> k : ∀ (i : Fin 46), |(x i).ofLp 0| < 2.78
    · simp [ang, ramp_zero (k _), outW, k, min_eq_right (half_pos pi_pos).le]
    --> k : ∃ i, 2.78 ≤ |(x i).ofLp 0|
    obtain ⟨i, k⟩ := k
    --> i : Fin 46;  k : 2.78 ≤ |(x i).ofLp 0|
    exact (sin_sq_le_one _).trans (le_trans (by simp [outW, k.not_gt]) (single_le_sum (fun i _ => outW_nonneg (x i)) (mem_univ i)))
  have ad : Admits (S.confine region).Allowed fun x => cos (ang x) * Ψ x := by
    rw [← hS]; refine admits_confined (by fun_prop) (pa cos) fun x hx i => ?_
    --> x : Config 46;  hx : cos (ang x) * Ψ x ≠ 0;  i : Fin 46  ⊢ x i ∈ region
    by_contra k
    --> k : x i ∉ region  ⊢ False
    have k : 3 ≤ |x i 0| := not_lt.1 k
    have : π / 2 ≤ ∑ i, ramp (x i) := le_trans (by
      --> ⊢ π / 2 ≤ ramp (x i)
      rw [ramp, max_eq_right (by linarith)]; linarith [pi_lt_d4]) (single_le_sum (fun i _ => ramp_nonneg (x i)) (mem_univ i))
    simp [ang, min_eq_left this] at hx
  have RC : Regular (S.confine region) := R.restrict ad (by linarith) fun t f g _ _ a b x hx => by
    --> t : ℝ;  f g : Config 46 → ℝ;  x✝¹ : Test f;  x✝ : Test g
    --> a : ∀ (x : Fin 46 → Space), f x ≠ 0 → ∀ (i : Fin 46), x i ∈ region
    --> b : ∀ (x : Fin 46 → Space), g x ≠ 0 → ∀ (i : Fin 46), x i ∈ region;  x : Fin 46 → Space
    --> hx : (fun x => t * f x + g x) x ≠ 0  ⊢ ∀ (i : Fin 46), x i ∈ region
    by_cases k : f x = 0
    --> k : f x = 0
    · exact b x (by simpa [k] using hx)
    --> k : ¬f x = 0
    · exact a x k
  unfold Claim quantity; rw [hS]
  --> ⊢ L ≤ (S.confine region).groundEnergy ∧ ¬U ≤ (S.confine region).groundEnergy
  refine ⟨RC.le_groundEnergy_iff.2 fun ψ a b => hL ψ a b.1, not_le.2 (RC.groundEnergy_lt ad ?_)⟩
  --> ⊢ ((S.confine region).energy fun x => cos (ang x) * Ψ x) < U * ∫ (x : Config 46), (cos (ang x) * Ψ x) ^ 2
  change S.energy _ < _
  --> ⊢ (S.energy fun x => cos (ang x) * Ψ x) < U * ∫ (x : Config 46), (cos (ang x) * Ψ x) ^ 2
  rw [← eq_sub_iff_add_eq] at tot; rw [tot]
  --> tot : ∫ (x : Config 46), (cos (ang x) * Ψ x) ^ 2 = 1 - ∫ (x : Config 46), (sin (ang x) * Ψ x) ^ 2
  --> ⊢ (S.energy fun x => cos (ang x) * Ψ x) < U * (1 - ∫ (x : Config 46), (sin (ang x) * Ψ x) ^ 2)
  linarith [mul_le_mul_of_nonneg_left out (sub_nonneg.2 LU)]
end PA
end
end

-- Module Upper
def Upper.Facts : Prop :=
  (∀ «p» : ℕ, «p» < Numerics.«um» → ((0 : ℝ) < (Numerics.«uP» «p» (0 : ℕ)))) ∧
  (∀ «g» : ℕ, «g» < Numerics.«ua» → ((0 : ℝ) < (Numerics.«uA» «g» (0 : ℕ)))) ∧
  (∀ «i» : ℕ, «i» < (23 : ℕ) → ((0 : ℝ) < (Numerics.«uW» «i» «i»))) ∧
  ((Numerics.«uOut») < (0.1 : ℝ)) ∧
  True
section
/-! The energy of a Slater determinant, with density fitting and a bound on its error. -/
noncomputable section
namespace PA
open QM Finset Real Numerics

theorem cen_dist (P Q : Par) : ‖cen P - cen Q‖ ^ 2 =
    (P 1 / P 0 - Q 1 / Q 0) ^ 2 + (P 2 / P 0 - Q 2 / Q 0) ^ 2 + (P 3 / P 0 - Q 3 / Q 0) ^ 2 := by simp [nsq, cen]
def potB {v : Space → ℝ} (hv : Weight v) : BF := mkSym (fun u w => ∫ x, v x * (u.f x * w.f x)) (fun u v => by simp only [mul_comm (u.f _)])
  (fun u v w => by simp only [Orb.add_f, add_mul, mul_add]; /-> ⊢ ∫ (x : Space), v✝ x * (u.f x * w.f x) + v✝ x * (v.f x * w.f x) = (∫ (x : Space), v✝ x * (u.f x * w.f x)) + ∫ (x : Space), v✝ x * (v.f x * w.f x) -/ exact integral_add (by fun_prop) (by fun_prop))
  (fun c u w => by simp only [Orb.smul_f, mul_assoc, mul_left_comm _ c, integral_const_mul, smul_eq_mul])
theorem potB_eq {v} (hv : Weight v) (u w : Orb) : potB hv u w = ∫ x, v x * (u.f x * w.f x) := rfl
theorem coul_tri (n : ℕ) (f : ℕ → Orb) : √(coul (∑ i ∈ range n, f i) (∑ i ∈ range n, f i)) ≤ ∑ i ∈ range n, √(coul (f i) (f i)) := by
  refine le_sum_of_subadditive (fun u => √(coul u u)) (by simp) (fun u v => ?_) _ _
  --> u v : Orb  ⊢ √((coul (u + v)) (u + v)) ≤ √((coul u) u) + √((coul v) v)
  have d := discrim_le_zero (a := coul u u) (b := 2 * coul u v) (c := coul v v) fun t => by
    --> t : ℝ  ⊢ 0 ≤ (coul u) u * (t * t) + 2 * (coul u) v * t + (coul v) v
    have := coul_nonneg (t • u + v); simp [coul_comm v u] at this; /-> this : 0 ≤ t * (t * (coul u) u + (coul u) v) + (t * (coul u) v + (coul v) v) -/ linarith
  --> d : discrim ((coul u) u) (2 * (coul u) v) ((coul v) v) ≤ 0
  have : coul u v ≤ √(coul u u) * √(coul v v) := by
    rw [← sqrt_mul (coul_nonneg _)]; /-> ⊢ (coul u) v ≤ √((coul u) u * (coul v) v) -/ exact le_sqrt_of_sq_le (by rw [discrim] at d; /-> d : (2 * (coul u) v) ^ 2 - 4 * (coul u) u * (coul v) v ≤ 0  ⊢ (coul u) v ^ 2 ≤ (coul u) u * (coul v) v -/ linarith)
  rw [sqrt_le_left (by positivity), add_sq, sq_sqrt (coul_nonneg _), sq_sqrt (coul_nonneg _)]
  --> ⊢ (coul (u + v)) (u + v) ≤ (coul u) u + 2 * √((coul u) u) * √((coul v) v) + (coul v) v
  simp [coul_comm v u]; /-> ⊢ (coul u) u + (coul u) v + ((coul u) v + (coul v) v) ≤ … -/ linarith
theorem sum_mul_range {M} [AddCommMonoid M] (n m : ℕ) (f : ℕ → M) :
    ∑ p ∈ range (n * m), f p = ∑ i ∈ range n, ∑ a ∈ range m, f (i * m + a) :=
  sum_blocks (· * m) (fun _ => m) n (by simp) (fun _ _ => by ring) f

namespace Up
def b (p : ℕ) : Orb := G (uP p)
def ax (g : ℕ) : Orb := G (uA g)
def o (i : ℕ) : Orb := lc um (uU i) b
def pr (p q : ℕ) : Orb := uD p q • mul (b p) (b q)
def piece (i j : ℕ) : Orb := ∑ a ∈ range uz, ∑ c ∈ range uz, pr (i * uz + a) (j * uz + c)
def ρ : Orb := ∑ p ∈ range um, ∑ q ∈ range um, pr p q
def err : Orb →ₗ[ℝ] Orb := .id - ∑ g ∈ range ua, (∑ h ∈ range ua, uJ (max g h) (min g h) • coul (ax h)).smulRight (ax g)
variable (F : Upper.Facts)
include F
theorem fit_eq {k i j f} (h : ∀ g < ua, uB2 k i j g = coul (ax g) f) : uFit k i j = coul f f - coul (err f) (err f) := by
  have : err f = f - lc ua (fun g => ∑ h ∈ range ua, uJ (max g h) (min g h) * uB2 k i j h) ax := by
    simp only [err, lc, LinearMap.sub_apply, LinearMap.id_apply, LinearMap.sum_apply, LinearMap.smulRight_apply, LinearMap.smul_apply, smul_eq_mul]
    --> ⊢ f - ∑ d ∈ range ua, (∑ x ∈ range ua, uJ (max d x) (min d x) * (coul (ax x)) f) • ax d = f - ∑ x ∈ range ua, (∑ h ∈ range ua, uJ (max x h) (min x h) * uB2 k i j h) • ax x
    congr 1; refine sc fun g _ => ?_; congr 1; /-> g : ℕ;  x✝ : g < ua  ⊢ ∑ x ∈ range ua, uJ (max g x) (min g x) * (coul (ax x)) f = ∑ h ∈ range ua, uJ (max g h) (min g h) * uB2 k i j h -/ exact sc fun g hg => by rw [h g hg]
  have V (g) (hg : g < ua) (h) (hh : h < ua) : uV g h = coul (ax g) (ax h) := by
    rw [ax, ax, coul_G (F.2.1 g hg) (F.2.1 h hh), cen_dist]; /-> ⊢ uV g h = giP (uA g) * giP (uA h) * sft (1 / uA g 0 + 1 / uA h 0) ((uA g 1 / uA g 0 - uA h 1 / uA h 0) ^ 2 + (uA g 2 / uA g 0 - uA h 2 / uA h 0) ^ 2 + (uA g 3 / uA g 0 - uA h 3 / uA h 0) ^ 2) -/ rfl
  unfold uFit; dsimp only
  --> ⊢ 2 * ∑ g ∈ range ua, (∑ h ∈ range ua, uJ (max g h) (min g h) * uB2 k i j h) * uB2 k i j g - ∑ g ∈ range ua, (∑ h ∈ range ua, uJ (max g h) (min g h) * uB2 k i j h) * ∑ h ∈ range ua, (∑ h_1 ∈ range ua, uJ (max h h_1) (min h h_1) * uB2 k i j h_1) * uV g h = (coul f) f - (coul (err f)) (err f)
  rw [toL h, toL fun g hg => toR (V g hg), this]
  --> ⊢ 2 * (coul (lc ua (fun g => ∑ h ∈ range ua, …) ax)) f - (coul (lc ua (fun g => ∑ h ∈ range ua, …) ax)) (lc ua (fun h => ∑ h_1 ∈ range ua, …) ax) = (coul f) f - (coul (f - lc ua (fun g => ∑ h ∈ range ua, uJ (max g h) (min g h) * uB2 k i j h) ax)) (f - lc ua (fun g => ∑ h ∈ range ua, uJ (max g h) (min g h) * uB2 k i j h) ax)
  simp only [map_sub, LinearMap.sub_apply, coul_comm f (lc _ _ _)]; /-> ⊢ … - … (lc ua … ax) = (coul f) f - ((coul f) f - (coul (lc ua … ax)) f - ((coul (lc ua (fun g => ∑ h ∈ range ua, uJ (max g h) (min g h) * uB2 k i j h) ax)) f - (coul (lc ua (fun g => ∑ h ∈ range ua, uJ (max g h) (min g h) * uB2 k i j h) ax)) (lc ua (fun g => ∑ h ∈ range ua, uJ (max g h) (min g h) * uB2 k i j h) ax))) -/ ring
theorem cl_eq {p q} (hp : p < um) (hq : q < um) {P : Par} (h : 0 < P 0) :
    giP P * ucl p q (1 / P 0) (P 1 / P 0) (P 2 / P 0) (P 3 / P 0) = coul (G P) (mul (b p) (b q)) := by
  rw [coul_comm, b, b, mul_G (F.1 p hp) (F.1 q hq), coul_G (P := uP p + uP q) (add_pos (F.1 p hp) (F.1 q hq)) h, cen_dist,
    mul_comm _ (giP P), mul_assoc]; /-> ⊢ … = giP P * (giP (uP p + uP q) * sft (1 / (uP p + uP q) 0 + 1 / P 0) (((uP p + uP q) 1 / (uP p + uP q) 0 - P 1 / P 0) ^ 2 + ((uP p + uP q) 2 / (uP p + uP q) 0 - P 2 / P 0) ^ 2 + ((uP p + uP q) 3 / (uP p + uP q) 0 - P 3 / P 0) ^ 2)) -/ rfl
theorem B_eq {g p q} (hg : g < ua) (hp : p < um) (hq : q < um) : uB g p q = coul (ax g) (mul (b p) (b q)) :=
  symtab (f := uB0 g) (g := fun p q => coul (ax g) (mul (b p) (b q))) (fun _ _ => by rw [mul_comm'])
    (fun p hp q hq h => (if_pos h).trans (cl_eq F hp hq (F.2.1 g hg))) hp hq
omit F in
theorem idx {i a} (hi : i < ug) (ha : a < uz) : i * uz + a < um := by unfold um; /-> ⊢ i * uz + a < ug * uz -/ nlinarith
theorem err_eq {i j} (hi : i < ug) (h : j ≤ i) : uErr i j = √(coul (err (piece i j)) (err (piece i j))) := by
  have hj := h.trans_lt hi
  --> hj : j < ug
  rw [uErr, if_pos h, fit_eq F (f := piece i j)]
  swap
  --> ⊢ ∀ g < ua, uB2 1 i j g = (coul (ax g)) (piece i j)
  · intro g hg
    --> g : ℕ;  hg : g < ua
    simp only [piece, pr, map_sum, map_smul, uB2, one_ne_zero, if_false, if_true]
    --> ⊢ ∑ a ∈ range uz, ∑ b ∈ range uz, uD (i * uz + a) (j * uz + b) * uB g (i * uz + a) (j * uz + b) = ∑ x ∈ range uz, ∑ x_1 ∈ range uz, uD (i * uz + x) (j * uz + x_1) • (coul (ax g)) ((mul (b (i * uz + x))) (b (j * uz + x_1)))
    exact sc fun a ha => sc fun c hc => by rw [B_eq F hg (idx hi ha) (idx hj hc)]; /-> a : ℕ;  ha : a < uz;  c : ℕ;  hc : c < uz  ⊢ uD (i * uz + a) (j * uz + c) * (coul (ax g)) ((mul (b (i * uz + a))) (b (j * uz + c))) = uD (i * uz + a) (j * uz + c) • (coul (ax g)) ((mul (b (i * uz + a))) (b (j * uz + c))) -/ rfl
  --> ⊢ √(∑ m ∈ range (uz * uz), (uTerm i j m m + 2 * ∑ n ∈ range m, uTerm i j m n) - ((coul (piece i j)) (piece i j) - (coul (err (piece i j))) (err (piece i j)))) = …
  congr 1; refine (congrArg (· - _) ?_).trans (sub_sub_cancel _ _)
  --> ⊢ ∑ m ∈ range (uz * uz), (uTerm i j m m + 2 * ∑ n ∈ range m, uTerm i j m n) = (coul (piece i j)) (piece i j)
  have t {m n} (hm : m < uz * uz) (hn : n < uz * uz) : uTerm i j m n =
      coul (pr (i * uz + n / uz) (j * uz + n % uz)) (pr (i * uz + m / uz) (j * uz + m % uz)) := by
    have z : 0 < uz := by nlinarith
    have a {m} (hm : m < uz * uz) := idx hi (Nat.div_lt_of_lt_mul hm)
    --> a : ∀ {m : ℕ}, m < uz * uz → i * uz + m / uz < um
    have c (m) := idx hj (Nat.mod_lt m z)
    --> c : ∀ (m : ℕ), j * uz + m % uz < um
    have := cl_eq F (a hm) (c m) (P := uP _ + uP _) (add_pos (F.1 _ (a hn)) (F.1 _ (c n)))
    rw [← mul_G (F.1 _ (a hn)) (F.1 _ (c n)), ← b, ← b] at this
    simp only [pr, map_smul, LinearMap.smul_apply, ← this, uTerm, smul_eq_mul, mul_assoc]; rfl
  rw [piece, ← sum_range_div_mod uz uz fun a c => pr (i * uz + a) (j * uz + c), map_sum (coul _)]
  --> ⊢ … = ∑ x ∈ range (uz * uz), (coul (∑ p ∈ range (uz * uz), pr (i * uz + p / uz) (j * uz + p % uz))) (pr (i * uz + x / uz) (j * uz + x % uz))
  simp only [map_sum, LinearMap.sum_apply]
  --> ⊢ … = ∑ x ∈ range (uz * uz), ∑ d ∈ range (uz * uz), (coul (pr (i * uz + d / uz) (j * uz + d % uz))) …
  rw [sum_sym _ _ fun _ _ => coul_comm ..]
  --> ⊢ … = ∑ i_1 ∈ range (uz * uz), ((coul (pr (i * uz + i_1 / uz) (j * uz + i_1 % uz))) (pr (i * uz + i_1 / uz) (j * uz + i_1 % uz)) + 2 * ∑ j_1 ∈ range i_1, (coul (pr (i * uz + j_1 / uz) (j * uz + j_1 % uz))) (pr (i * uz + i_1 / uz) (j * uz + i_1 % uz)))
  exact sc fun m hm => by rw [t hm hm, sc fun n hn => t hm (hn.trans hm)]
theorem hartree : coul ρ ρ ≤ uFit 2 0 0 + (∑ i ∈ range ug, (uErr i i + 2 * ∑ j ∈ range i, uErr i j)) ^ 2 := by
  rw [fit_eq F (f := ρ)]
  swap
  --> ⊢ ∀ g < ua, uB2 2 0 0 g = (coul (ax g)) ρ
  · intro g hg
    --> g : ℕ;  hg : g < ua
    simp only [ρ, pr, map_sum, map_smul]
    --> ⊢ uB2 2 0 0 g = ∑ x ∈ range um, ∑ x_1 ∈ range um, uD x x_1 • (coul (ax g)) ((mul (b x)) (b x_1))
    exact sc fun a ha => sc fun c hc => by rw [B_eq F hg ha hc]; /-> a : ℕ;  ha : a < um;  c : ℕ;  hc : c < um  ⊢ uD a c * (coul (ax g)) ((mul (b a)) (b c)) = uD a c • (coul (ax g)) ((mul (b a)) (b c)) -/ rfl
  --> ⊢ (coul ρ) ρ ≤ (coul ρ) ρ - (coul (err ρ)) (err ρ) + …
  have e : err ρ = ∑ i ∈ range ug, ∑ j ∈ range ug, err (piece i j) := by
    simp only [← map_sum]; congr 1; simp only [ρ, um, sum_mul_range, piece]; /-> ⊢ ∑ i ∈ range ug, ∑ a ∈ range uz, ∑ i_1 ∈ range ug, ∑ a_1 ∈ range uz, pr (i * uz + a) (i_1 * uz + a_1) = ∑ x ∈ range ug, ∑ x_1 ∈ range ug, ∑ a ∈ range uz, ∑ c ∈ range uz, pr (x * uz + a) (x_1 * uz + c) -/ exact sc fun _ _ => sum_comm
  have s (i j) : piece i j = piece j i := by
    rw [piece, sum_comm]; refine sc fun _ _ => sc fun _ _ => ?_
    --> x✝² : x✝³ < uz;  x✝ : x✝¹ < uz  ⊢ pr (i * uz + x✝¹) (j * uz + x✝³) = pr (j * uz + x✝³) (i * uz + x✝¹)
    rw [pr, mul_comm']; congr 1; /-> ⊢ uD (i * uz + x✝¹) (j * uz + x✝³) = uD (j * uz + x✝³) (i * uz + x✝¹) -/ exact sc fun _ _ => by ring
  have : √(coul (err ρ) (err ρ)) ≤ ∑ i ∈ range ug, (uErr i i + 2 * ∑ j ∈ range i, uErr i j) := by
    rw [e]; refine ((coul_tri _ _).trans (sle fun _ _ => coul_tri _ _)).trans_eq ?_
    --> ⊢ ∑ i ∈ range ug, ∑ i_1 ∈ range ug, √((coul (err (piece i i_1))) (err (piece i i_1))) = …
    rw [sum_sym _ _ fun i j => by rw [s]]
    --> ⊢ ∑ i ∈ range ug, (√((coul (err (piece i i))) (err (piece i i))) + 2 * ∑ j ∈ range i, √((coul (err (piece i j))) (err (piece i j)))) = …
    exact sc fun i hi => by rw [err_eq F hi le_rfl, sc fun j hj => err_eq F hi hj.le]
  linarith [(sqrt_le_iff.1 this).2]
theorem exch : ∑ i ∈ range 23, (uFit 0 i i + 2 * ∑ j ∈ range i, uFit 0 i j) ≤
    ∑ i ∈ range 23, ∑ j ∈ range 23, coul (mul (o i) (o j)) (mul (o j) (o i)) := by
  have h (i j) : uFit 0 i j ≤ coul (mul (o i) (o j)) (mul (o j) (o i)) := by
    rw [mul_comm' (o j), fit_eq F (f := mul (o i) (o j))]
    --> ⊢ (coul ((mul (o i)) (o j))) ((mul (o i)) (o j)) - (coul (err ((mul (o i)) (o j)))) (err ((mul (o i)) (o j))) ≤ (coul ((mul (o i)) (o j))) ((mul (o i)) (o j))
    · exact sub_le_self _ (coul_nonneg _)
    --> ⊢ ∀ g < ua, uB2 0 i j g = (coul (ax g)) ((mul (o i)) (o j))
    exact fun g hg => toL (B := mul.compr₂ (coul (ax g))) fun p hp => toR fun q hq => B_eq F hg hp hq
  rw [sum_sym _ _ fun _ _ => coul_comm ..]; /-> ⊢ … ≤ ∑ i ∈ range 23, ((coul ((mul (o i)) (o i))) ((mul (o i)) (o i)) + 2 * ∑ j ∈ range i, …) -/ gcongr <;> exact h _ _
theorem state : ∃ Ψ : Config 46 → ℝ, Trial Ψ ∧ Pauli 23 Ψ ∧ ∫ x, Ψ x ^ 2 = 1 ∧ (molecule 46 23 nuclei).energy Ψ ≤ uE ∧
    ∫ x, (∑ i, outW (x i)) * Ψ x ^ 2 = 2 * uOut := by
  have O : Orbitals 23 fun i => (o i).f := by
    have := orbitals_of_gramSchmidt (n := 23) (M := um) (b := fun p => (b p).f) (U := uU) (fun _ _ => Orb.trial _) uS uC uW
      (fun p hp q hq => ip_G (F.1 p hp) (F.1 q hq)) (fun j _ i _ => by rw [uW]; rfl) (fun i p => by rw [uU]) F.2.2.1
    --> this : Orbitals 23 (combine um (fun p => (b p).f) uU)
    convert this; simp only [o, lc, Orb.sum_f, Orb.smul_f]; /-> x✝ : ℕ  ⊢ (fun x => ∑ i ∈ range um, uU x✝ i * (b i).f x) = combine um (fun p => (b p).f) uU x✝ -/ rfl
  obtain ⟨a, c, d⟩ := occupy_spec O O (N := 46) rfl
  --> a : Trial (occupy 46 23 (fun i => (o i).f) fun i => (o i).f)
  --> c : Pauli 23 (occupy 46 23 (fun i => (o i).f) fun i => (o i).f)
  --> d : ∫ (x : Config 46), occupy 46 23 (fun i => (o i).f) (fun i => (o i).f) x ^ 2 = 1
  have tr (B : BF) : ∑ i ∈ range 23, B (o i) (o i) = ∑ p ∈ range um, ∑ q ∈ range um, uD p q * B (b p) (b q) := by
    simp only [uD, gram_sum]; /-> ⊢ ∑ i ∈ range 23, (B (o i)) (o i) = ∑ j ∈ range 23, 1 * (B (lc um (uU j) b)) (lc um (uU j) b) -/ simp only [one_mul, o]
  have bb {p q} (hp : p < um) (hq : q < um) (x) : (b p).f x * (b q).f x = gs (uP p + uP q) x := by
    rw [b, b, G_f (F.1 p hp), G_f (F.1 q hq), gs_add]
  refine ⟨_, a, c, d, ?_, ?_⟩
  --> ⊢ (molecule 46 23 nuclei).energy (occupy 46 23 (fun i => (o i).f) fun i => (o i).f) ≤ uE
  · rw [← form_self, (elements_molecule 46 23 nuclei).single O O rfl]
    have n : nuclearRepulsion nuclei = Enn := by rw [nuclei_eq, nuclearRepulsion_nucleiOf]; /-> ⊢ ∑ a ∈ range 10, ∑ b ∈ range a, NZ a * NZ b / √(∑ k ∈ range 3, (NX a k - NX b k) ^ 2) = Enn -/ rfl
    have w : Weight fun y : Space => ∑ a ∈ range 10, NZ a * (1 / ‖y - RN a‖) := by fun_prop
    have one (u : Orb) : form₁ (fun y => -(nuclei.map fun n => n.1 / ‖y - n.2‖).sum) u.f u.f = (kin - potB w) u u := by
      have : (fun y : Space => -(nuclei.map fun n => n.1 / ‖y - n.2‖).sum) = fun y => -∑ a ∈ range 10, NZ a * (1 / ‖y - RN a‖) := by
        simp only [nuclei_eq, sum_nucleiOf, RN, mul_one_div]
      rw [this, form₁_self (by fun_prop) u.trial]
      --> ⊢ (∫ (x : Space), gradSq u.f x) / 2 + ∫ (x : Space), (-∑ a ∈ range 10, NZ a * (1 / ‖x - RN a‖)) * u.f x ^ 2 = ((kin - potB w) u) u
      simp only [LinearMap.sub_apply, kin_self, potB_eq, neg_mul, integral_neg, sq]; /-> ⊢ (∫ (x : Space), gradSq u.f x) / 2 + -∫ (a : Space), (∑ a_1 ∈ range 10, NZ a_1 * (1 / ‖a - RN a_1‖)) * (u.f a * u.f a) = (∫ (x : Space), gradSq u.f x) / 2 - ∫ (x : Space), (∑ a ∈ range 10, NZ a * (1 / ‖x - RN a‖)) * (u.f x * u.f x) -/ ring
    have two (u v w z : Orb) : ∫ x, ∫ y, (u.f * v.f) x * (w.f * z.f) y / ‖x - y‖ = coul (mul u v) (mul w z) := rfl
    have e1 : ∑ i ∈ range 23, (kin - potB w) (o i) (o i) = uOne := by
      rw [tr]; refine sc fun p hp => sc fun q hq => ?_
      --> p : ℕ;  hp : p < um;  q : ℕ;  hq : q < um
      --> ⊢ uD p q * ((kin - potB w) (b p)) (b q) = uD p q * (uT p q - ∑ a ∈ range 10, NZ a * ucl p q 0 (NX a 0) (NX a 1) (NX a 2))
      have h : 0 < (uP p + uP q) 0 := add_pos (F.1 p hp) (F.1 q hq)
      have := gs_trial h
      --> this : Trial (gs (uP p + uP q))
      simp only [LinearMap.sub_apply, potB_eq, bb hp hq, sum_mul]; congr 2
      --> ⊢ (kin (b p)) (b q) = uT p q
      · rw [b, b, kin_G (F.1 p hp) (F.1 q hq), cen_dist]; /-> ⊢ giP (uP p + uP q) * (uP p 0 * uP q 0 / (uP p 0 + uP q 0)) * (3 - 2 * (uP p 0 * uP q 0 / (uP p 0 + uP q 0)) * ((uP p 1 / uP p 0 - uP q 1 / uP q 0) ^ 2 + (uP p 2 / uP p 0 - uP q 2 / uP q 0) ^ 2 + (uP p 3 / uP p 0 - uP q 3 / uP q 0) ^ 2)) = uT p q -/ rfl
      --> ⊢ ∫ (x : Space), ∑ i ∈ range 10, NZ i * (1 / ‖x - RN i‖) * gs (uP p + uP q) x = …
      rw [integral_finsetSum _ fun _ _ => by fun_prop]; refine sc fun a _ => ?_
      --> a : ℕ;  x✝ : a < 10  ⊢ ∫ (a_1 : Space), NZ a * (1 / ‖a_1 - RN a‖) * gs (uP p + uP q) a_1 = …
      simp only [mul_assoc, integral_const_mul, nuc_gs h, ucl, add_zero, nsq]; /-> ⊢ NZ a * (giP (uP p + uP q) * sft (1 / (uP p + uP q) 0) ((cen (uP p + uP q) - RN a).ofLp 0 ^ 2 + (cen (uP p + uP q) - RN a).ofLp 1 ^ 2 + (cen (uP p + uP q) - RN a).ofLp 2 ^ 2)) = NZ a * (uS p q * sft (uX p q 0) ((uX p q 1 - NX a 0) ^ 2 + (uX p q 2 - NX a 1) ^ 2 + (uX p q 3 - NX a 2) ^ 2)) -/ rfl
    have e2 : ∑ i ∈ range 23, ∑ j ∈ range 23, coul (mul (o i) (o i)) (mul (o j) (o j)) = coul ρ ρ := by
      have this (f) : ∑ j ∈ range 23, coul f (mul (o j) (o j)) = coul ρ f := by
        rw [coul_comm ρ]; refine (tr (mul.compr₂ (coul f))).trans ?_; simp only [ρ, pr, map_sum, map_smul]; /-> ⊢ ∑ p ∈ range um, ∑ q ∈ range um, uD p q * ((mul.compr₂ (coul f)) (b p)) (b q) = ∑ x ∈ range um, ∑ x_1 ∈ range um, uD x x_1 • (coul f) ((mul (b x)) (b x_1)) -/ rfl
      simp only [this]
    simp only [n, one, two, sum_sub_distrib, e1, e2, uE]
    --> ⊢ Enn + uOne + uOne + ((coul ρ) ρ - ∑ x ∈ range 23, ∑ x_1 ∈ range 23, (coul ((mul (o x)) (o x_1))) ((mul (o x_1)) (o x)) + ((coul ρ) ρ - ∑ x ∈ range 23, ∑ x_1 ∈ range 23, (coul ((mul (o x)) (o x_1))) ((mul (o x_1)) (o x))) + (coul ρ) ρ + (coul ρ) ρ) / 2 ≤ Enn + 2 * uOne + 2 * (uFit 2 0 0 + (∑ i ∈ range ug, (uErr i i + 2 * ∑ j ∈ range i, uErr i j)) ^ 2) - ∑ i ∈ range 23, (uFit 0 i i + 2 * ∑ j ∈ range i, uFit 0 i j)
    linarith [hartree F, exch F]
  --> ⊢ ∫ (x : Config 46), (∑ i, outW (x i)) * occupy 46 23 (fun i => (o i).f) (fun i => (o i).f) x ^ 2 = 2 * uOut
  · have w : Weight outW := outW_slow.weight
    have := (elements_mean (N := 46) (V := fun x => ∑ i, outW (x i)) (c := 0) (v := outW) (w := fun _ _ => 0)
      ⟨by simp, by simp, w, fun _ _ _ => by fun_prop⟩).single O O rfl
    have e : ∑ i ∈ range 23, potB w (o i) (o i) = uOut := by
      rw [tr]; refine sc fun p hp => sc fun q hq => ?_
      --> p : ℕ;  hp : p < um;  q : ℕ;  hq : q < um  ⊢ uD p q * ((potB w) (b p)) (b q) = uD p q * uErf p q
      simp only [potB_eq, bb hp hq, out_gs (P := uP p + uP q) (add_pos (F.1 p hp) (F.1 q hq))]; /-> ⊢ uD p q * (giP (uP p + uP q) * (1 - (erf (√((uP p + uP q) 0) * (2.78 - (uP p + uP q) 1 / (uP p + uP q) 0)) - erf (√((uP p + uP q) 0) * (-2.78 - (uP p + uP q) 1 / (uP p + uP q) 0))) / 2)) = uD p q * uErf p q -/ rfl
    simp only [potB_eq] at e
    --> e : ∑ i ∈ range 23, ∫ (x : Space), outW x * ((o i).f x * (o i).f x) = uOut
    simp only [sq, this, e]; simp; /-> ⊢ uOut + uOut = 2 * uOut -/ ring
end Up
end PA
end
end

-- Module Main
def Main.Facts : Prop :=
  ((-(351.6494 : ℝ)) ≤ Numerics.«lowE») ∧
  (((Numerics.«uE» + ((((25.4898 : ℝ) + (-(339.89005 : ℝ))) - (-(351.6494 : ℝ))) * ((2 : ℝ) * Numerics.«uOut»)))) < (-(339.89005 : ℝ))) ∧
  True
theorem Facts.Tab (h : _root_.Facts) : Tab.Facts :=
  ⟨h.1, h.2.1, h.2.2.1, h.2.2.2.1, trivial⟩
theorem Facts.Rad (h : _root_.Facts) : Rad.Facts := …  -- left out, as it's much like another proof
theorem Facts.Baz (h : _root_.Facts) : Baz.Facts :=
  ⟨h.2.2.2.2.2.2.2.2.2.2.2.1, h.2.2.2.2.2.2.2.2.2.2.2.2.1, trivial⟩
theorem Facts.Env (h : _root_.Facts) : Env.Facts :=
  ⟨h.2.2.2.2.2.2.2.2.2.2.2.2.2.1, h.2.2.2.2.2.2.2.2.2.2.2.2.2.2.1, trivial⟩
theorem Facts.Act (h : _root_.Facts) : Act.Facts :=
  ⟨h.2.2.2.2.2.2.2.2.2.2.2.2.2.2.2.1, h.2.2.2.2.2.2.2.2.2.2.2.2.2.2.2.2.1, h.2.2.2.2.2.2.2.2.2.2.2.2.2.2.2.2.2.1, h.2.2.2.2.2.2.2.2.2.2.2.2.2.2.2.2.2.2.1, trivial⟩
theorem Facts.Kay (h : _root_.Facts) : Kay.Facts :=
  ⟨h.2.2.2.2.2.2.2.2.2.2.2.2.2.2.2.2.2.2.2.1, h.2.2.2.2.2.2.2.2.2.2.2.2.2.2.2.2.2.2.2.2.1, h.2.2.2.2.2.2.2.2.2.2.2.2.2.2.2.2.2.2.2.2.2.1, h.2.2.2.2.2.2.2.2.2.2.2.2.2.2.2.2.2.2.2.2.2.2.1, h.2.2.2.2.2.2.2.2.2.2.2.2.2.2.2.2.2.2.2.2.2.2.2.1, trivial⟩
theorem Facts.Pot (h : _root_.Facts) : Pot.Facts := …  -- left out, as it's much like another proof
theorem Facts.Last (h : _root_.Facts) : Last.Facts := …  -- left out, as it's much like another proof
theorem Facts.Upper (h : _root_.Facts) : Upper.Facts :=
  ⟨h.2.2.2.2.2.2.2.2.2.2.2.2.2.2.2.2.2.2.2.2.2.2.2.2.2.2.2.2.2.2.2.2.2.2.2.2.1, h.2.2.2.2.2.2.2.2.2.2.2.2.2.2.2.2.2.2.2.2.2.2.2.2.2.2.2.2.2.2.2.2.2.2.2.2.2.1, h.2.2.2.2.2.2.2.2.2.2.2.2.2.2.2.2.2.2.2.2.2.2.2.2.2.2.2.2.2.2.2.2.2.2.2.2.2.2.1, h.2.2.2.2.2.2.2.2.2.2.2.2.2.2.2.2.2.2.2.2.2.2.2.2.2.2.2.2.2.2.2.2.2.2.2.2.2.2.2.1, trivial⟩
theorem Facts.Main (h : _root_.Facts) : Main.Facts := …  -- left out, as it's much like another proof
section
theorem main : Facts → Claim (-351.6494) ∧ ¬Claim (-339.89005) := fun h => by
  --> ⊢ Claim (-351.6494) ∧ ¬Claim (-339.89005)
  obtain ⟨Ψ, a, b, c, d, e⟩ := PA.Up.state h.Upper
  --> Ψ : QM.Config 46 → ℝ;  a : QM.Trial Ψ;  b : Pauli 23 Ψ;  c : ∫ (x : QM.Config 46), Ψ x ^ 2 = 1
  --> d : (molecule 46 23 nuclei).energy Ψ ≤ Numerics.uE
  --> e : ∫ (x : QM.Config 46), (∑ i, PA.outW (x i)) * Ψ x ^ 2 = 2 * Numerics.uOut
  exact PA.confined_bounds a b c (PA.Low.free h.Tab h.Baz h.Pot h.Last h.Rad h.Act h.Env h.Kay h.Main.1) d e
    (by linarith [h.Upper.2.2.2.1]) (by norm_num) h.Main.2.1
end
```
